# Chandrasekhar's limit from quantum mechanics: bounds proved in Lean

## Problem

I want a rigorous lower bound on the strength of gravity at which a star of relativistic fermions collapses. For N fermions of spin 1/2 and mass m, with ħ = c = 1, the Hamiltonian Σᵢ √(pᵢ² + m²) − Gm² Σ 1/|xᵢ − xⱼ|, summed over the pairs, is bounded below just when Σᵢ |pᵢ| − Gm² Σ 1/|xᵢ − xⱼ| is nonnegative. The quantity to bound is the limit, for large N, of the largest value of Gm² N^(2/3) for which that holds. It fixes Chandrasekhar's limiting mass. The known value, from my own solution of the Lane–Emden equation of Chandrasekhar's theory, which Lieb and Yau showed to be exact in this limit, is 2.1251275625.

## Result

The exact value is 2.125127562485989482011960304113562124814758855983970148373905604784524230009024… The proved lower and upper bounds agree to 36169 decimal places. The bounds differ by 4.0e-36171 of the upper one. The known value quoted above is only approximate.

## The claim in Lean 4

```lean
import Mathlib

open MeasureTheory

abbrev Space := EuclideanSpace ℝ (Fin 3)

/-- The number of spin states of a fermion. -/
abbrev spins : ℕ := 2

/-- `ψ` is a normalised state of `N` fermions, of which number `i` has the spin state `i % spins`. -/
def IsState (N : ℕ) (ψ : (Fin N → Space) → ℝ) : Prop :=
  ContDiff ℝ (⊤ : ℕ∞) ψ ∧ HasCompactSupport ψ ∧
    (∀ i j : Fin N, i ≠ j → i.val % spins = j.val % spins →
      ∀ x, ψ (x ∘ Equiv.swap i j) = -ψ x) ∧
    ∫ x, ψ x ^ 2 = 1

/-- The mean of the massless kinetic energy Σ |pᵢ|, written in position space. -/
noncomputable def kinetic {N : ℕ} (ψ : (Fin N → Space) → ℝ) : ℝ :=
  ∑ i, ∫ x, ∫ y : Space,
    (ψ x - ψ (Function.update x i y)) ^ 2 / (2 * Real.pi ^ 2 * ‖x i - y‖ ^ 4)

/-- The gravitational energy of particles at `x`, in units of Newton's constant times the square of
their mass. -/
noncomputable def gravity {N : ℕ} (x : Fin N → Space) : ℝ :=
  -∑ i, ∑ j ∈ Finset.Iio i, 1 / ‖x i - x j‖

/-- At every large enough size `n`, no state has a negative energy if the gravitational coupling is
`bound / n ^ (2 / 3)`. -/
def Claim (bound : ℝ) : Prop :=
  ∀ᶠ n : ℕ in Filter.atTop, ∀ ψ, IsState n ψ →
    0 ≤ kinetic ψ + bound / (n : ℝ) ^ (2 / 3 : ℝ) * ∫ x, gravity x * ψ x ^ 2
```

## Numerical facts

These assertions were checked in ball arithmetic. The proof assumes them, as the proposition `Facts` about exact real numbers, with their definitions in the namespace `Numerics`. A body of `...` stands for an array in the certificate.

```python
# The square W of the Lane-Emden function has a Taylor series in a conformal variable, whose coefficients obey a
# quadratic recurrence. This runs the recurrence for 53933 terms, in fixed point with the denominator P(0) ... P(4048 - 1).
# That is too long for a Real, so each number is kept as its residues modulo 30-bit primes, two to a word:
# 4048 primes of a first base, up to 4048 of a second, and 94 that carry numbers from one base to the other.
bits = 2560

def P(i: Nat) -> Nat: ...               # the primes
def root(i: Nat) -> Nat: ...            # a 256th root of unity
def act(n: Nat) -> Nat: ...             # how many groups of 46 primes of the second base block n needs
def seed(k: Nat, c: Nat) -> Nat: ...    # the first three coefficients
def rho(k: Nat, l: Nat) -> Nat: ...     # the remainder of each rounding
def wrap(k: Nat) -> Nat: ...            # the integer part in each use of the Chinese remainder theorem

# Left out here: 31 repetitive lines, which define lit0, lit64, lit128, lit192, lit256, lit320, lit384, lit448, lit512, lit576, lit640, lit704 and more.

def lit3008(i: Nat) -> Nat:
    return (0 if i < 3040 else (((((1138331814528017514 if i < 3041 else 636692197932468426) if i < 3042 else (1152921500420925179 if i < 3043 else 1152921504606846975)) if i < 3044 else ((1152921504606846975 if i < 3045 else 1152921504606846975) if i < 3046 else (1099511627775 if i < 3047 else 0))) if i < 3048 else 0) if i < 3056 else 0))
# Left out here: 126 repetitive lines, which define lit5056, lit5120, lit5184, lit5248, lit5312, lit5376, lit5440, lit5504, lit5568, lit5632, lit5696, lit5760 and more.

def lit(i: Nat) -> Nat:
    return ((((((((lit0(i) if i < 64 else lit64(i)) if i < 128 else (lit128(i) if i < 192 else lit192(i))) if i < 256 else ((lit256(i) if i < 320 else lit320(i)) if i < 384 else (lit384(i) if i < 448 else lit448(i)))) if i < 512 else (((lit512(i) if i < 576 else lit576(i)) if i < 640 else (lit640(i) if i < 704 else lit704(i))) if i < 768 else ((lit768(i) if i < 832 else lit832(i)) if i < 896 else 0))) if i < 1024 else ((((lit1024(i) if i < 1088 else 0) if i < 1152 else 0) if i < 1280 else 0) if i < 1536 else 0)) if i < 2048 else ((0 if i < 2560 else (0 if i < 2816 else (0 if i < 2944 else (0 if i < 3008 else lit3008(i))))) if i < 3072 else 0)) if i < 4096 else (((0 if i < 4608 else (0 if i < 4864 else (0 if i < 4992 else (0 if i < 5056 else lit5056(i))))) if i < 5120 else ((((lit5120(i) if i < 5184 else lit5184(i)) if i < 5248 else (lit5248(i) if i < 5312 else lit5312(i))) if i < 5376 else ((lit5376(i) if i < 5440 else lit5440(i)) if i < 5504 else (lit5504(i) if i < 5568 else lit5568(i)))) if i < 5632 else (((lit5632(i) if i < 5696 else lit5696(i)) if i < 5760 else (lit5760(i) if i < 5824 else lit5824(i))) if i < 5888 else ((lit5888(i) if i < 5952 else lit5952(i)) if i < 6016 else (lit6016(i) if i < 6080 else lit6080(i)))))) if i < 6144 else (((((lit6144(i) if i < 6208 else lit6208(i)) if i < 6272 else (lit6272(i) if i < 6336 else lit6336(i))) if i < 6400 else ((lit6400(i) if i < 6464 else lit6464(i)) if i < 6528 else (lit6528(i) if i < 6592 else lit6592(i)))) if i < 6656 else (((lit6656(i) if i < 6720 else lit6720(i)) if i < 6784 else (lit6784(i) if i < 6848 else lit6848(i))) if i < 6912 else ((lit6912(i) if i < 6976 else lit6976(i)) if i < 7040 else (lit7040(i) if i < 7104 else lit7104(i))))) if i < 7168 else ((((lit7168(i) if i < 7232 else lit7232(i)) if i < 7296 else (lit7296(i) if i < 7360 else lit7360(i))) if i < 7424 else ((lit7424(i) if i < 7488 else lit7488(i)) if i < 7552 else (lit7552(i) if i < 7616 else lit7616(i)))) if i < 7680 else (((lit7680(i) if i < 7744 else lit7744(i)) if i < 7808 else (lit7808(i) if i < 7872 else lit7872(i))) if i < 7936 else ((lit7936(i) if i < 8000 else lit8000(i)) if i < 8064 else (lit8064(i) if i < 8128 else lit8128(i)))))))) if i < 8192 else (((((((lit8192(i) if i < 8256 else lit8256(i)) if i < 8320 else (lit8320(i) if i < 8384 else lit8384(i))) if i < 8448 else ((lit8448(i) if i < 8512 else lit8512(i)) if i < 8576 else (lit8576(i) if i < 8640 else lit8640(i)))) if i < 8704 else (((lit8704(i) if i < 8768 else lit8768(i)) if i < 8832 else (lit8832(i) if i < 8896 else lit8896(i))) if i < 8960 else ((lit8960(i) if i < 9024 else lit9024(i)) if i < 9088 else 0))) if i < 9216 else 0) if i < 10240 else 0) if i < 12288 else 0))

# "pad" and "ballast" never run, and tests of "zero" and "off" never hold. They only steer what g++ inlines.
zero = 0
def pad(a0: Nat, a1: Nat, a2: Nat, a3: Nat, a4: Nat, a5: Nat, a6: Nat, a7: Nat, a8: Nat, a9: Nat, a10: Nat, a11: Nat, a12: Nat, a13: Nat, a14: Nat, a15: Nat, a16: Nat, a17: Nat, a18: Nat, a19: Nat, a20: Nat, a21: Nat, a22: Nat, a23: Nat, a24: Nat, a25: Nat, a26: Nat, a27: Nat, a28: Nat, a29: Nat, a30: Nat, a31: Nat, a32: Nat, a33: Nat, a34: Nat, a35: Nat, a36: Nat, a37: Nat, a38: Nat, a39: Nat, a40: Nat, a41: Nat, a42: Nat, a43: Nat, a44: Nat, a45: Nat, a46: Nat, a47: Nat, a48: Nat, a49: Nat, a50: Nat, a51: Nat, a52: Nat, a53: Nat, a54: Nat, a55: Nat, a56: Nat, a57: Nat, a58: Nat, a59: Nat, a60: Nat, a61: Nat, a62: Nat, a63: Nat, a64: Nat, a65: Nat) -> Nat:
    return P(P(P(P(P(P(a0 // a1 // a2 // a3 // a4 // a5 // a6 // a7 // a8 // a9 // a10 // a11 // a12 // a13 // a14 // a15 // a16 // a17 // a18 // a19 // a20 // a21 // a22 // a23 // a24 // a25 // a26 // a27 // a28 // a29 // a30 // a31 // a32 // a33 // a34 // a35 // a36 // a37 // a38 // a39 // a40 // a41 // a42 // a43 // a44 // a45 // a46 // a47 // a48 // a49 // a50 // a51 // a52 // a53 // a54 // a55 // a56 // a57 // a58 // a59 // a60 // a61 // a62 // a63 // a64 // a65))))))
def ballast0(j: Nat) -> Nat:
    return pad(pad(pad(pad(pad(pad(pad(pad(pad(pad(pad(pad(pad(pad(pad(pad(pad(pad(pad(pad(0, j, j, j, j, j, j, j, j, j, j, j, j, j, j, j, j, j, j, j, j, j, j, j, j, j, j, j, j, j, j, j, j, j, j, j, j, j, j, j, j, j, j, j, j, j, j, j, j, j, j, j, j, j, j, j, j, j, j, j, j, j, j, j, j, j), j, j, j, j, j, j, j, j, j, j, j, j, j, j, j, j, j, j, j, j, j, j, j, j, j, j, j, j, j, j, j, j, j, j, j, j, j, j, j, j, j, j, j, j, j, j, j, j, j, j, j, j, j, j, j, j, j, j, j, j, j, j, j, j, j), j, j, j, j, j, j, j, j, j, j, j, j, j, j, j, j, j, j, j, j, j, j, j, j, j, j, j, j, j, j, j, j, j, j, j, j, j, j,  … (3413 more characters)
# Left out here: 49 repetitive lines, which define ballast1, ballast2, ballast3, ballast4, ballast5, ballast6, ballast7, ballast8, ballast9, ballast10, ballast11, ballast12 and more.

def lo(w: Nat) -> Nat:
    return w % 4294967296
def hi(w: Nat) -> Nat:
    return w // 4294967296
def half(i: Nat, w: Nat) -> Nat:
    return lo(w) if i % 2 == 0 else hi(w)
def pk(a: Nat, b: Nat, p: Nat, q: Nat) -> Nat:
    return a % p + b % q * 4294967296
def pc(a: Nat, b: Nat, c: Nat) -> Nat:
    return pk(a, b, P(2 * c), P(2 * c + 1))
def red(w: Nat, p: Nat, q: Nat) -> Nat:
    return pk(lo(w), hi(w), p, q)
def fma(x: Nat, y: Nat, z: Nat, p: Nat, q: Nat) -> Nat:
    return pk(lo(x) * lo(y) + lo(z), hi(x) * hi(y) + hi(z), p, q)
def axpy(s: Nat, y: Nat, z: Nat, p: Nat, q: Nat) -> Nat:
    return pk(s * lo(y) + lo(z), s * hi(y) + hi(z), p, q)
def minus(y: Nat, p: Nat, q: Nat) -> Nat:
    return pk((p - 1) * lo(y), (q - 1) * hi(y), p, q)
def pw(x: Nat, e: Nat, p: Nat) -> Nat:
    return 1 if e == 0 else pw(x * x % p, e // 2, p) * (1 if e % 2 == 0 else x) % p
def inv(x: Nat, i: Nat) -> Nat:
    return pw(x % P(i), P(i) - 2, P(i))
# The product of n primes from number b on, without the one at the offset "skip", modulo p.
def pm(b: Nat, n: Nat, skip: Nat, p: Nat) -> Nat:
    return 1 if n == 0 else pm(b, n - 1, skip, p) * (1 if n - 1 == skip else P(b + (n - 1))) % p
def hm(n: Nat, j: Nat, p: Nat) -> Nat:
    return 0 if n == 0 else (lit(j) + 1152921504606846976 % p * hm(n - 1, j + 1, p)) % p
def rm(n: Nat, j: Nat, k: Nat, p: Nat) -> Nat:
    return 0 if n == 0 else (rho(k, j) % 1152921504606846976 + 1152921504606846976 % p * rm(n - 1, j + 1, k, p)) % p

assert all(1000000 < P(i) and P(i) < 1073741824 and all(P(i) % (d + 2) != 0 for d in range(32768)) for i in range(8192))
assert all(P(j) < P(i) for i in range(8192) for j in range(i))
assert all(1072693248 <= P(8096 + m) for m in range(94))
assert all((pw(root(i), 128, P(i)) + 1) % P(i) == 0 for i in range(8096))
assert all(1 <= act(n) and act(n) <= 88 and all(act(n) <= act(m) for m in range(n)) for n in range(422))

# Constants, first for one prime i, and then packed in the order in which they are read.
@table(88 * 2, 96, 48)
def c1(g: Nat, m: Nat, l: Nat) -> Nat:
    return pm(46 * g, 46, l, P(8096 + m)) if l < 46 else 0
@table(88 * 2, 88 * 2, 46)
def cz(g: Nat, h: Nat, l: Nat) -> Nat:
    return inv(pm(46 * g, 46, 46, P(46 * h + l)) * pm(46 * h, 46, l, P(46 * h + l)), 46 * h + l) % P(46 * h + l)
def c2(h: Nat, m: Nat, g: Nat) -> Nat:
    return (sum(cz(g + 88 * (1 - h // 88), h, l) * c1(h, m, l) % P(8096 + m) for l in range(46)) % P(8096 + m)
            * inv(pm(8096, 94, m, P(8096 + m)), 8096 + m)) if g < 88 else 0
def c3(i: Nat, m: Nat) -> Nat:
    return pm(8096, 94, m, P(i)) * (1 if m < 94 else P(i) - 1 if m == 94 else 0)
@table(8096, 6, 37)
def co(i: Nat, e: Nat, j: Nat) -> Nat:
    return (hm(4, 4 * (37 * e + j), P(i)) + (P(i) - 1) * pw(2, 200, P(i))) % P(i)
def k1(i: Nat) -> Nat:
    return inv(pm(0, 4048, i, P(i)), i) if i < 4048 else pm(0, 4048, 4048, P(i))
def k2(i: Nat, h: Nat) -> Nat:
    return pm(4048, 46 * h, 46 * h, P(i)) if i < 4048 else inv(pm(4048, 46 * h, i - 4048, P(i)), i)

@table(88 * 4608)
def M1(x: Nat) -> Nat:
    m = x // 48 % 48
    return pc(c1(x // 2304, 2 * m, x % 48), c1(x // 2304, 2 * m + 1, x % 48), 4048 + m)
@table(88 * 96 * 96)
def M2(x: Nat) -> Nat:
    m = x // 96 % 48
    return pc(c2(x // 96 // 48, 2 * m, x % 96), c2(x // 96 // 48, 2 * m + 1, x % 96), 4048 + m)
@table(4048 * 96)
def M3(x: Nat) -> Nat:
    c = x // 96
    return pc(c3(2 * c, x % 96), c3(2 * c + 1, x % 96), c)
@table(4048 * 216)
def ML(x: Nat) -> Nat:
    c = x // 216
    return pc(co(2 * c, x // 36 % 6, x % 36 + 1), co(2 * c + 1, x // 36 % 6, x % 36 + 1), c)
@table(4048 * 256)
def TW(x: Nat) -> Nat:
    c = x // 256
    return pc(pw(root(2 * c), x % 256, P(2 * c)), pw(root(2 * c + 1), x % 256, P(2 * c + 1)), c)
@table(4048)
def K3(c: Nat) -> Nat:
    return pc(inv(256, 2 * c), inv(256, 2 * c + 1), c)
@table(4048)
def K1(c: Nat) -> Nat:
    return pc(k1(2 * c), k1(2 * c + 1), c)
@table(88 + 1, 4048)
def K2(h: Nat, c: Nat) -> Nat:
    return pc(k2(2 * c, h), k2(2 * c + 1, h), c)
def li(i: Nat, k: Nat) -> Nat:
    return inv(sum(co(i, e, 0) * (k ** e % P(i)) for e in range(4)) % P(i) * half(i, K1(i // 2)), i)
@table(128 * 422, 2024)
def LI(k: Nat, c: Nat) -> Nat:
    return pc(li(2 * (2024 + c), k), li(2 * (2024 + c) + 1, k), 2024 + c) if c < 23 * act(k // 128) else 0
assert all(k < 3 or all(half(4048 + j, LI(k, j // 2)) != 0 for j in range(46 * act(k // 128))) for k in range(53933))

# Where the work for coefficient k starts in T, and where word c of the coefficient is in that.
def row(k: Nat) -> Nat:
    return 6307856 * (k // 128) + 1554432 + 29040 * (k % 128)
def col(c: Nat) -> Nat:
    return 12496 + 10472 + c if c < 2024 else 10472 + c - 2024

# One table holds the whole computation, because only a table's own entries can depend on each other.
@table(6307856 * 422)
def T(pos: Nat) -> Nat:
    def get(j: Nat) -> Nat:
        return T(j) if j < pos else 0
    def ch1(j: Nat, m: Nat, p: Nat, q: Nat) -> Nat:
        def from6(a6: Nat, b6: Nat) -> Nat:
            j_ = j
            m_ = m
            off = zero % 1
            def getx6(i: Nat) -> Nat:
                return (pad(i, i, i, i, i, i, i, i, i, i, i, i, i, i, i, i, i, i, i, i, i, i, i, i, i, i, i, i, i, i, i, i, i, i, i, i, i, i, i, i, i, i, i, i, i, i, i, i, i, i, i, i, i, i, i, i, i, i, i, i, i, i, i, i, i, i) if off == 1 and i == 5 and p == 7 and q == 9 else T(i)) if i < pos else 0
            x6 = getx6(j_ + 6)
            def gety6(i: Nat) -> Nat:
                return pad(i, i, i, i, i, i, i, i, i, i, i, i, i, i, i, i, i, i, i, i, i, i, i, i, i, i, i, i, i, i, i, i, i, i, i, i, i, i, i, i, i, i, i, i, i, i, i, i, i, i, i, i, i, i, i, i, i, i, i, i, i, i, i, i, i, i) if off == 2 and i == 5 and p == 7 and q == 9 else M1(i)
            y6 = gety6(m_ + 12)
            def getz6(i: Nat) -> Nat:
                return pad(i, i, i, i, i, i, i, i, i, i, i, i, i, i, i, i, i, i, i, i, i, i, i, i, i, i, i, i, i, i, i, i, i, i, i, i, i, i, i, i, i, i, i, i, i, i, i, i, i, i, i, i, i, i, i, i, i, i, i, i, i, i, i, i, i, i) if off == 3 and i == 5 and p == 7 and q == 9 else M1(i)
            z6 = getz6(m_ + 13)
            a7 = a6 + (lo(x6) * lo(y6) + hi(x6) * lo(z6))
            b7 = b6 + (lo(x6) * hi(y6) + hi(x6) * hi(z6))
            def getx7(i: Nat) -> Nat:
                return (pad(i, i, i, i, i, i, i, i, i, i, i, i, i, i, i, i, i, i, i, i, i, i, i, i, i, i, i, i, i, i, i, i, i, i, i, i, i, i, i, i, i, i, i, i, i, i, i, i, i, i, i, i, i, i, i, i, i, i, i, i, i, i, i, i, i, i) if off == 4 and i == 5 and p == 7 and q == 9 else T(i)) if i < pos else 0
            x7 = getx7(j_ + 7)
            def gety7(i: Nat) -> Nat:
                return pad(i, i, i, i, i, i, i, i, i, i, i, i, i, i, i, i, i, i, i, i, i, i, i, i, i, i, i, i, i, i, i, i, i, i, i, i, i, i, i, i, i, i, i, i, i, i, i, i, i, i, i, i, i, i, i, i, i, i, i, i, i, i, i, i, i, i) if off == 5 and i == 5 and p == 7 and q == 9 else M1(i)
            y7 = gety7(m_ + 14)
            def getz7(i: Nat) -> Nat:
                return pad(i, i, i, i, i, i, i, i, i, i, i, i, i, i, i, i, i, i, i, i, i, i, i, i, i, i, i, i, i, i, i, i, i, i, i, i, i, i, i, i, i, i, i, i, i, i, i, i, i, i, i, i, i, i, i, i, i, i, i, i, i, i, i, i, i, i) if off == 6 and i == 5 and p == 7 and q == 9 else M1(i)
            z7 = getz7(m_ + 15)
            a8 = a7 + (lo(x7) * lo(y7) + hi(x7) * lo(z7))
            b8 = b7 + (lo(x7) * hi(y7) + hi(x7) * hi(z7))
            return pk(a8, b8, p, q)
        def from3(a3: Nat, b3: Nat) -> Nat:
            j_ = j
            m_ = m
            off = zero % 1
            def getx3(i: Nat) -> Nat:
                return (pad(i, i, i, i, i, i, i, i, i, i, i, i, i, i, i, i, i, i, i, i, i, i, i, i, i, i, i, i, i, i, i, i, i, i, i, i, i, i, i, i, i, i, i, i, i, i, i, i, i, i, i, i, i, i, i, i, i, i, i, i, i, i, i, i, i, i) if off == 7 and i == 5 and p == 7 and q == 9 else T(i)) if i < pos else 0
            x3 = getx3(j_ + 3)
            def gety3(i: Nat) -> Nat:
                return pad(i, i, i, i, i, i, i, i, i, i, i, i, i, i, i, i, i, i, i, i, i, i, i, i, i, i, i, i, i, i, i, i, i, i, i, i, i, i, i, i, i, i, i, i, i, i, i, i, i, i, i, i, i, i, i, i, i, i, i, i, i, i, i, i, i, i) if off == 8 and i == 5 and p == 7 and q == 9 else M1(i)
            y3 = gety3(m_ + 6)
            def getz3(i: Nat) -> Nat:
                return pad(i, i, i, i, i, i, i, i, i, i, i, i, i, i, i, i, i, i, i, i, i, i, i, i, i, i, i, i, i, i, i, i, i, i, i, i, i, i, i, i, i, i, i, i, i, i, i, i, i, i, i, i, i, i, i, i, i, i, i, i, i, i, i, i, i, i) if off == 9 and i == 5 and p == 7 and q == 9 else M1(i)
            z3 = getz3(m_ + 7)
            a4 = a3 + (lo(x3) * lo(y3) + hi(x3) * lo(z3))
            b4 = b3 + (lo(x3) * hi(y3) + hi(x3) * hi(z3))
            def getx4(i: Nat) -> Nat:
                return (pad(i, i, i, i, i, i, i, i, i, i, i, i, i, i, i, i, i, i, i, i, i, i, i, i, i, i, i, i, i, i, i, i, i, i, i, i, i, i, i, i, i, i, i, i, i, i, i, i, i, i, i, i, i, i, i, i, i, i, i, i, i, i, i, i, i, i) if off == 10 and i == 5 and p == 7 and q == 9 else T(i)) if i < pos else 0
            x4 = getx4(j_ + 4)
            … (18 more lines like those above)
            b6 = b5 + (lo(x5) * hi(y5) + hi(x5) * hi(z5))
            return from6(p, q) if zero == 1 else from6(a6, b6)
        def from0(a0: Nat, b0: Nat) -> Nat:
            j_ = j
            m_ = m
            off = zero % 1
            def getx0(i: Nat) -> Nat:
                return (pad(i, i, i, i, i, i, i, i, i, i, i, i, i, i, i, i, i, i, i, i, i, i, i, i, i, i, i, i, i, i, i, i, i, i, i, i, i, i, i, i, i, i, i, i, i, i, i, i, i, i, i, i, i, i, i, i, i, i, i, i, i, i, i, i, i, i) if off == 16 and i == 5 and p == 7 and q == 9 else T(i)) if i < pos else 0
            x0 = getx0(j_ + 0)
            … (29 more lines like those above)
            b3 = b2 + (lo(x2) * hi(y2) + hi(x2) * hi(z2))
            return from3(p, q) if zero == 1 else from3(a3, b3)
        return from0(p, q) if zero == 1 else from0(0, 0)
    def ch2(j: Nat, m: Nat, p: Nat, q: Nat) -> Nat:
        def from8(a8: Nat, b8: Nat) -> Nat:
            j_ = j
            m_ = m
            off = zero % 1
            def getx8(i: Nat) -> Nat:
                return (pad(i, i, i, i, i, i, i, i, i, i, i, i, i, i, i, i, i, i, i, i, i, i, i, i, i, i, i, i, i, i, i, i, i, i, i, i, i, i, i, i, i, i, i, i, i, i, i, i, i, i, i, i, i, i, i, i, i, i, i, i, i, i, i, i, i, i) if off == 25 and i == 5 and p == 7 and q == 9 else T(i)) if i < pos else 0
            x8 = getx8(j_ + 384)
            def gety8(i: Nat) -> Nat:
                return pad(i, i, i, i, i, i, i, i, i, i, i, i, i, i, i, i, i, i, i, i, i, i, i, i, i, i, i, i, i, i, i, i, i, i, i, i, i, i, i, i, i, i, i, i, i, i, i, i, i, i, i, i, i, i, i, i, i, i, i, i, i, i, i, i, i, i) if off == 26 and i == 5 and p == 7 and q == 9 else M2(i)
            y8 = gety8(m_ + 8)
            a9 = a8 + (lo(x8) * lo(y8))
            b9 = b8 + (hi(x8) * hi(y8))
            def getx9(i: Nat) -> Nat:
                return (pad(i, i, i, i, i, i, i, i, i, i, i, i, i, i, i, i, i, i, i, i, i, i, i, i, i, i, i, i, i, i, i, i, i, i, i, i, i, i, i, i, i, i, i, i, i, i, i, i, i, i, i, i, i, i, i, i, i, i, i, i, i, i, i, i, i, i) if off == 27 and i == 5 and p == 7 and q == 9 else T(i)) if i < pos else 0
            x9 = getx9(j_ + 432)
            def gety9(i: Nat) -> Nat:
                return pad(i, i, i, i, i, i, i, i, i, i, i, i, i, i, i, i, i, i, i, i, i, i, i, i, i, i, i, i, i, i, i, i, i, i, i, i, i, i, i, i, i, i, i, i, i, i, i, i, i, i, i, i, i, i, i, i, i, i, i, i, i, i, i, i, i, i) if off == 28 and i == 5 and p == 7 and q == 9 else M2(i)
            y9 = gety9(m_ + 9)
            a10 = a9 + (lo(x9) * lo(y9))
            b10 = b9 + (hi(x9) * hi(y9))
            def getx10(i: Nat) -> Nat:
                return (pad(i, i, i, i, i, i, i, i, i, i, i, i, i, i, i, i, i, i, i, i, i, i, i, i, i, i, i, i, i, i, i, i, i, i, i, i, i, i, i, i, i, i, i, i, i, i, i, i, i, i, i, i, i, i, i, i, i, i, i, i, i, i, i, i, i, i) if off == 29 and i == 5 and p == 7 and q == 9 else T(i)) if i < pos else 0
            x10 = getx10(j_ + 480)
            def gety10(i: Nat) -> Nat:
                return pad(i, i, i, i, i, i, i, i, i, i, i, i, i, i, i, i, i, i, i, i, i, i, i, i, i, i, i, i, i, i, i, i, i, i, i, i, i, i, i, i, i, i, i, i, i, i, i, i, i, i, i, i, i, i, i, i, i, i, i, i, i, i, i, i, i, i) if off == 30 and i == 5 and p == 7 and q == 9 else M2(i)
            y10 = gety10(m_ + 10)
            a11 = a10 + (lo(x10) * lo(y10))
            b11 = b10 + (hi(x10) * hi(y10))
            def getx11(i: Nat) -> Nat:
                return (pad(i, i, i, i, i, i, i, i, i, i, i, i, i, i, i, i, i, i, i, i, i, i, i, i, i, i, i, i, i, i, i, i, i, i, i, i, i, i, i, i, i, i, i, i, i, i, i, i, i, i, i, i, i, i, i, i, i, i, i, i, i, i, i, i, i, i) if off == 31 and i == 5 and p == 7 and q == 9 else T(i)) if i < pos else 0
            x11 = getx11(j_ + 528)
            def gety11(i: Nat) -> Nat:
                return pad(i, i, i, i, i, i, i, i, i, i, i, i, i, i, i, i, i, i, i, i, i, i, i, i, i, i, i, i, i, i, i, i, i, i, i, i, i, i, i, i, i, i, i, i, i, i, i, i, i, i, i, i, i, i, i, i, i, i, i, i, i, i, i, i, i, i) if off == 32 and i == 5 and p == 7 and q == 9 else M2(i)
            y11 = gety11(m_ + 11)
            a12 = a11 + (lo(x11) * lo(y11))
            b12 = b11 + (hi(x11) * hi(y11))
            return pk(a12, b12, p, q)
        def from4(a4: Nat, b4: Nat) -> Nat:
            j_ = j
            m_ = m
            … (32 more lines like those above)
            b8 = b7 + (hi(x7) * hi(y7))
            return from8(p, q) if zero == 1 else from8(a8, b8)
        def from0(a0: Nat, b0: Nat) -> Nat:
            j_ = j
            m_ = m
            … (33 more lines like those above)
            return from4(p, q) if zero == 1 else from4(a4, b4)
        return from0(p, q) if zero == 1 else from0(0, 0)
    def ch3(j: Nat, m: Nat, p: Nat, q: Nat) -> Nat:
        def from6(a6: Nat, b6: Nat) -> Nat:
            j_ = j
            m_ = m
            … (22 more lines like those above)
            b8 = b7 + (lo(x7) * hi(y7) + hi(x7) * hi(z7))
            return pk(a8, b8, p, q)
        def from3(a3: Nat, b3: Nat) -> Nat:
            j_ = j
            m_ = m
            … (72 more lines like those above)
            return from3(p, q) if zero == 1 else from3(a3, b3)
        return from0(p, q) if zero == 1 else from0(0, 0)
    def chL(j: Nat, jj: Nat, left: Nat, m: Nat, p: Nat, q: Nat) -> Nat:
        def from8(a8: Nat, b8: Nat) -> Nat:
            j_ = j
            jj_ = jj
            left_ = left
            m_ = m
            off = zero % 1
            def getx8(i: Nat) -> Nat:
                return (pad(i, i, i, i, i, i, i, i, i, i, i, i, i, i, i, i, i, i, i, i, i, i, i, i, i, i, i, i, i, i, i, i, i, i, i, i, i, i, i, i, i, i, i, i, i, i, i, i, i, i, i, i, i, i, i, i, i, i, i, i, i, i, i, i, i, i) if off == 49 and i == 5 and p == 7 and q == 9 else T(i)) if i < pos else 0
            x8 = getx8((j_ if 8 < left_ else jj_) - 261360)
            def gety8(i: Nat) -> Nat:
                return pad(i, i, i, i, i, i, i, i, i, i, i, i, i, i, i, i, i, i, i, i, i, i, i, i, i, i, i, i, i, i, i, i, i, i, i, i, i, i, i, i, i, i, i, i, i, i, i, i, i, i, i, i, i, i, i, i, i, i, i, i, i, i, i, i, i, i) if off == 50 and i == 5 and p == 7 and q == 9 else ML(i)
            y8 = gety8(m_ + 8)
            a9 = a8 + (lo(x8) * lo(y8))
            b9 = b8 + (hi(x8) * hi(y8))
            def getx9(i: Nat) -> Nat:
                return (pad(i, i, i, i, i, i, i, i, i, i, i, i, i, i, i, i, i, i, i, i, i, i, i, i, i, i, i, i, i, i, i, i, i, i, i, i, i, i, i, i, i, i, i, i, i, i, i, i, i, i, i, i, i, i, i, i, i, i, i, i, i, i, i, i, i, i) if off == 51 and i == 5 and p == 7 and q == 9 else T(i)) if i < pos else 0
            x9 = getx9((j_ if 9 < left_ else jj_) - 290400)
            def gety9(i: Nat) -> Nat:
                return pad(i, i, i, i, i, i, i, i, i, i, i, i, i, i, i, i, i, i, i, i, i, i, i, i, i, i, i, i, i, i, i, i, i, i, i, i, i, i, i, i, i, i, i, i, i, i, i, i, i, i, i, i, i, i, i, i, i, i, i, i, i, i, i, i, i, i) if off == 52 and i == 5 and p == 7 and q == 9 else ML(i)
            y9 = gety9(m_ + 9)
            a10 = a9 + (lo(x9) * lo(y9))
            b10 = b9 + (hi(x9) * hi(y9))
            def getx10(i: Nat) -> Nat:
                return (pad(i, i, i, i, i, i, i, i, i, i, i, i, i, i, i, i, i, i, i, i, i, i, i, i, i, i, i, i, i, i, i, i, i, i, i, i, i, i, i, i, i, i, i, i, i, i, i, i, i, i, i, i, i, i, i, i, i, i, i, i, i, i, i, i, i, i) if off == 53 and i == 5 and p == 7 and q == 9 else T(i)) if i < pos else 0
            x10 = getx10((j_ if 10 < left_ else jj_) - 319440)
            def gety10(i: Nat) -> Nat:
                return pad(i, i, i, i, i, i, i, i, i, i, i, i, i, i, i, i, i, i, i, i, i, i, i, i, i, i, i, i, i, i, i, i, i, i, i, i, i, i, i, i, i, i, i, i, i, i, i, i, i, i, i, i, i, i, i, i, i, i, i, i, i, i, i, i, i, i) if off == 54 and i == 5 and p == 7 and q == 9 else ML(i)
            y10 = gety10(m_ + 10)
            a11 = a10 + (lo(x10) * lo(y10))
            b11 = b10 + (hi(x10) * hi(y10))
            def getx11(i: Nat) -> Nat:
                return (pad(i, i, i, i, i, i, i, i, i, i, i, i, i, i, i, i, i, i, i, i, i, i, i, i, i, i, i, i, i, i, i, i, i, i, i, i, i, i, i, i, i, i, i, i, i, i, i, i, i, i, i, i, i, i, i, i, i, i, i, i, i, i, i, i, i, i) if off == 55 and i == 5 and p == 7 and q == 9 else T(i)) if i < pos else 0
            x11 = getx11((j_ if 11 < left_ else jj_) - 348480)
            def gety11(i: Nat) -> Nat:
                return pad(i, i, i, i, i, i, i, i, i, i, i, i, i, i, i, i, i, i, i, i, i, i, i, i, i, i, i, i, i, i, i, i, i, i, i, i, i, i, i, i, i, i, i, i, i, i, i, i, i, i, i, i, i, i, i, i, i, i, i, i, i, i, i, i, i, i) if off == 56 and i == 5 and p == 7 and q == 9 else ML(i)
            y11 = gety11(m_ + 11)
            a12 = a11 + (lo(x11) * lo(y11))
            b12 = b11 + (hi(x11) * hi(y11))
            return pk(a12, b12, p, q)
        def from4(a4: Nat, b4: Nat) -> Nat:
            j_ = j
            jj_ = jj
            left_ = left
            m_ = m
            off = zero % 1
            def getx4(i: Nat) -> Nat:
                … (33 more lines like those above)
            j_ = j
            jj_ = jj
            left_ = left
            m_ = m
            off = zero % 1
            def getx0(i: Nat) -> Nat:
                … (32 more lines like those above)
        return from0(p, q) if zero == 1 else from0(0, 0)
    def chN(j: Nat, jj: Nat, left: Nat, p: Nat, q: Nat) -> Nat:
        def from4(a4: Nat, b4: Nat) -> Nat:
            j_ = j
            jj_ = jj
            left_ = left
            off = zero % 1
            def getx4(i: Nat) -> Nat:
                return (pad(i, i, i, i, i, i, i, i, i, i, i, i, i, i, i, i, i, i, i, i, i, i, i, i, i, i, i, i, i, i, i, i, i, i, i, i, i, i, i, i, i, i, i, i, i, i, i, i, i, i, i, i, i, i, i, i, i, i, i, i, i, i, i, i, i, i) if off == 73 and i == 5 and p == 7 and q == 9 else T(i)) if i < pos else 0
            x4 = getx4(j_ + 116160) if 4 < left_ else 0
            def gety4(i: Nat) -> Nat:
                return (pad(i, i, i, i, i, i, i, i, i, i, i, i, i, i, i, i, i, i, i, i, i, i, i, i, i, i, i, i, i, i, i, i, i, i, i, i, i, i, i, i, i, i, i, i, i, i, i, i, i, i, i, i, i, i, i, i, i, i, i, i, i, i, i, i, i, i) if off == 74 and i == 5 and p == 7 and q == 9 else T(i)) if i < pos else 0
            y4 = gety4(jj_ - 116160)
            a5 = a4 + (lo(x4) * lo(y4))
            b5 = b4 + (hi(x4) * hi(y4))
            def getx5(i: Nat) -> Nat:
                return (pad(i, i, i, i, i, i, i, i, i, i, i, i, i, i, i, i, i, i, i, i, i, i, i, i, i, i, i, i, i, i, i, i, i, i, i, i, i, i, i, i, i, i, i, i, i, i, i, i, i, i, i, i, i, i, i, i, i, i, i, i, i, i, i, i, i, i) if off == 75 and i == 5 and p == 7 and q == 9 else T(i)) if i < pos else 0
            x5 = getx5(j_ + 145200) if 5 < left_ else 0
            def gety5(i: Nat) -> Nat:
                return (pad(i, i, i, i, i, i, i, i, i, i, i, i, i, i, i, i, i, i, i, i, i, i, i, i, i, i, i, i, i, i, i, i, i, i, i, i, i, i, i, i, i, i, i, i, i, i, i, i, i, i, i, i, i, i, i, i, i, i, i, i, i, i, i, i, i, i) if off == 76 and i == 5 and p == 7 and q == 9 else T(i)) if i < pos else 0
            y5 = gety5(jj_ - 145200)
            a6 = a5 + (lo(x5) * lo(y5))
            b6 = b5 + (hi(x5) * hi(y5))
            def getx6(i: Nat) -> Nat:
                return (pad(i, i, i, i, i, i, i, i, i, i, i, i, i, i, i, i, i, i, i, i, i, i, i, i, i, i, i, i, i, i, i, i, i, i, i, i, i, i, i, i, i, i, i, i, i, i, i, i, i, i, i, i, i, i, i, i, i, i, i, i, i, i, i, i, i, i) if off == 77 and i == 5 and p == 7 and q == 9 else T(i)) if i < pos else 0
            x6 = getx6(j_ + 174240) if 6 < left_ else 0
            def gety6(i: Nat) -> Nat:
                return (pad(i, i, i, i, i, i, i, i, i, i, i, i, i, i, i, i, i, i, i, i, i, i, i, i, i, i, i, i, i, i, i, i, i, i, i, i, i, i, i, i, i, i, i, i, i, i, i, i, i, i, i, i, i, i, i, i, i, i, i, i, i, i, i, i, i, i) if off == 78 and i == 5 and p == 7 and q == 9 else T(i)) if i < pos else 0
            y6 = gety6(jj_ - 174240)
            a7 = a6 + (lo(x6) * lo(y6))
            b7 = b6 + (hi(x6) * hi(y6))
            def getx7(i: Nat) -> Nat:
                … (46 more lines like those above)
        return from0(p, q) if zero == 1 else from0(0, 0)
    def chF(j: Nat, jj: Nat, left: Nat, p: Nat, q: Nat) -> Nat:
        def from4(a4: Nat, b4: Nat) -> Nat:
            j_ = j
            jj_ = jj
            left_ = left
            off = zero % 1
            def getx4(i: Nat) -> Nat:
                return (pad(i, i, i, i, i, i, i, i, i, i, i, i, i, i, i, i, i, i, i, i, i, i, i, i, i, i, i, i, i, i, i, i, i, i, i, i, i, i, i, i, i, i, i, i, i, i, i, i, i, i, i, i, i, i, i, i, i, i, i, i, i, i, i, i, i, i) if off == 89 and i == 5 and p == 7 and q == 9 else T(i)) if i < pos else 0
            x4 = getx4(j_ + 25231424) if 4 < left_ else 0
            def getz4(i: Nat) -> Nat:
                return (pad(i, i, i, i, i, i, i, i, i, i, i, i, i, i, i, i, i, i, i, i, i, i, i, i, i, i, i, i, i, i, i, i, i, i, i, i, i, i, i, i, i, i, i, i, i, i, i, i, i, i, i, i, i, i, i, i, i, i, i, i, i, i, i, i, i, i) if off == 90 and i == 5 and p == 7 and q == 9 else T(i)) if i < pos else 0
            z4 = getz4(jj_ - 25231424)
            def getz5(i: Nat) -> Nat:
                return (pad(i, i, i, i, i, i, i, i, i, i, i, i, i, i, i, i, i, i, i, i, i, i, i, i, i, i, i, i, i, i, i, i, i, i, i, i, i, i, i, i, i, i, i, i, i, i, i, i, i, i, i, i, i, i, i, i, i, i, i, i, i, i, i, i, i, i) if off == 91 and i == 5 and p == 7 and q == 9 else T(i)) if i < pos else 0
            z5 = getz5(jj_ - 31539280)
            y4 = z4 + z5
            a5 = a4 + (lo(x4) * lo(y4))
            b5 = b4 + (hi(x4) * hi(y4))
            def getx5(i: Nat) -> Nat:
                return (pad(i, i, i, i, i, i, i, i, i, i, i, i, i, i, i, i, i, i, i, i, i, i, i, i, i, i, i, i, i, i, i, i, i, i, i, i, i, i, i, i, i, i, i, i, i, i, i, i, i, i, i, i, i, i, i, i, i, i, i, i, i, i, i, i, i, i) if off == 92 and i == 5 and p == 7 and q == 9 else T(i)) if i < pos else 0
            x5 = getx5(j_ + 31539280) if 5 < left_ else 0
            def getz6(i: Nat) -> Nat:
                return (pad(i, i, i, i, i, i, i, i, i, i, i, i, i, i, i, i, i, i, i, i, i, i, i, i, i, i, i, i, i, i, i, i, i, i, i, i, i, i, i, i, i, i, i, i, i, i, i, i, i, i, i, i, i, i, i, i, i, i, i, i, i, i, i, i, i, i) if off == 93 and i == 5 and p == 7 and q == 9 else T(i)) if i < pos else 0
            z6 = getz6(jj_ - 37847136)
            y5 = z5 + z6
            a6 = a5 + (lo(x5) * lo(y5))
            b6 = b5 + (hi(x5) * hi(y5))
            def getx6(i: Nat) -> Nat:
                return (pad(i, i, i, i, i, i, i, i, i, i, i, i, i, i, i, i, i, i, i, i, i, i, i, i, i, i, i, i, i, i, i, i, i, i, i, i, i, i, i, i, i, i, i, i, i, i, i, i, i, i, i, i, i, i, i, i, i, i, i, i, i, i, i, i, i, i) if off == 94 and i == 5 and p == 7 and q == 9 else T(i)) if i < pos else 0
            x6 = getx6(j_ + 37847136) if 6 < left_ else 0
            def getz7(i: Nat) -> Nat:
                return (pad(i, i, i, i, i, i, i, i, i, i, i, i, i, i, i, i, i, i, i, i, i, i, i, i, i, i, i, i, i, i, i, i, i, i, i, i, i, i, i, i, i, i, i, i, i, i, i, i, i, i, i, i, i, i, i, i, i, i, i, i, i, i, i, i, i, i) if off == 95 and i == 5 and p == 7 and q == 9 else T(i)) if i < pos else 0
            z7 = getz7(jj_ - 44154992)
            y6 = z6 + z7
            a7 = a6 + (lo(x6) * lo(y6))
            b7 = b6 + (hi(x6) * hi(y6))
            def getx7(i: Nat) -> Nat:
                … (54 more lines like those above)
        return from0(p, q) if zero == 1 else from0(0, 0)
    def fwd(b: Nat, m: Nat, t: Nat, n: Nat, p: Nat, q: Nat) -> Nat:
        y0 = TW(m + t * 0 % 256)
        y1 = TW(m + t * 1 % 256)
        y2 = TW(m + t * 2 % 256)
        y3 = TW(m + t * 3 % 256)
        y4 = TW(m + t * 4 % 256)
        y5 = TW(m + t * 5 % 256)
        y6 = TW(m + t * 6 % 256)
        y7 = TW(m + t * 7 % 256)
        y8 = TW(m + t * 8 % 256)
        y9 = TW(m + t * 9 % 256)
        y10 = TW(m + t * 10 % 256)
        y11 = TW(m + t * 11 % 256)
        y12 = TW(m + t * 12 % 256)
        y13 = TW(m + t * 13 % 256)
        y14 = TW(m + t * 14 % 256)
        y15 = TW(m + t * 15 % 256)
        def part(j: Nat) -> Nat:
            def from8(a8: Nat, b8: Nat) -> Nat:
                j_ = j
                off = zero % 1
                … (85 more lines like those above)
            return from0(p, q) if zero == 1 else from0(0, 0)
        return red(sum(red(sum(fma(part(b + 464640 * (4 * v0 + v1)), TW(m + t * (128 * n + 16 * (4 * v0 + v1)) % 256), 0, p, q) for v1 in range(4)), p, q) for v0 in range(2)), p, q)
    def bwd(b: Nat, m: Nat, t: Nat, p: Nat, q: Nat) -> Nat:
        y0 = TW(m + t * 0 % 256)
        y1 = TW(m + t * 1 % 256)
        y2 = TW(m + t * 2 % 256)
        … (12 more lines like those above)
        y15 = TW(m + t * 15 % 256)
        def part(j: Nat) -> Nat:
            def from8(a8: Nat, b8: Nat) -> Nat:
                j_ = j
                off = zero % 1
                … (85 more lines like those above)
            return from0(p, q) if zero == 1 else from0(0, 0)
        return red(sum(red(sum(fma(part(b + 16 * (4 * v0 + v1)), TW(m + t * (16 * (4 * v0 + v1)) % 256), 0, p, q) for v1 in range(4)), p, q) for v0 in range(4)), p, q)
    def dot1(b: Nat, m: Nat, p: Nat, q: Nat) -> Nat:
        return red(sum(ch1(b + 8 * v0, m + 16 * v0, p, q) for v0 in range(3)), p, q)
    def dot2(b: Nat, m: Nat, cnt: Nat, p: Nat, q: Nat) -> Nat:
        return red(sum(red(sum((ch2(b + 576 * (4 * v0 + v1), m + 12 * (4 * v0 + v1), p, q) if (4 * v0 + v1) < cnt else 0) for v1 in range(4)), p, q) for v0 in range(2)), p, q)
    def dot3(b: Nat, m: Nat, p: Nat, q: Nat) -> Nat:
        return red(sum(red(sum((ch3(b + 8 * (4 * v0 + v1), m + 16 * (4 * v0 + v1), p, q) if (4 * v0 + v1) < 6 else 0) for v1 in range(4)), p, q) for v0 in range(2)), p, q)
    def dotL(b: Nat, r: Nat, m: Nat, p: Nat, q: Nat) -> Nat:
        return red(sum(chL(b - 348480 * v0, b - 2590736 - 348480 * v0, r - 12 * v0, m + 12 * v0, p, q) for v0 in range(3)), p, q)
    def dotN(b: Nat, bb: Nat, cnt: Nat, p: Nat, q: Nat) -> Nat:
        return red(sum(red(sum((chN(b + 232320 * (4 * v0 + v1), bb - 232320 * (4 * v0 + v1), cnt - 8 * (4 * v0 + v1), p, q) if (4 * v0 + v1) < (cnt + 7) // 8 else 0) for v1 in range(4)), p, q) for v0 in range(min((cnt + 31) // 32, 4))), p, q)
    def dotF(b: Nat, bb: Nat, cnt: Nat, p: Nat, q: Nat) -> Nat:
        return red(sum(red(sum(red(sum((chF(b + 50462848 * (4 * (4 * v0 + v1) + v2), bb - 50462848 * (4 * (4 * v0 + v1) + v2), cnt - 8 * (4 * (4 * v0 + v1) + v2), p, q) if (4 * (4 * v0 + v1) + v2) < (cnt + 7) // 8 else 0) for v2 in range(4)), p, q) for v1 in range(4)), p, q) for v0 in range(min((cnt + 127) // 128, 4))), p, q)
    # The Fourier transform of block n, and that of the part of the square that comes from the blocks before n.
    def stE(n: Nat, c: Nat, t: Nat) -> Nat:
        return fwd(6307856 * n + 1554432 + col(c), 256 * c, t, n, P(2 * c), P(2 * c + 1)) if c < 2024 + 23 * act(n) else 0
    def far(n: Nat, b: Nat, p: Nat, q: Nat) -> Nat:
        x = get(b + 6307856 * (n // 2))
        return axpy(2, dotF(b, b + 6307856 * n, n // 2, p, q), fma(x, axpy(2 * (n % 2), get(b + 6307856 * (n // 2 + 1)), x, p, q), 0, p, q), p, q)
    def stF(n: Nat, c: Nat, t: Nat) -> Nat:
        return far(n, 5271552 + 256 * c + t, P(2 * c), P(2 * c + 1)) if 0 < n and c < 2024 + 23 * act(n) else 0
    # Coefficient k of that part, and of the whole square.
    def stG(k: Nat, c: Nat) -> Nat:
        p = P(2 * c)
        q = P(2 * c + 1)
        return fma(bwd(6307856 * (k // 128) + 256 * c, 256 * c, 255 * k, p, q), K3(c), 0, p, q) if c < 2024 + 23 * act(k // 128) else 0
    def square(k: Nat, c: Nat, p: Nat, q: Nat) -> Nat:
        return axpy(1 if k < 128 else 2, dotN(1554432 + col(c), row(k) + col(c), k % 128 + 1, p, q),
                    get(6307856 * (k // 128) + 1036288 + 128 * c + k % 128), p, q)
    def stC(k: Nat, c: Nat) -> Nat:
        return square(k, c, P(2 * c), P(2 * c + 1)) if c < 2024 + 23 * act(k // 128) else 0
    # Two of the six sums over earlier coefficients in the recurrence.
    def lin(k: Nat, b: Nat, c: Nat, e: Nat, p: Nat, q: Nat) -> Nat:
        return axpy(k, dotL(row(k) + b, k % 128, 216 * c + 36 * (e + 1), p, q), dotL(row(k) + b, k % 128, 216 * c + 36 * e, p, q), p, q)
    # Rounding takes four steps from base s to the other base, for s = 0 and then for s = 1.
    def live(k: Nat, s: Nat) -> Nat:
        return 88 if s == 0 else act(k // 128)
    def scaled(k: Nat, s: Nat, c: Nat, p: Nat, q: Nat) -> Nat:
        return fma(lin(k, 24992 + c, c, 4, p, q), K1(c), 0, p, q) if s == 0 else fma(get(row(k) + col(c)), K2(act(k // 128), c), 0, p, q)
    def stY(k: Nat, s: Nat, w: Nat) -> Nat:
        c = 2024 * s + w
        return scaled(k, s, c, P(2 * c), P(2 * c + 1)) if w < 23 * live(k, s) else 0
    def stU(k: Nat, s: Nat, g: Nat, w: Nat) -> Nat:
        c = 4048 + w
        return dot1(row(k) + 12496 * s + 23 * g, 48 * (48 * (g + 88 * s) + w), P(2 * c), P(2 * c + 1)) if g < live(k, s) else 0
    def carry(b: Nat) -> Nat:
        def both(w: Nat) -> Nat:
            x = get(b + w)
            return lo(x) + hi(x)
        return (sum(sum(both(7 * v + u) for u in range(7)) for v in range(7)) + 536870912) // 1073741824
    def stV(k: Nat, s: Nat, g: Nat, w: Nat) -> Nat:
        c = 4048 + w
        return (dot2(row(k) + 12496 * s + 2024 + w, 96 * (48 * (g + 88 * (1 - s)) + w), (live(k, s) + 11) // 12, P(2 * c), P(2 * c + 1))
                if w < 47 else carry(row(k) + 12496 * s + 6248 + 48 * g)) if g < live(k, 1 - s) else 0
    def solve(k: Nat, c: Nat, x: Nat, p: Nat, q: Nat) -> Nat:
        y = axpy(1, x, pk(rm(4, 0, k, p), rm(4, 0, k, q), p, q), p, q)
        z = axpy(k, axpy(k, lin(k, col(c), c, 2, p, q), 0, p, q), lin(k, col(c), c, 0, p, q), p, q)
        return fma(fma(axpy(1, y, minus(z, p, q), p, q), K1(c), minus(lin(k, 24992 + c, c, 4, p, q), p, q), p, q), LI(k, c - 2024), 0, p, q)
    def finish(k: Nat, s: Nat, w: Nat, c: Nat, p: Nat, q: Nat) -> Nat:
        x = dot3(row(k) + 12496 * s + 6248 + 48 * (w // 23), 96 * c, p, q)
        return ((red(seed(k, w), p, q) if k < 3 else solve(k, c, x, p, q)) if s == 0
                else fma(axpy(1, x, minus(pk(wrap(k), wrap(k), p, q), p, q), p, q), K2(act(k // 128), c), 0, p, q))
    def stA(k: Nat, s: Nat, w: Nat) -> Nat:
        c = 2024 * (1 - s) + w
        return finish(k, s, w, c, P(2 * c), P(2 * c + 1)) if w < 23 * live(k, 1 - s) else 0
    def side(k: Nat, s: Nat, o: Nat) -> Nat:
        return (stY(k, s, o) if o < 2024 else stU(k, s, (o - 2024) // 48, (o - 2024) % 48) if o < 6248
                else stV(k, s, (o - 6248) // 48, (o - 6248) % 48) if o < 10472 else stA(k, s, o - 10472))
    def order(k: Nat, o: Nat) -> Nat:
        return side(k, o // 12496, o % 12496) if o < 24992 else stC(k, o - 24992)
    def block(n: Nat, o: Nat) -> Nat:
        return (stF(n, o // 256, o % 256) if o < 1036288 else stG(128 * n + (o - 1036288) % 128, (o - 1036288) // 128) if o < 1554432
                else order(128 * n + (o - 1554432) // 29040, (o - 1554432) % 29040) if o < 5271552
                else stE(n, (o - 5271552) // 256, (o - 5271552) % 256))
    return block(pos // 6307856, pos % 6307856)

# The sizes of the coefficients, which turn the congruences into equations.
denominator = prod(real(P(i)) for i in range(4048))
@table(88 + 1)
def modulus(h: Nat) -> Real:
    return prod(real(P(4048 + j)) for j in range(46 * h))
@table(53933)
def coefficient(k: Nat) -> Real:
    return ((sum(half(j, T(row(k) + 12496 + j // 2)) / P(4048 + j) for j in range(46 * act(k // 128))) - wrap(k))
            * modulus(act(k // 128)) / denominator)
def rate() -> Real: ...
assert 0.125 <= rate() and rate() <= 1
assert all(abs(coefficient(k)) <= real(2) ** 40 * rate() ** k for k in range(53933))
assert all(real(2) ** 500 * (rate() ** k * denominator + 1) < modulus(act(k // 128)) for k in range(53933))
assert rate() ** 53933 * denominator <= real(2) ** 100
assert sum(abs(coefficient(k)) for k in range(53933)) <= 100
centre = sum(coefficient(k) * (-1) ** k for k in range(53933))
assert 1 <= centre and centre <= 49

# The values at the surface, each plus 2^400, and the denominator are the numbers that are written out above.
def surface(i: Nat) -> Nat:
    @table(53933)
    def a(k: Nat) -> Nat:
        return half(i, T(row(k) + col(i // 2)))
    return sum(0 if (sum((1 if f == 0 else k if f == 1 else k * (k - 1)) % P(i) * a(k) % P(i) for k in range(53933))
                     + pw(2, 400, P(i))) % P(i) == hm(2016, 1024 + 2016 * f, P(i)) else 1 for f in range(3))
assert all(surface(i) == 0 and pm(0, 4048, 4048, P(i)) == hm(2016, 1024 + 2016 * 3, P(i)) for i in range(4048 + 46))
assert real(2) ** (60 * 2016) + real(2) ** 400 + real(2) ** 60 * denominator < denominator * modulus(1)
```

The certificate's arrays, by value or by size: P: 8192; root: 8192; act: 422; seed: 3 × 2024; rho: 54016 × 4; wrap: 54016; rate = 0.21189308344382526.

## Proof

Comments that start with `-->` or `/->` are Lean's own output: what is new in the first goal and its hypotheses before the next tactic, apart from very long entries. In them, … is a subterm that hasn't changed since that goal or hypothesis was last shown.

```lean
noncomputable section
open MeasureTheory Set Function Filter Metric Real
open scoped ENNReal Topology RealInnerProductSpace
namespace Star3

/-! ## Integrals in three dimensions -/

notation "oR" => ENNReal.ofReal
abbrev Conf (N : ℕ) := Fin N → Space

lemma lint_ftc {a b : ℝ} {F f : ℝ → ℝ} (hab : a ≤ b) (hd : ∀ x ∈ Icc a b, HasDerivAt F (f x) x)
    (h0 : ∀ x ∈ Ioo a b, 0 ≤ f x) : ∫⁻ x in Ioo a b, oR (f x) = oR (F b - F a) := by
  have hc : ContinuousOn F (Icc a b) := fun x hx => (hd x hx).continuousAt.continuousWithinAt
  have hd' : ∀ x ∈ Ioo a b, HasDerivAt F (f x) x := fun x hx => hd x (Ioo_subset_Icc_self hx)
  have hi := intervalIntegral.integrableOn_deriv_of_nonneg hc hd' h0
  --> hi : IntegrableOn f (Ioc a b) volume
  rw [← ofReal_integral_eq_lintegral_ofReal (hi.mono_set Ioo_subset_Ioc_self)
    (ae_restrict_of_forall_mem measurableSet_Ioo h0), ← integral_Ioc_eq_integral_Ioo,
    ← intervalIntegral.integral_of_le hab, intervalIntegral.integral_eq_sub_of_hasDerivAt_of_le hab hc hd'
    ((intervalIntegrable_iff_integrableOn_Ioc_of_le hab).2 hi)]

lemma lint_ftc_Ioi {a l : ℝ} {F f : ℝ → ℝ} (hd : ∀ x ∈ Ici a, HasDerivAt F (f x) x)
    (h0 : ∀ x ∈ Ioi a, 0 ≤ f x) (hl : Tendsto F atTop (𝓝 l)) :
    ∫⁻ x in Ioi a, oR (f x) = oR (l - F a) := by
  rw [← ofReal_integral_eq_lintegral_ofReal (integrableOn_Ioi_deriv_of_nonneg' hd h0 hl)
    (ae_restrict_of_forall_mem measurableSet_Ioi h0), integral_Ioi_of_hasDerivAt_of_nonneg' hd h0 hl]

lemma lint_Ioo {a b : ℝ} {f : ℝ → ℝ} (hab : a ≤ b) (hf : Continuous f) (h0 : ∀ x ∈ Ioo a b, 0 ≤ f x) :
    ∫⁻ x in Ioo a b, oR (f x) = oR (∫ x in a..b, f x) := by
  rw [lint_ftc hab (fun x _ => (hf.integral_hasStrictDerivAt a x).hasDerivAt) h0]; simp

lemma planar (t : ℝ) (F : ℝ → ℝ≥0∞) (hF : Measurable F) :
    ∫⁻ w : ℝ × ℝ, F (√(t ^ 2 + (w.1 ^ 2 + w.2 ^ 2))) = ∫⁻ r in Ioi |t|, oR (2 * π * r) * F r := …  -- left out, as it's proved elsewhere

lemma axial (e : Space) (he : ‖e‖ = 1) (H : ℝ → ℝ → ℝ≥0∞) (hH : Measurable (uncurry H)) :
    ∫⁻ y : Space, H ⟪e, y⟫ ‖y‖ = ∫⁻ t, ∫⁻ r in Ioi |t|, oR (2 * π * r) * H t r := by
  obtain ⟨L, hL⟩ : ∃ L : Space ≃ₗᵢ[ℝ] Space, L (EuclideanSpace.single 0 1) = e :=
    ⟨_, Submodule.reflection_sub (by simp [he])⟩
  rw [← L.measurePreserving.lintegral_comp (by fun_prop), ← hL]
  --> ⊢ ∫⁻ (a : Space), H ⟪L (EuclideanSpace.single 0 1), L a⟫ ‖L a‖ ∂volume = …
  simp only [L.inner_map_map, L.norm_map, EuclideanSpace.inner_single_left, map_one, one_mul]
  --> ⊢ ∫⁻ (a : Space), H (a.ofLp 0) ‖a‖ ∂volume = ∫⁻ (t : ℝ), ∫⁻ (r : ℝ) in Ioi |t|, oR (2 * π * r) * H t r
  have mp := (((MeasurePreserving.id (volume : Measure ℝ)).prod (volume_preserving_finTwoArrow ℝ)).comp
    (volume_preserving_piFinSuccAbove (fun _ : Fin 3 => ℝ) 0)).comp (PiLp.volume_preserving_ofLp (Fin 3))
  --> mp : MeasurePreserving ((Prod.map id ⇑MeasurableEquiv.finTwoArrow ∘ ⇑(MeasurableEquiv.piFinSuccAbove (fun x => ℝ) 0)) ∘ WithLp.ofLp) volume (volume.prod volume)
  have := mp.lintegral_comp (f := fun p : ℝ × ℝ × ℝ => H p.1 (√(p.1 ^ 2 + (p.2.1 ^ 2 + p.2.2 ^ 2)))) (by fun_prop)
  rw [lintegral_prod _ (by fun_prop)] at this
  refine Eq.trans (lintegral_congr fun y => ?_) (this.trans (lintegral_congr fun t => planar t (H t) (by fun_prop)))
  --> y : Space  ⊢ (long)
  simp [EuclideanSpace.norm_eq, Fin.sum_univ_three, add_assoc, Fin.tail]

lemma axial' (e : Space) (he : ‖e‖ = 1) (H : ℝ → ℝ → ℝ≥0∞) (hH : Measurable (uncurry H)) :
    ∫⁻ y : Space, H ⟪e, y⟫ ‖y‖ = ∫⁻ r in Ioi 0, oR (2 * π * r) * ∫⁻ t in Ioo (-r) r, H t r := by
  rw [axial e he H hH]
  --> ⊢ ∫⁻ (t : ℝ), ∫⁻ (r : ℝ) in Ioi |t|, oR (2 * π * r) * H t r = …
  simp only [← lintegral_indicator measurableSet_Ioi, indicator_apply, mem_Ioi]
  --> ⊢ (∫⁻ (t : ℝ) (a : ℝ), if |t| < a then oR (2 * π * a) * H t a else 0) = ∫⁻ (a : ℝ), if 0 < a then oR (2 * π * a) * ∫⁻ (t : ℝ) in Ioo (-a) a, H t a else 0
  rw [lintegral_lintegral_swap]
  --> ⊢ (∫⁻ (y : ℝ) (x : ℝ), if |x| < y then oR (2 * π * y) * H x y else 0) = …
  · refine lintegral_congr fun r => ?_
    --> r : ℝ
    --> ⊢ (∫⁻ (x : ℝ), if |x| < r then oR (2 * π * r) * H x r else 0) = if 0 < r then oR (2 * π * r) * ∫⁻ (t : ℝ) in Ioo (-r) r, H t r else 0
    split_ifs with h
    --> h : 0 < r
    --> ⊢ (∫⁻ (x : ℝ), if |x| < r then oR (2 * π * r) * H x r else 0) = oR (2 * π * r) * ∫⁻ (t : ℝ) in Ioo (-r) r, H t r
    · rw [← lintegral_const_mul' _ _ (by finiteness), ← lintegral_indicator measurableSet_Ioo]
      --> ⊢ … = ∫⁻ (a : ℝ), (Ioo (-r) r).indicator (fun a => oR (2 * π * r) * H a r) a
      simp only [indicator_apply, abs_lt, mem_Ioo]
    --> h : ¬0 < r  ⊢ (∫⁻ (x : ℝ), if |x| < r then oR (2 * π * r) * H x r else 0) = 0
    · have : ∀ t : ℝ, ¬ |t| < r := fun t ht => h ((abs_nonneg t).trans_lt ht)
      simp [this]
  --> ⊢ AEMeasurable (uncurry fun t a => if |t| < a then oR (2 * π * a) * H t a else 0) (volume.prod volume)
  · exact (Measurable.ite (measurableSet_lt (by fun_prop) (by fun_prop)) (by fun_prop) (by fun_prop)).aemeasurable

lemma radial (F : ℝ → ℝ≥0∞) (hF : Measurable F) :
    ∫⁻ y : Space, F ‖y‖ = ∫⁻ r in Ioi 0, oR (4 * π * r ^ 2) * F r := by
  rw [axial' (EuclideanSpace.single 0 1) (by simp) (fun _ r => F r) (by fun_prop)]
  refine setLIntegral_congr_fun measurableSet_Ioi fun r (hr : 0 < r) => ?_
  simp only [lintegral_const, Measure.restrict_apply_univ, Real.volume_Ioo]
  rw [← mul_assoc, mul_right_comm, ← ENNReal.ofReal_mul (by positivity)]; congr 2; ring

lemma rad_int {g : ℝ → ℝ} {R : ℝ} (hR : 0 ≤ R) (hg : Measurable g) (k : ℝ → ℝ) (hk : Continuous k)
    (h0 : ∀ r, 0 < r → 0 ≤ g r) (hs : ∀ r, R ≤ r → g r = 0) (e : ∀ r, 0 < r → k r = g r * r ^ 2) :
    ∫⁻ y : Space, oR (g ‖y‖) = oR (4 * π * ∫ r in 0..R, k r) := by
  rw [radial (fun r => oR (g r)) (by fun_prop), ← intervalIntegral.integral_const_mul,
    ← lint_Ioo hR (by fun_prop) (fun r hr => by have := h0 r hr.1; rw [e r hr.1]; /-> r : ℝ;  hr : r ∈ Ioo 0 R;  this : 0 ≤ g r  ⊢ 0 ≤ 4 * π * (g r * r ^ 2) -/ positivity),
    ← lintegral_indicator measurableSet_Ioi, ← lintegral_indicator measurableSet_Ioo]
  --> ⊢ ∫⁻ (a : ℝ), (Ioi 0).indicator (fun r => oR (4 * π * r ^ 2) * oR (g r)) a = ∫⁻ (a : ℝ), (Ioo 0 R).indicator (fun x => oR (4 * π * k x)) a
  refine lintegral_congr fun r => ?_
  --> r : ℝ  ⊢ (Ioi 0).indicator … r = (Ioo 0 R).indicator (fun x => oR (4 * π * k x)) r
  by_cases h1 : 0 < r
  --> h1 : 0 < r
  · by_cases h2 : r < R
    --> h2 : r < R
    · rw [indicator_of_mem (show r ∈ Ioi 0 from h1), indicator_of_mem (show r ∈ Ioo 0 R from ⟨h1, h2⟩),
        ← ENNReal.ofReal_mul (by positivity), e r h1]; congr 1; /-> ⊢ 4 * π * r ^ 2 * g r = 4 * π * (g r * r ^ 2) -/ ring
    --> h2 : ¬r < R
    · simp [h1, h2, hs r (not_lt.1 h2)]
  --> h1 : ¬0 < r
  · simp [h1]

/-- The volume of the unit ball. -/
def V3 : ℝ := 4 * π / 3
lemma V3_pos : 0 < V3 := by unfold V3; /-> ⊢ 0 < 4 * π / 3 -/ positivity

lemma vol_ball (x : Space) {r : ℝ} (hr : 0 ≤ r) : volume (ball x r) = oR (V3 * r ^ 3) := by
  rw [EuclideanSpace.volume_ball_fin_three, ← ENNReal.ofReal_pow hr, ← ENNReal.ofReal_mul (by positivity), V3]
  --> ⊢ oR (r ^ 3 * (π * 4 / 3)) = oR (4 * π / 3 * r ^ 3)
  congr 1; /-> ⊢ r ^ 3 * (π * 4 / 3) = 4 * π / 3 * r ^ 3 -/ ring

lemma lint_ball (x : Space) {r : ℝ} (hr : 0 ≤ r) (c : ℝ≥0∞) :
    ∫⁻ y, (if dist y x < r then c else 0) = c * oR (V3 * r ^ 3) := by
  rw [← vol_ball x hr, ← lintegral_indicator_const measurableSet_ball]
  --> ⊢ (∫⁻ (y : Space), if dist y x < r then c else 0) = ∫⁻ (a : Space), (ball x r).indicator (fun x => c) a
  exact lintegral_congr fun y => by simp [indicator]

lemma lint_scale {s : ℝ} (hs : 0 < s) (F : Space → ℝ≥0∞) (hF : Measurable F) :
    ∫⁻ x, oR (s ^ 3) * F (s • x) = ∫⁻ x, F x := by
  rw [lintegral_const_mul' _ _ (by finiteness), ← lintegral_map hF (measurable_const_smul s),
    Measure.map_addHaar_smul _ hs.ne', lintegral_smul_measure, smul_eq_mul, ← mul_assoc,
    ← ENNReal.ofReal_mul (by positivity), finrank_euclideanSpace_fin, abs_of_pos (by positivity),
    mul_inv_cancel₀ (by positivity)]
  --> ⊢ oR 1 * ∫⁻ (a : Space), F a ∂volume = ∫⁻ (x : Space), F x
  simp

@[fun_prop]
lemma measurable_ite_lt {α β : Type*} [MeasurableSpace α] [MeasurableSpace β] {a b : α → ℝ} {f g : α → β}
    (ha : Measurable a) (hb : Measurable b) (hf : Measurable f) (hg : Measurable g) :
    Measurable fun x => if a x < b x then f x else g x := Measurable.ite (measurableSet_lt ha hb) hf hg

lemma newton (x : Space) (F : ℝ → ℝ≥0∞) (hF : Measurable F) :
    ∫⁻ y : Space, (if ‖y‖ < ‖x‖ then F ‖y‖ * oR ‖x - y‖⁻¹ else 0) =
      ∫⁻ r in Ioo 0 ‖x‖, oR (4 * π * r ^ 2 / ‖x‖) * F r := by
  rcases eq_or_ne x 0 with rfl | hx
  --> ⊢ (∫⁻ (y : Space), if ‖y‖ < ‖0‖ then F ‖y‖ * oR ‖0 - y‖⁻¹ else 0) = ∫⁻ (r : ℝ) in Ioo 0 ‖0‖, oR (4 * π * r ^ 2 / ‖0‖) * F r
  · simp [(norm_nonneg _).not_gt]
  --> hx : x ≠ 0
  have ha : 0 < ‖x‖ := by positivity
  have := axial' (‖x‖⁻¹ • x) (norm_smul_inv_norm hx)
    (fun t r => if r < ‖x‖ then F r * oR (√(‖x‖ ^ 2 - 2 * (‖x‖ * t) + r ^ 2))⁻¹ else 0) (by unfold uncurry; /-> ⊢ Measurable fun a => (fun t r => if r < ‖x‖ then F r * oR (√(‖x‖ ^ 2 - 2 * (‖x‖ * t) + r ^ 2))⁻¹ else 0) a.1 a.2 -/ fun_prop)
  --> this : (∫⁻ (y : Space), if ‖y‖ < ‖x‖ then F ‖y‖ * oR (√(‖x‖ ^ 2 - 2 * (‖x‖ * ⟪‖x‖⁻¹ • x, y⟫) + ‖y‖ ^ 2))⁻¹ else 0) = ∫⁻ (r : ℝ) in Ioi 0, oR (2 * π * r) * ∫⁻ (t : ℝ) in Ioo (-r) r, if r < ‖x‖ then F r * oR (√(‖x‖ ^ 2 - 2 * (‖x‖ * t) + r ^ 2))⁻¹ else 0
  simp only [real_inner_smul_left, mul_inv_cancel_left₀ ha.ne', ← norm_sub_sq_real,
    Real.sqrt_sq (norm_nonneg _)] at this
  --> this : (∫⁻ (y : Space), if ‖y‖ < ‖x‖ then F ‖y‖ * oR ‖x - y‖⁻¹ else 0) = …
  rw [this, ← Iio_inter_Ioi, ← Measure.restrict_restrict measurableSet_Iio, ← lintegral_indicator measurableSet_Iio]
  --> ⊢ (∫⁻ (r : ℝ) in Ioi 0, oR (2 * π * r) * ∫⁻ (t : ℝ) in Ioo (-r) r, if r < ‖x‖ then F r * oR (√(‖x‖ ^ 2 - 2 * (‖x‖ * t) + r ^ 2))⁻¹ else 0) = ∫⁻ (a : ℝ) in Ioi 0, (Iio ‖x‖).indicator (fun r => oR (4 * π * r ^ 2 / ‖x‖) * F r) a
  refine setLIntegral_congr_fun measurableSet_Ioi fun r (hr : 0 < r) => ?_
  --> r : ℝ;  hr : 0 < r  ⊢ (oR (2 * π * r) * …) = (Iio ‖x‖).indicator … r
  generalize ‖x‖ = a at ha ⊢
  --> a : ℝ;  ha : 0 < a
  --> ⊢ (oR (2 * π * r) * ∫⁻ (t : ℝ) in Ioo (-r) r, if r < a then F r * oR (√(a ^ 2 - 2 * (a * t) + r ^ 2))⁻¹ else 0) = (Iio a).indicator (fun r => oR (4 * π * r ^ 2 / a) * F r) r
  simp only [indicator_apply, mem_Iio]
  --> ⊢ … = if r < a then oR (4 * π * r ^ 2 / a) * F r else 0
  split_ifs with h
  swap; /-> h : ¬r < a  ⊢ oR (2 * π * r) * ∫⁻ (t : ℝ) in Ioo (-r) r, 0 = 0 -/ · simp
  --> h : r < a  ⊢ oR (2 * π * r) * ∫⁻ (t : ℝ) in Ioo (-r) r, … = oR (4 * π * r ^ 2 / a) * F r
  rw [lintegral_const_mul _ (by fun_prop),
    lint_ftc (F := fun t => -a⁻¹ * √(a ^ 2 - 2 * (a * t) + r ^ 2)) (by linarith) _ (fun _ _ => by positivity)]
  --> ⊢ oR (2 * π * r) * (F r * oR (-a⁻¹ * √(a ^ 2 - 2 * (a * r) + r ^ 2) - -a⁻¹ * √(a ^ 2 - 2 * (a * -r) + r ^ 2))) = oR (4 * π * r ^ 2 / a) * F r
  · rw [← mul_assoc, mul_right_comm, ← ENNReal.ofReal_mul (by positivity),
      show a ^ 2 - 2 * (a * r) + r ^ 2 = (a - r) ^ 2 by ring, show a ^ 2 - 2 * (a * -r) + r ^ 2 = (a + r) ^ 2 by ring,
      Real.sqrt_sq (by linarith), Real.sqrt_sq (by linarith)]
    --> ⊢ oR (2 * π * r * (-a⁻¹ * (a - r) - -a⁻¹ * (a + r))) * F r = oR (4 * π * r ^ 2 / a) * F r
    congr 2; /-> ⊢ 2 * π * r * (-a⁻¹ * (a - r) - -a⁻¹ * (a + r)) = 4 * π * r ^ 2 / a -/ ring
  --> ⊢ ∀ x ∈ Icc (-r) r, HasDerivAt (fun t => -a⁻¹ * √(a ^ 2 - 2 * (a * t) + r ^ 2)) (√(a ^ 2 - 2 * (a * x) + r ^ 2))⁻¹ x
  · intro t ht
    --> t : ℝ;  ht : t ∈ Icc (-r) r
    --> ⊢ HasDerivAt (fun t => -a⁻¹ * √(a ^ 2 - 2 * (a * t) + r ^ 2)) (√(a ^ 2 - 2 * (a * t) + r ^ 2))⁻¹ t
    have : 0 < a ^ 2 - 2 * (a * t) + r ^ 2 := by nlinarith [ht.2, mul_pos (sub_pos.2 h) (sub_pos.2 h)]
    refine (((((((hasDerivAt_id' t).const_mul a).const_mul 2).const_sub (a ^ 2)).add_const (r ^ 2)).sqrt
      this.ne').const_mul _).congr_deriv ?_
    --> ⊢ -a⁻¹ * (-(2 * (a * 1)) / (2 * √(a ^ 2 - 2 * (a * t) + r ^ 2))) = (√(a ^ 2 - 2 * (a * t) + r ^ 2))⁻¹
    field_simp

/-- Twice the Coulomb energy of a density. -/
def DD (ρ : Space → ℝ) : ℝ≥0∞ := ∫⁻ x, ∫⁻ y, oR (ρ x * ρ y * ‖x - y‖⁻¹)

def mass (f : ℝ → ℝ) (r : ℝ) : ℝ := ∫ s in 0..r, f s * s ^ 2

lemma mass_deriv {f : ℝ → ℝ} (hf : Continuous f) (r : ℝ) : HasDerivAt (mass f) (f r * r ^ 2) r :=
  ((show Continuous fun s => f s * s ^ 2 by fun_prop).integral_hasStrictDerivAt 0 r).hasDerivAt

lemma mass_cont {f : ℝ → ℝ} (hf : Continuous f) : Continuous (mass f) :=
  continuous_iff_continuousAt.2 fun r => (mass_deriv hf r).continuousAt

lemma mass_nonneg {f : ℝ → ℝ} (h0 : ∀ r, 0 ≤ f r) {r : ℝ} (hr : 0 ≤ r) : 0 ≤ mass f r :=
  intervalIntegral.integral_nonneg hr fun s _ => mul_nonneg (h0 s) (sq_nonneg s)

lemma DD_rad {f : ℝ → ℝ} {R : ℝ} (hR : 0 ≤ R) (hf : Continuous f) (h0 : ∀ r, 0 ≤ f r)
    (hs : ∀ r, R ≤ r → f r = 0) :
    DD (fun x => f ‖x‖) = oR (32 * π ^ 2 * ∫ r in 0..R, mass f r * f r * r) := by
  let A : Space → Space → ℝ≥0∞ := fun x y => oR (f ‖x‖) * if ‖y‖ < ‖x‖ then oR (f ‖y‖) * oR ‖x - y‖⁻¹ else 0
  have hA : Measurable (uncurry A) := by unfold uncurry A; /-> ⊢ Measurable fun a => oR (f ‖a.1‖) * if ‖a.2‖ < ‖a.1‖ then oR (f ‖a.2‖) * oR ‖a.1 - a.2‖⁻¹ else 0 -/ fun_prop
  have h1 : DD (fun x => f ‖x‖) = (∫⁻ x, ∫⁻ y, A x y) + ∫⁻ x, ∫⁻ y, A y x := by
    rw [← lintegral_add_left hA.lintegral_prod_right]
    --> ⊢ (DD fun x => f ‖x‖) = ∫⁻ (a : Space), ∫⁻ (y : Space), A a y ∂volume + ∫⁻ (y : Space), A y a ∂volume
    refine lintegral_congr fun x => ?_
    --> x : Space
    --> ⊢ ∫⁻ (y : Space), oR ((fun x => f ‖x‖) x * (fun x => f ‖x‖) y * ‖x - y‖⁻¹) = ∫⁻ (y : Space), A x y ∂volume + ∫⁻ (y : Space), A y x
    rw [← lintegral_add_left (by fun_prop)]
    --> ⊢ … = ∫⁻ (a : Space), A x a + A a x ∂volume
    refine lintegral_congr_ae ?_
    --> ⊢ (fun y => oR ((fun x => f ‖x‖) x * (fun x => f ‖x‖) y * ‖x - y‖⁻¹)) =ᵐ[volume] fun a => A x a + A a x
    filter_upwards [measure_eq_zero_iff_ae_notMem.1 (Measure.addHaar_sphere volume (0 : Space) ‖x‖)] with y hy
    --> y : Space;  hy : y ∉ sphere 0 ‖x‖  ⊢ oR (f ‖x‖ * f ‖y‖ * ‖x - y‖⁻¹) = A x y + A y x
    rw [mem_sphere_zero_iff_norm] at hy
    --> hy : ¬‖y‖ = ‖x‖
    rw [mul_assoc, ENNReal.ofReal_mul (h0 _), ENNReal.ofReal_mul (h0 _)]
    --> ⊢ oR (f ‖x‖) * (oR (f ‖y‖) * oR ‖x - y‖⁻¹) = A x y + A y x
    rcases lt_or_gt_of_ne hy with h | h <;> simp [A, h, h.not_gt, norm_sub_rev y x, mul_left_comm]
  have h2 : ∀ x, ∫⁻ y, A x y = oR (f ‖x‖ * (4 * π / ‖x‖ * mass f ‖x‖)) := fun x => by
    --> x : Space  ⊢ ∫⁻ (y : Space), A x y = oR (f ‖x‖ * (4 * π / ‖x‖ * mass f ‖x‖))
    rw [ENNReal.ofReal_mul (h0 _), lintegral_const_mul' _ _ (by finiteness), newton x (fun r => oR (f r)) (by fun_prop),
      mass, ← intervalIntegral.integral_const_mul, ← lint_Ioo (norm_nonneg _) (by fun_prop)
      (fun r _ => by have := h0 r; /-> r : ℝ;  x✝ : r ∈ Ioo 0 ‖x‖;  this : 0 ≤ f r  ⊢ 0 ≤ 4 * π / ‖x‖ * (f r * r ^ 2) -/ positivity)]
    --> ⊢ oR (f ‖x‖) * ∫⁻ (r : ℝ) in Ioo 0 ‖x‖, oR (4 * π * r ^ 2 / ‖x‖) * oR (f r) = oR (f ‖x‖) * ∫⁻ (x_1 : ℝ) in Ioo 0 ‖x‖, oR (4 * π / ‖x‖ * (f x_1 * x_1 ^ 2))
    congr 1; refine lintegral_congr fun r => ?_
    --> r : ℝ  ⊢ oR (4 * π * r ^ 2 / ‖x‖) * oR (f r) = oR (4 * π / ‖x‖ * (f r * r ^ 2))
    rw [← ENNReal.ofReal_mul (by positivity)]; congr 1; /-> ⊢ 4 * π * r ^ 2 / ‖x‖ * f r = 4 * π / ‖x‖ * (f r * r ^ 2) -/ ring
  have hm := mass_cont hf
  --> hm : Continuous (mass f)
  rw [h1, ← lintegral_lintegral_swap hA.aemeasurable, ← two_mul]
  --> ⊢ 2 * ∫⁻ (x : Space) (y : Space), A x y = oR (32 * π ^ 2 * ∫ (r : ℝ) in 0..R, mass f r * f r * r)
  simp only [h2]
  --> ⊢ 2 * ∫⁻ (x : Space), oR (f ‖x‖ * (4 * π / ‖x‖ * mass f ‖x‖)) = …
  rw [rad_int (g := fun r => f r * (4 * π / r * mass f r)) hR (by fun_prop) (fun r => 4 * π * (mass f r * f r * r))
    (by fun_prop) (fun r hr => by have := h0 r; have := mass_nonneg h0 hr.le; /-> r : ℝ;  hr : 0 < r;  this✝ : 0 ≤ f r;  this : 0 ≤ mass f r  ⊢ 0 ≤ f r * (4 * π / r * mass f r) -/ positivity)
    (fun r hr => by simp [hs r hr]) (fun r hr => by field_simp), intervalIntegral.integral_const_mul,
    ← ENNReal.ofReal_ofNat 2, ← ENNReal.ofReal_mul (by positivity)]
  --> ⊢ oR (OfNat.ofNat 2 * (4 * π * (4 * π * ∫ (x : ℝ) in 0..R, mass f x * f x * x))) = …
  congr 1; /-> ⊢ OfNat.ofNat 2 * … = 32 * π ^ 2 * … -/ ring

lemma exp_mul_lim {s C : ℝ} (hs : 0 < s) {f : ℝ → ℝ} (hf : ∀ t, |f t| ≤ C) :
    Tendsto (fun t => exp (-(s * t)) * f t) atTop (𝓝 0) :=
  (tendsto_exp_neg_atTop_nhds_zero.comp (tendsto_id.const_mul_atTop hs)).zero_mul_isBoundedUnder_le
    (isBoundedUnder_of ⟨C, hf⟩)

lemma fejer {a : ℝ} (ha : 0 < a) : ∫⁻ t in Ioi 0, oR ((1 - cos (a * t)) / t ^ 2) = oR (a * (π / 2)) := by
  have h1 : ∀ t ∈ Ioi (0 : ℝ), oR ((1 - cos (a * t)) / t ^ 2) =
      ∫⁻ s in Ioi 0, oR ((1 - cos (a * t)) * (s * exp (-(s * t)))) := fun t (ht : 0 < t) => by
    --> t : ℝ;  ht : 0 < t
    --> ⊢ oR ((1 - cos (a * t)) / t ^ 2) = ∫⁻ (s : ℝ) in Ioi 0, oR ((1 - cos (a * t)) * (s * rexp (-(s * t))))
    have h := Real.integral_rpow_mul_exp_neg_mul_Ioi (a := 2) (by norm_num) ht
    --> h : ∫ (t_1 : ℝ) in Ioi 0, t_1 ^ (2 - 1) * rexp (-(t * t_1)) = (1 / t) ^ 2 * Gamma 2
    norm_num [mul_comm t] at h
    --> h : ∫ (t_1 : ℝ) in Ioi 0, t_1 * rexp (-(t_1 * t)) = (t ^ 2)⁻¹
    rw [← ofReal_integral_eq_lintegral_ofReal, integral_const_mul, h, div_eq_mul_inv]
    --> ⊢ Integrable (fun s => (1 - cos (a * t)) * (s * rexp (-(s * t)))) (volume.restrict (Ioi 0))
    · exact (Integrable.of_integral_ne_zero (by rw [h]; positivity)).const_mul _
    --> ⊢ 0 ≤ᵐ[volume.restrict (Ioi 0)] fun s => (1 - cos (a * t)) * (s * rexp (-(s * t)))
    · exact ae_restrict_of_forall_mem measurableSet_Ioi fun s (hs : 0 < s) =>
        mul_nonneg (sub_nonneg.2 (cos_le_one _)) (by positivity)
  have h2 : ∀ s ∈ Ioi (0 : ℝ), ∫⁻ t in Ioi 0, oR ((1 - cos (a * t)) * (s * exp (-(s * t)))) =
      oR (a ^ 2 / (a ^ 2 + s ^ 2)) := fun s (hs : 0 < s) => by
    --> s : ℝ;  hs : 0 < s
    --> ⊢ ∫⁻ (t : ℝ) in Ioi 0, oR ((1 - cos (a * t)) * (s * rexp (-(s * t)))) = oR (a ^ 2 / (a ^ 2 + s ^ 2))
    rw [lint_ftc_Ioi (l := 0) (F := fun t => exp (-(s * t)) *
      (s / (a ^ 2 + s ^ 2) * (s * cos (a * t) - a * sin (a * t)) - 1))]
    --> ⊢ oR (0 - rexp (-(s * 0)) * (s / (a ^ 2 + s ^ 2) * (s * cos (a * 0) - a * sin (a * 0)) - 1)) = oR (a ^ 2 / (a ^ 2 + s ^ 2))
    · congr 1; simp; field_simp; /-> ⊢ a ^ 2 + s ^ 2 - s ^ 2 = a ^ 2 -/ ring
    --> ⊢ ∀ x ∈ Ici 0, HasDerivAt (fun t => rexp (-(s * t)) * (s / (a ^ 2 + s ^ 2) * (s * cos (a * t) - a * sin (a * t)) - 1)) ((1 - cos (a * x)) * (s * rexp (-(s * x)))) x
    · intro t _
      --> t : ℝ;  a✝ : t ∈ Ici 0  ⊢ HasDerivAt … ((1 - cos (a * t)) * (s * rexp (-(s * t)))) t
      have d := (hasDerivAt_id' t).const_mul a
      --> d : HasDerivAt (fun y => a * y) (a * 1) t
      refine (((hasDerivAt_id' t).const_mul s).fun_neg.exp.fun_mul ((((d.cos.const_mul s).fun_sub
        (d.sin.const_mul a)).const_mul _).sub_const 1)).congr_deriv ?_
      --> ⊢ rexp (-(s * t)) * -(s * 1) * … + rexp (-(s * t)) * (s / (a ^ 2 + s ^ 2) * (s * (-sin (a * t) * (a * 1)) - a * (cos (a * t) * (a * 1)))) = (1 - cos (a * t)) * (s * rexp (-(s * t)))
      field_simp; /-> ⊢ -(s * (s * cos (t * a) - a * sin (t * a)) - (a ^ 2 + s ^ 2)) + a * (-(s * sin (t * a)) - a * cos (t * a)) = (a ^ 2 + s ^ 2) * (1 - cos (t * a)) -/ ring
    --> ⊢ ∀ x ∈ Ioi 0, 0 ≤ (1 - cos (a * x)) * (s * rexp (-(s * x)))
    · exact fun t _ => mul_nonneg (sub_nonneg.2 (cos_le_one _)) (by positivity)
    --> ⊢ Tendsto (fun t => rexp (-(s * t)) * (s / (a ^ 2 + s ^ 2) * (s * cos (a * t) - a * sin (a * t)) - 1)) atTop (𝓝 0)
    · refine exp_mul_lim (C := |s / (a ^ 2 + s ^ 2)| * (|s| * 1 + |a| * 1) + |1|) hs fun t => ?_
      --> t : ℝ  ⊢ |… - 1| ≤ |s / (a ^ 2 + s ^ 2)| * (|s| * 1 + |a| * 1) + |1|
      grw [abs_sub, abs_mul, abs_sub, abs_mul, abs_mul, abs_cos_le_one, abs_sin_le_one]
  rw [setLIntegral_congr_fun measurableSet_Ioi h1, lintegral_lintegral_swap (by unfold uncurry; /-> ⊢ AEMeasurable (fun a_1 => (fun x s => oR ((1 - cos (a * x)) * (s * rexp (-(s * x))))) a_1.1 a_1.2) ((volume.restrict (Ioi 0)).prod (volume.restrict (Ioi 0))) -/ fun_prop),
    setLIntegral_congr_fun measurableSet_Ioi h2,
    lint_ftc_Ioi (l := a * (π / 2)) (F := fun s => a * arctan (s / a)) _ (fun _ _ => by positivity)]
  --> ⊢ oR (a * (π / 2) - a * arctan (0 / a)) = oR (a * (π / 2))
  · simp
  --> ⊢ Tendsto (fun s => a * arctan (s / a)) atTop (𝓝 (a * (π / 2)))
  · exact ((tendsto_nhds_of_tendsto_nhdsWithin tendsto_arctan_atTop).comp (tendsto_id.atTop_div_const ha)).const_mul a
  --> ⊢ ∀ x ∈ Ici 0, HasDerivAt (fun s => a * arctan (s / a)) (a ^ 2 / (a ^ 2 + x ^ 2)) x
  · intro s _
    --> s : ℝ;  a✝ : s ∈ Ici 0  ⊢ HasDerivAt (fun s => a * arctan (s / a)) (a ^ 2 / (a ^ 2 + s ^ 2)) s
    refine (((hasDerivAt_id' s).div_const a).arctan.const_mul a).congr_deriv ?_
    --> ⊢ a * (1 / (1 + (s / a) ^ 2) * (1 / a)) = a ^ 2 / (a ^ 2 + s ^ 2)
    field_simp

/-- The kernel of `|p|`. -/
def ker (h : Space) : ℝ≥0∞ := oR (2 * π ^ 2 * ‖h‖ ^ 4)⁻¹

@[fun_prop] lemma ker_meas : Measurable ker := by unfold ker; /-> ⊢ Measurable fun h => oR (2 * π ^ 2 * ‖h‖ ^ 4)⁻¹ -/ fun_prop

lemma ker_cos (p : Space) : ∫⁻ h, ker h * oR (2 - 2 * cos ⟪p, h⟫) = oR ‖p‖ := by
  rcases eq_or_ne p 0 with rfl | hp
  --> ⊢ ∫⁻ (h : Space), ker h * oR (2 - 2 * cos ⟪0, h⟫) = oR ‖0‖
  · simp
  --> hp : p ≠ 0
  have ha : 0 < ‖p‖ := by positivity
  have := axial (‖p‖⁻¹ • p) (norm_smul_inv_norm hp)
    (fun t r => oR (2 * π ^ 2 * r ^ 4)⁻¹ * oR (2 - 2 * cos (‖p‖ * t))) (by unfold uncurry; /-> ⊢ Measurable fun a => (fun t r => oR (2 * π ^ 2 * r ^ 4)⁻¹ * oR (2 - 2 * cos (‖p‖ * t))) a.1 a.2 -/ fun_prop)
  --> this : ∫⁻ (y : Space), oR (2 * π ^ 2 * ‖y‖ ^ 4)⁻¹ * oR (2 - 2 * cos (‖p‖ * ⟪‖p‖⁻¹ • p, y⟫)) = ∫⁻ (t : ℝ), ∫⁻ (r : ℝ) in Ioi |t|, oR (2 * π * r) * (oR (2 * π ^ 2 * r ^ 4)⁻¹ * oR (2 - 2 * cos (‖p‖ * t)))
  simp only [real_inner_smul_left, mul_inv_cancel_left₀ ha.ne'] at this
  --> this : ∫⁻ (y : Space), oR (2 * π ^ 2 * ‖y‖ ^ 4)⁻¹ * oR (2 - 2 * cos ⟪p, y⟫) = …
  refine this.trans ?_
  --> ⊢ ∫⁻ (t : ℝ), ∫⁻ (r : ℝ) in Ioi |t|, oR (2 * π * r) * (oR (2 * π ^ 2 * r ^ 4)⁻¹ * oR (2 - 2 * cos (‖p‖ * t))) = oR ‖p‖
  generalize ‖p‖ = a at ha ⊢
  --> a : ℝ;  ha : 0 < a
  --> ⊢ ∫⁻ (t : ℝ), ∫⁻ (r : ℝ) in Ioi |t|, oR (2 * π * r) * (oR (2 * π ^ 2 * r ^ 4)⁻¹ * oR (2 - 2 * cos (a * t))) = oR a
  let g : ℝ → ℝ≥0∞ := (Ioi 0).indicator fun t => oR ((1 - cos (a * t)) / t ^ 2)
  have hg : Measurable g := Measurable.indicator (by fun_prop) measurableSet_Ioi
  trans ∫⁻ t, oR π⁻¹ * (g t + g (-t))
  --> ⊢ … = ∫⁻ (t : ℝ), oR π⁻¹ * (g t + g (-t))
  · refine lintegral_congr_ae ?_
    --> ⊢ (fun t => …) =ᵐ[volume] fun t => oR π⁻¹ * (g t + g (-t))
    filter_upwards [Measure.ae_ne volume 0] with t ht
    --> t : ℝ;  ht : t ≠ 0  ⊢ … = oR π⁻¹ * (g t + g (-t))
    have e : g t + g (-t) = oR ((1 - cos (a * t)) / t ^ 2) := by
      rcases lt_or_gt_of_ne ht with h | h <;> simp [g, h, h.not_gt, indicator]
    have h0 : 0 < |t| := by positivity
    simp only [← mul_assoc]
    --> ⊢ ∫⁻ (r : ℝ) in Ioi |t|, oR (2 * π * r) * oR (2 * π ^ 2 * r ^ 4)⁻¹ * oR (2 - 2 * cos (a * t)) = oR π⁻¹ * (g t + g (-t))
    rw [e, lintegral_mul_const' _ _ (by finiteness), lintegral_congr fun r => (ENNReal.ofReal_mul' (by positivity)).symm,
      lint_ftc_Ioi (l := 0) (F := fun r => -(2 * π)⁻¹ * (r ^ 2)⁻¹),
      ← ENNReal.ofReal_mul' (by linarith [cos_le_one (a * t)]), ← ENNReal.ofReal_mul (by positivity), sq_abs]
    --> ⊢ oR ((0 - -(2 * π)⁻¹ * (t ^ 2)⁻¹) * (2 - 2 * cos (a * t))) = oR (π⁻¹ * ((1 - cos (a * t)) / t ^ 2))
    · congr 1; /-> ⊢ (0 - -(2 * π)⁻¹ * (t ^ 2)⁻¹) * (2 - 2 * cos (a * t)) = π⁻¹ * ((1 - cos (a * t)) / t ^ 2) -/ ring
    --> ⊢ ∀ x ∈ Ici |t|, HasDerivAt (fun r => -(2 * π)⁻¹ * (r ^ 2)⁻¹) (2 * π * x * (2 * π ^ 2 * x ^ 4)⁻¹) x
    · intro r (hr : |t| ≤ r)
      --> r : ℝ;  hr : |t| ≤ r
      --> ⊢ HasDerivAt (fun r => -(2 * π)⁻¹ * (r ^ 2)⁻¹) (2 * π * r * (2 * π ^ 2 * r ^ 4)⁻¹) r
      have : 0 < r := by linarith
      refine (((hasDerivAt_pow 2 r).fun_inv (by positivity)).const_mul _).congr_deriv ?_
      --> ⊢ -(2 * π)⁻¹ * (-(↑2 * r ^ (2 - 1)) / (r ^ 2) ^ 2) = 2 * π * r * (2 * π ^ 2 * r ^ 4)⁻¹
      simp; /-> ⊢ -(π⁻¹ * 2⁻¹ * (-(2 * r) / (r ^ 2) ^ 2)) = 2 * π * r * ((r ^ 4)⁻¹ * ((π ^ 2)⁻¹ * 2⁻¹)) -/ field_simp
    --> ⊢ ∀ x ∈ Ioi |t|, 0 ≤ 2 * π * x * (2 * π ^ 2 * x ^ 4)⁻¹
    · intro r (hr : |t| < r)
      --> r : ℝ;  hr : |t| < r  ⊢ 0 ≤ 2 * π * r * (2 * π ^ 2 * r ^ 4)⁻¹
      have : 0 < r := by linarith
      positivity
    --> ⊢ Tendsto (fun r => -(2 * π)⁻¹ * (r ^ 2)⁻¹) atTop (𝓝 0)
    · simpa using (tendsto_pow_atTop (α := ℝ) two_ne_zero).inv_tendsto_atTop.const_mul (-(2 * π)⁻¹)
  --> ⊢ ∫⁻ (t : ℝ), oR π⁻¹ * (g t + g (-t)) = oR a
  rw [lintegral_const_mul' _ _ (by finiteness), lintegral_add_left hg, lintegral_neg_eq_self g,
    lintegral_indicator measurableSet_Ioi, fejer ha, ← ENNReal.ofReal_add (by positivity) (by positivity),
    ← ENNReal.ofReal_mul (by positivity)]
  --> ⊢ oR (π⁻¹ * (a * (π / 2) + a * (π / 2))) = oR a
  congr 1; field_simp; /-> ⊢ 1 + 1 = 2 -/ ring

lemma ker_fin : ∫⁻ h, ker h * oR (‖h‖ ^ 2 / (1 + ‖h‖ ^ 2)) < ⊤ := by
  unfold ker
  --> ⊢ ∫⁻ (h : Space), oR (2 * π ^ 2 * ‖h‖ ^ 4)⁻¹ * oR (‖h‖ ^ 2 / (1 + ‖h‖ ^ 2)) < ∞
  rw [radial (fun r => oR (2 * π ^ 2 * r ^ 4)⁻¹ * oR (r ^ 2 / (1 + r ^ 2))) (by fun_prop)]
  --> ⊢ ∫⁻ (r : ℝ) in Ioi 0, oR (4 * π * r ^ 2) * (oR (2 * π ^ 2 * r ^ 4)⁻¹ * oR (r ^ 2 / (1 + r ^ 2))) < ∞
  refine lt_of_eq_of_lt (setLIntegral_congr_fun measurableSet_Ioi fun r (hr : 0 < r) => ?_)
    (integrable_inv_one_add_sq.const_mul (2 / π)).integrableOn.lintegral_lt_top
  --> r : ℝ;  hr : 0 < r
  --> ⊢ oR (4 * π * r ^ 2) * (oR (2 * π ^ 2 * r ^ 4)⁻¹ * oR (r ^ 2 / (1 + r ^ 2))) = oR (2 / π * (1 + r ^ 2)⁻¹)
  rw [← ENNReal.ofReal_mul (by positivity), ← ENNReal.ofReal_mul (by positivity)]
  --> ⊢ oR (4 * π * r ^ 2 * ((2 * π ^ 2 * r ^ 4)⁻¹ * (r ^ 2 / (1 + r ^ 2)))) = oR (2 / π * (1 + r ^ 2)⁻¹)
  congr 1; field_simp; /-> ⊢ 4 = 2 ^ 2 -/ ring

lemma coul_ball (x : Space) {R : ℝ} (hR : 0 ≤ R) :
    ∫⁻ y, (if ‖y - x‖ < R then oR ‖y - x‖⁻¹ else 0) = oR (2 * π * R ^ 2) := by
  rw [lintegral_sub_right_eq_self (fun y : Space => if ‖y‖ < R then oR ‖y‖⁻¹ else 0) x,
    radial (fun r => if r < R then oR r⁻¹ else 0) (by fun_prop)]
  --> ⊢ (∫⁻ (r : ℝ) in Ioi 0, oR (4 * π * r ^ 2) * if r < R then oR r⁻¹ else 0) = oR (2 * π * R ^ 2)
  have := lint_ftc (F := fun r => 2 * π * r ^ 2) (f := fun r => 4 * π * r) hR
    (fun r _ => ((hasDerivAt_pow 2 r).const_mul _).congr_deriv (by simp; ring)) (fun r hr => by have := hr.1; /-> r : ℝ;  hr : r ∈ Ioo 0 R;  this : 0 < r  ⊢ 0 ≤ 4 * π * r -/ positivity)
  --> this : ∫⁻ (x : ℝ) in Ioo 0 R, oR (4 * π * x) = oR (2 * π * R ^ 2 - 2 * π * 0 ^ 2)
  rw [zero_pow two_ne_zero, mul_zero, sub_zero] at this
  --> this : ∫⁻ (x : ℝ) in Ioo 0 R, oR (4 * π * x) = oR (2 * π * R ^ 2)
  rw [← this, ← Iio_inter_Ioi, ← Measure.restrict_restrict measurableSet_Iio, ← lintegral_indicator measurableSet_Iio]
  --> ⊢ … = ∫⁻ (a : ℝ) in Ioi 0, (Iio R).indicator (fun x => oR (4 * π * x)) a
  refine setLIntegral_congr_fun measurableSet_Ioi fun r (hr : 0 < r) => ?_
  --> r : ℝ;  hr : 0 < r
  --> ⊢ (oR (4 * π * r ^ 2) * if r < R then oR r⁻¹ else 0) = (Iio R).indicator (fun x => oR (4 * π * x)) r
  simp only [indicator_apply, mem_Iio]
  --> ⊢ (oR (4 * π * r ^ 2) * if r < R then oR r⁻¹ else 0) = if r < R then oR (4 * π * r) else 0
  split_ifs
  --> h✝ : r < R  ⊢ oR (4 * π * r ^ 2) * oR r⁻¹ = oR (4 * π * r)
  · rw [← ENNReal.ofReal_mul (by positivity)]; congr 1; /-> ⊢ 4 * π * r ^ 2 * r⁻¹ = 4 * π * r -/ field_simp
  --> h✝ : ¬r < R  ⊢ oR (4 * π * r ^ 2) * 0 = 0
  · simp

end Star3
end

noncomputable section
open MeasureTheory Set Function Filter Metric Real
open scoped ENNReal Topology RealInnerProductSpace
namespace Star3

/-! ## Integrating over one particle, and the Pauli principle -/

variable {N : ℕ}

instance (p : Prop) [Decidable p] : SigmaFinite (if p then Measure.dirac (0 : Space) else volume) := by
  split_ifs <;> infer_instance

/-- Lebesgue measure on all particles but number `i`. -/
def nu (i : Fin N) : Measure (Conf N) := Measure.pi fun j => if j = i then Measure.dirac 0 else volume

instance (i : Fin N) : SigmaFinite (nu i) := by unfold nu; /-> ⊢ SigmaFinite (Measure.pi fun j => if j = i then Measure.dirac 0 else volume) -/ infer_instance

lemma mp_update (i : Fin N) :
    MeasurePreserving (fun p : Conf N × Space => update p.1 i p.2) ((nu i).prod volume) volume := by
  refine ⟨measurable_update', (Measure.pi_eq fun s hs => ?_).symm⟩
  --> s : Fin N → Set Space;  hs : ∀ (i : Fin N), MeasurableSet (s i)
  --> ⊢ (Measure.map (fun p => update p.1 i p.2) ((nu i).prod volume)) (univ.pi s) = ∏ i, volume (s i)
  have : (fun p : Conf N × Space => update p.1 i p.2) ⁻¹' univ.pi s = univ.pi (update s i univ) ×ˢ s i := by
    ext p
    --> p : Conf N × Space
    --> ⊢ p ∈ (fun p => update p.1 i p.2) ⁻¹' univ.pi s ↔ p ∈ univ.pi (update s i univ) ×ˢ s i
    simp only [mem_preimage, mem_univ_pi, mem_prod]
    --> ⊢ (∀ (i_1 : Fin N), update p.1 i p.2 i_1 ∈ s i_1) ↔ (∀ (i_1 : Fin N), p.1 i_1 ∈ update s i univ i_1) ∧ p.2 ∈ s i
    rw [forall_update_iff p.1 (fun j x => x ∈ s j), forall_update_iff s (fun j t => p.1 j ∈ t)]
    --> ⊢ (p.2 ∈ s i ∧ ∀ (x : Fin N), x ≠ i → p.1 x ∈ s x) ↔ (p.1 i ∈ univ ∧ ∀ (x : Fin N), x ≠ i → p.1 x ∈ s x) ∧ p.2 ∈ s i
    simp [and_comm]
  rw [Measure.map_apply measurable_update' (MeasurableSet.univ_pi hs), this, Measure.prod_prod, nu, Measure.pi_pi,
    ← Finset.prod_erase_mul _ _ (Finset.mem_univ i), ← Finset.prod_erase_mul _ _ (Finset.mem_univ i)]
  --> ⊢ (∏ x ∈ Finset.univ.erase i, (if x = i then Measure.dirac 0 else volume) (update s i univ x)) * (if i = i then Measure.dirac 0 else volume) (update s i univ i) * volume (s i) = (∏ x ∈ Finset.univ.erase i, volume (s x)) * volume (s i)
  simp only [if_true, update_self, measure_univ, mul_one]
  --> ⊢ … * volume (s i) = …
  congr 1
  --> ⊢ ∏ x ∈ Finset.univ.erase i, … = ∏ x ∈ Finset.univ.erase i, volume (s x)
  exact Finset.prod_congr rfl fun j hj => by simp [Finset.ne_of_mem_erase hj]

lemma lint_update (i : Fin N) {F : Conf N → ℝ≥0∞} (hF : Measurable F) :
    ∫⁻ X, F X = ∫⁻ X, (∫⁻ y, F (update X i y)) ∂nu i := by
  rw [← (mp_update i).lintegral_comp hF, lintegral_prod _ (by fun_prop)]

lemma int_update (i : Fin N) {F : Conf N → ℝ} (hF : Integrable F) :
    ∫ X, F X = ∫ X, (∫ y, F (update X i y)) ∂nu i := by
  have h := mp_update i
  --> h : MeasurePreserving (fun p => update p.1 i p.2) ((nu i).prod volume) volume
  refine Eq.trans ?_ (integral_prod _ (h.integrable_comp_of_integrable hF))
  --> ⊢ ∫ (X : Conf N), F X = ∫ (z : Conf N × Space), (F ∘ fun p => update p.1 i p.2) z ∂(nu i).prod volume
  conv_lhs => rw [← h.map_eq]
  --> ⊢ ∫ (X : Conf N), F X ∂Measure.map (fun p => update p.1 i p.2) ((nu i).prod volume) = …
  exact integral_map h.measurable.aemeasurable (by rw [h.map_eq]; /-> ⊢ AEStronglyMeasurable F volume -/ exact hF.1)

@[fun_prop]
lemma meas_lint {α β : Type*} [MeasurableSpace α] [MeasurableSpace β] {ν : Measure β} [SFinite ν]
    {f : α → β → ℝ≥0∞} (hf : Measurable fun p : α × β => f p.1 p.2) : Measurable fun x => ∫⁻ y, f x y ∂ν :=
  hf.lintegral_prod_right'

@[fun_prop]
lemma meas_int {α β E : Type*} [MeasurableSpace α] [MeasurableSpace β] {ν : Measure β} [SFinite ν]
    [NormedAddCommGroup E] [NormedSpace ℝ E] [MeasurableSpace E] [BorelSpace E] [SecondCountableTopology E]
    {f : α → β → E} (hf : Measurable fun p : α × β => f p.1 p.2) : Measurable fun x => ∫ y, f x y ∂ν :=
  hf.stronglyMeasurable.integral_prod_right'.measurable

lemma ae_inj : ∀ᵐ X : Conf N, Injective X := by
  simp only [Injective, ae_all_iff]
  intro i j
  by_cases h : i = j
  · simp [h]
  have hm : MeasurableSet {X : Conf N | X i = X j} := measurableSet_eq_fun (by fun_prop) (by fun_prop)
  simp only [h, ae_iff, imp_false, not_not]
  rw [← (mp_update i).measure_preimage hm.nullMeasurableSet, Measure.prod_apply (measurable_update' hm)]
  simp [Ne.symm h]

lemma cauchy {α : Type*} [MeasurableSpace α] {μ : Measure α} {f g : α → ℝ} (hf : Measurable f) (hg : Measurable g) :
    oR ((∫ x, f x * g x ∂μ) ^ 2) ≤ (∫⁻ x, oR (f x ^ 2) ∂μ) * ∫⁻ x, oR (g x ^ 2) ∂μ := by
  have e : ∀ a : ℝ, oR (a ^ 2) = ‖a‖ₑ ^ (2 : ℝ) := fun a => by
    --> a : ℝ  ⊢ oR (a ^ 2) = ‖a‖ₑ ^ 2
    rw [ENNReal.rpow_two, Real.enorm_eq_ofReal_abs, ← ENNReal.ofReal_pow (abs_nonneg _), sq_abs]
  simp only [e]
  --> ⊢ ‖∫ (x : α), f x * g x ∂μ‖ₑ ^ 2 ≤ (∫⁻ (x : α), ‖f x‖ₑ ^ 2 ∂μ) * ∫⁻ (x : α), ‖g x‖ₑ ^ 2 ∂μ
  rw [← ENNReal.le_rpow_inv_iff two_pos, ENNReal.mul_rpow_of_nonneg _ _ (by norm_num), ← one_div]
  --> ⊢ ‖∫ (x : α), f x * g x ∂μ‖ₑ ≤ (∫⁻ (x : α), ‖f x‖ₑ ^ 2 ∂μ) ^ (1 / 2) * (∫⁻ (x : α), ‖g x‖ₑ ^ 2 ∂μ) ^ (1 / 2)
  refine (enorm_integral_le_lintegral_enorm _).trans ?_
  --> ⊢ ∫⁻ (a : α), ‖f a * g a‖ₑ ∂μ ≤ (∫⁻ (x : α), ‖f x‖ₑ ^ 2 ∂μ) ^ (1 / 2) * (∫⁻ (x : α), ‖g x‖ₑ ^ 2 ∂μ) ^ (1 / 2)
  simp only [enorm_mul]
  --> ⊢ ∫⁻ (a : α), ‖f a‖ₑ * ‖g a‖ₑ ∂μ ≤ (∫⁻ (x : α), ‖f x‖ₑ ^ 2 ∂μ) ^ (1 / 2) * (∫⁻ (x : α), ‖g x‖ₑ ^ 2 ∂μ) ^ (1 / 2)
  exact ENNReal.lintegral_mul_le_Lp_mul_Lq μ Real.HolderConjugate.two_two hf.enorm.aemeasurable hg.enorm.aemeasurable

lemma memL2 {α : Type*} [MeasurableSpace α] {μ : Measure α} {f : α → ℝ} (hf : Measurable f)
    (h : ∫⁻ x, oR (f x ^ 2) ∂μ ≠ ⊤) : MemLp f 2 μ :=
  (memLp_two_iff_integrable_sq hf.aestronglyMeasurable).2
    ((lintegral_ofReal_ne_top_iff_integrable (by fun_prop) (.of_forall fun _ => sq_nonneg _)).1 h)

lemma oR_int_sq {α : Type*} [MeasurableSpace α] {μ : Measure α} {f : α → ℝ} (h : MemLp f 2 μ) :
    ∫⁻ x, oR (f x ^ 2) ∂μ = oR (∫ x, f x ^ 2 ∂μ) :=
  (ofReal_integral_eq_lintegral_ofReal h.integrable_sq (.of_forall fun _ => sq_nonneg _)).symm

/-- A bounded, square integrable wave function with the symmetry of fermions. -/
structure Ferm (Φ : Conf N → ℝ) : Prop where
  meas : Measurable Φ
  bdd : ∃ C, ∀ X, |Φ X| ≤ C
  fin : ∫⁻ X, oR (Φ X ^ 2) ≠ ⊤
  anti : ∀ i j : Fin N, i ≠ j → i.val % spins = j.val % spins → ∀ X, Φ (X ∘ Equiv.swap i j) = -Φ X

lemma pauli_class {Φ : Conf N → ℝ} (hΦ : Ferm Φ) {φ : Space → ℝ} (hm : Measurable φ) (hi : Integrable φ)
    (h2 : ∫⁻ y, oR (φ y ^ 2) ≠ ⊤) (S : Finset (Fin N)) (hS : ∀ i ∈ S, ∀ j ∈ S, i.val % spins = j.val % spins) :
    ∑ i ∈ S, ∫⁻ X, oR ((∫ y, φ y * Φ (update X i y)) ^ 2) ∂nu i ≤
      (∫⁻ y, oR (φ y ^ 2)) * ∫⁻ X, oR (Φ X ^ 2) := by
  have mΦ := hΦ.meas
  --> mΦ : Measurable Φ
  obtain ⟨a, ha⟩ : ∃ a : Fin N → Conf N → ℝ, ∀ i X, a i X = ∫ y, φ y * Φ (update X i y) := ⟨_, fun _ _ => rfl⟩
  have ma : ∀ i, Measurable (a i) := fun i => by rw [funext (ha i)]; /-> i : Fin N  ⊢ Measurable fun x => ∫ (y : Space), φ y * Φ (update x i y) -/ fun_prop
  have au : ∀ i X y, a i (update X i y) = a i X := by simp [ha]
  have fa : ∀ i, ∫⁻ X, oR (a i X ^ 2) ∂nu i ≠ ⊤ := fun i => by
    --> i : Fin N  ⊢ ∫⁻ (X : Conf N), oR (a i X ^ 2) ∂nu i ≠ ∞
    refine ne_top_of_le_ne_top (ENNReal.mul_ne_top h2 hΦ.fin) ?_
    --> ⊢ ∫⁻ (X : Conf N), oR (a i X ^ 2) ∂nu i ≤ (∫⁻ (y : Space), oR (φ y ^ 2)) * ∫⁻ (X : Conf N), oR (Φ X ^ 2)
    rw [lint_update i (F := fun X => oR (Φ X ^ 2)) (by fun_prop), ← lintegral_const_mul' _ _ h2]
    --> ⊢ … ≤ ∫⁻ (a : Conf N), (∫⁻ (y : Space), oR (φ y ^ 2)) * ∫⁻ (y : Space), oR (Φ (update a i y) ^ 2) ∂nu i
    exact lintegral_mono fun X => by rw [ha]; /-> X : Conf N  ⊢ oR ((∫ (y : Space), φ y * Φ (update X i y)) ^ 2) ≤ (∫⁻ (y : Space), oR (φ y ^ 2)) * ∫⁻ (y : Space), oR (Φ (update X i y) ^ 2) -/ exact cauchy hm (by fun_prop)
  let P : Fin N → Conf N → ℝ := fun i X => a i X * φ (X i)
  have LP : ∀ i, MemLp (P i) 2 := fun i => by
    --> i : Fin N  ⊢ MemLp (P i) 2 volume
    have := ma i
    --> this : Measurable (a i)
    refine memL2 (by fun_prop) ?_
    --> ⊢ ∫⁻ (x : Conf N), oR (P i x ^ 2) ∂volume ≠ ∞
    rw [lint_update i (by fun_prop)]
    --> ⊢ ∫⁻ (X : Conf N), ∫⁻ (y : Space), oR (P i (update X i y) ^ 2) ∂nu i ≠ ∞
    simp only [P, au, update_self, mul_pow, ENNReal.ofReal_mul (sq_nonneg _)]
    --> ⊢ ∫⁻ (X : Conf N), ∫⁻ (y : Space), oR (a i X ^ 2) * oR (φ y ^ 2) ∂nu i ≠ ∞
    rw [lintegral_lintegral_mul (by fun_prop) (by fun_prop)]
    --> ⊢ (∫⁻ (x : Conf N), oR (a i x ^ 2) ∂nu i) * ∫⁻ (y : Space), oR (φ y ^ 2) ≠ ∞
    exact ENNReal.mul_ne_top (fa i) h2
  have LΦ := memL2 mΦ hΦ.fin
  --> LΦ : MemLp Φ 2 volume
  have key : ∀ i (H : Conf N → ℝ), MemLp H 2 → ∫ X, P i X * H X = ∫ X, a i X * (∫ y, φ y * H (update X i y)) ∂nu i := by
    intro i H hH
    --> i : Fin N;  H : Conf N → ℝ;  hH : MemLp H 2 volume
    rw [int_update i (F := fun X => P i X * H X) ((LP i).integrable_mul hH)]
    --> ⊢ ∫ (X : Conf N), ∫ (y : Space), P i (update X i y) * H (update X i y) ∂nu i = …
    simp only [P, au, update_self, mul_assoc, integral_const_mul]
  have k1 : ∀ i, ∫ X, P i X * Φ X = ∫ X, a i X ^ 2 ∂nu i := fun i => by simp only [key i Φ LΦ, ← ha, sq]
  have k2 : ∀ i, ∫ X, P i X * P i X = (∫ X, a i X ^ 2 ∂nu i) * ∫ y, φ y ^ 2 := fun i => by
    --> i : Fin N
    --> ⊢ ∫ (X : Conf N), P i X * P i X = (∫ (X : Conf N), a i X ^ 2 ∂nu i) * ∫ (y : Space), φ y ^ 2
    rw [key i _ (LP i), ← integral_mul_const]
    --> ⊢ ∫ (X : Conf N), a i X * ∫ (y : Space), φ y * P i (update X i y) ∂nu i = ∫ (a_1 : Conf N), a i a_1 ^ 2 * ∫ (y : Space), φ y ^ 2 ∂nu i
    simp only [P, au, update_self, ← integral_const_mul]
    --> ⊢ ∫ (X : Conf N), ∫ (a_1 : Space), a i X * (φ a_1 * (a i X * φ a_1)) ∂nu i = ∫ (a_1 : Conf N), ∫ (a_2 : Space), a i a_1 ^ 2 * φ a_2 ^ 2 ∂nu i
    congr! 4; /-> x✝¹ : Conf N;  x✝ : Space  ⊢ a i x✝¹ * (φ x✝ * (a i x✝¹ * φ x✝)) = a i x✝¹ ^ 2 * φ x✝ ^ 2 -/ ring
  have k3 : ∀ i ∈ S, ∀ j ∈ S, j ≠ i → ∫ X, P i X * P j X = 0 := fun i hi' j hj hji => by
    --> i : Fin N;  hi' : i ∈ S;  j : Fin N;  hj : j ∈ S;  hji : j ≠ i  ⊢ ∫ (X : Conf N), P i X * P j X = 0
    rw [key i _ (LP j)]
    --> ⊢ ∫ (X : Conf N), a i X * ∫ (y : Space), φ y * P j (update X i y) ∂nu i = 0
    suffices ∀ X, ∫ y, φ y * a j (update X i y) = 0 by simp [P, hji, ← mul_assoc, integral_mul_const, this]
    intro X
    --> X : Fin N → Space
    simp only [ha, ← integral_const_mul, ← mul_assoc]
    --> ⊢ ∫ (y : Space) (a : Space), φ y * φ a * Φ (update (update X i y) j a) = 0
    obtain ⟨C, hC⟩ := hΦ.bdd
    --> C : ℝ;  hC : ∀ (X : Conf N), |Φ X| ≤ C
    rw [← self_eq_neg]
    --> ⊢ … = -∫ (y : Space) (a : Space), φ y * φ a * Φ (update (update X i y) j a)
    conv_lhs => rw [integral_integral_swap ((hi.mul_prod hi).mul_bdd (c := C)
      (g := fun p => Φ (update (update X i p.1) j p.2)) (Measurable.aestronglyMeasurable (by fun_prop)) (.of_forall fun _ => hC _))]
    --> ⊢ ∫ (y : Space) (x : Space), φ x * φ y * Φ (update (update X i x) j y) = …
    simp only [← integral_neg]
    --> ⊢ … = ∫ (a : Space) (a_1 : Space), -(φ a * φ a_1 * Φ (update (update X i a) j a_1))
    congr 1; ext y; congr 1; ext z
    --> y z : Space
    --> ⊢ φ z * φ y * Φ (update (update X i z) j y) = -(φ y * φ z * Φ (update (update X i y) j z))
    have : update (update X i z) j y = update (update X i y) j z ∘ Equiv.swap i j := by
      ext1 k; simp only [comp_apply, update_apply, Equiv.swap_apply_def]; /-> k : Fin N  ⊢ (if k = j then y else if k = i then z else X k) = if (if k = i then j else if k = j then i else k) = j then z else if (if k = i then j else if k = j then i else k) = i then y else X (if k = i then j else if k = j then i else k) -/ grind
    rw [this, hΦ.anti i j hji.symm (hS i hi' j hj)]; /-> ⊢ φ z * φ y * -Φ (update (update X i y) j z) = -(φ y * φ z * Φ (update (update X i y) j z)) -/ ring
  have LS : MemLp (fun X => ∑ i ∈ S, P i X) 2 := memLp_finsetSum _ fun i _ => LP i
  have cs := cauchy (μ := volume) (f := fun X => ∑ i ∈ S, P i X) (by fun_prop) mΦ
  --> cs : oR ((∫ (x : Conf N), (∑ i ∈ S, P i x) * Φ x) ^ 2) ≤ (∫⁻ (x : Conf N), oR ((∑ i ∈ S, P i x) ^ 2)) * ∫⁻ (x : Conf N), oR (Φ x ^ 2)
  have e1 : ∫ X, (∑ i ∈ S, P i X) * Φ X = ∑ i ∈ S, ∫ X, a i X ^ 2 ∂nu i := by
    simp only [Finset.sum_mul, ← k1]
    --> ⊢ ∫ (X : Conf N), ∑ i ∈ S, P i X * Φ X = ∑ x ∈ S, ∫ (X : Conf N), P x X * Φ X
    exact integral_finsetSum _ fun i _ => (LP i).integrable_mul LΦ
  have e2 : ∫ X, (∑ i ∈ S, P i X) ^ 2 = (∑ i ∈ S, ∫ X, a i X ^ 2 ∂nu i) * ∫ y, φ y ^ 2 := by
    simp only [sq (Finset.sum _ _), Finset.sum_mul, ← k2]
    --> ⊢ ∫ (X : Conf N), ∑ i ∈ S, P i X * ∑ i ∈ S, P i X = ∑ x ∈ S, ∫ (X : Conf N), P x X * P x X
    refine (integral_finsetSum _ fun i _ => (LP i).integrable_mul LS).trans (Finset.sum_congr rfl fun i hi => ?_)
    --> i : Fin N;  hi : i ∈ S
    --> ⊢ ∫ (a : Conf N), (P i * fun X => ∑ i ∈ S, P i X) a ∂volume = ∫ (X : Conf N), P i X * P i X
    simp only [Pi.mul_apply, Finset.mul_sum]
    --> ⊢ ∫ (a : Conf N), ∑ i_1 ∈ S, P i a * P i_1 a ∂volume = ∫ (X : Conf N), P i X * P i X
    exact (integral_finsetSum _ fun j _ => (LP i).integrable_mul (LP j)).trans (Finset.sum_eq_single_of_mem i hi (k3 i hi))
  have nn : ∀ i ∈ S, 0 ≤ ∫ X, a i X ^ 2 ∂nu i := fun i _ => by positivity
  simp only [← ha, fun i => oR_int_sq (memL2 (ma i) (fa i))]
  --> ⊢ ∑ x ∈ S, oR (∫ (x_1 : Conf N), a x x_1 ^ 2 ∂nu x) ≤ …
  rw [oR_int_sq LS, e1, e2, sq, ENNReal.ofReal_mul (Finset.sum_nonneg nn), ENNReal.ofReal_mul (Finset.sum_nonneg nn),
    ← oR_int_sq (memL2 hm h2), mul_assoc] at cs
  --> cs : oR (∑ i ∈ S, ∫ (X : Conf N), a i X ^ 2 ∂nu i) * oR (∑ i ∈ S, ∫ (X : Conf N), a i X ^ 2 ∂nu i) ≤ oR (∑ i ∈ S, ∫ (X : Conf N), a i X ^ 2 ∂nu i) * ((∫⁻ (x : Space), oR (φ x ^ 2) ∂volume) * ∫⁻ (x : Conf N), oR (Φ x ^ 2))
  rw [← ENNReal.ofReal_sum_of_nonneg nn]
  --> ⊢ oR (∑ i ∈ S, ∫ (X : Conf N), a i X ^ 2 ∂nu i) ≤ (∫⁻ (y : Space), oR (φ y ^ 2)) * ∫⁻ (X : Conf N), oR (Φ X ^ 2)
  by_cases h0 : oR (∑ i ∈ S, ∫ X, a i X ^ 2 ∂nu i) = 0
  --> h0 : oR (∑ i ∈ S, ∫ (X : Conf N), a i X ^ 2 ∂nu i) = 0
  · simp [h0]
  --> h0 : ¬oR (∑ i ∈ S, ∫ (X : Conf N), a i X ^ 2 ∂nu i) = 0
  exact (ENNReal.mul_le_mul_iff_right h0 (by finiteness)).1 cs

lemma spins_pos : 0 < spins := by decide

lemma pauli {Φ : Conf N → ℝ} (hΦ : Ferm Φ) {φ : Space → ℝ} (hm : Measurable φ) (hi : Integrable φ)
    (h2 : ∫⁻ y, oR (φ y ^ 2) ≠ ⊤) :
    ∑ i, ∫⁻ X, oR ((∫ y, φ y * Φ (update X i y)) ^ 2) ∂nu i ≤
      spins * (∫⁻ y, oR (φ y ^ 2)) * ∫⁻ X, oR (Φ X ^ 2) := by
  rw [← Finset.sum_fiberwise_of_maps_to (t := Finset.range spins) (g := fun i : Fin N => i.val % spins)
    (fun i _ => Finset.mem_range.2 (Nat.mod_lt _ spins_pos))]
  --> ⊢ ∑ j ∈ Finset.range spins, ∑ i with ↑i % spins = j, … ≤ …
  refine (Finset.sum_le_sum fun s _ => pauli_class hΦ hm hi h2 _ fun i hi j hj =>
    (Finset.mem_filter.1 hi).2.trans (Finset.mem_filter.1 hj).2.symm).trans ?_
  --> ⊢ ∑ i ∈ Finset.range spins, (∫⁻ (y : Space), oR (φ y ^ 2)) * ∫⁻ (X : Conf N), oR (Φ X ^ 2) ≤ …
  rw [Finset.sum_const, Finset.card_range, nsmul_eq_mul, mul_assoc]

lemma Ferm.mul {Φ θ : Conf N → ℝ} (hΦ : Ferm Φ) (hm : Measurable θ) {B : ℝ} (hB : ∀ X, |θ X| ≤ B)
    (hs : ∀ (σ : Equiv.Perm (Fin N)) X, θ (X ∘ σ) = θ X) : Ferm fun X => θ X * Φ X := by
  obtain ⟨C, hC⟩ := hΦ.bdd
  --> C : ℝ;  hC : ∀ (X : Conf N), |Φ X| ≤ C
  refine ⟨hm.mul hΦ.meas, ⟨B * C, fun X => ?_⟩, ?_, fun i j h1 h2 X => by rw [hs, hΦ.anti i j h1 h2]; /-> i j : Fin N;  h1 : i ≠ j;  h2 : ↑i % spins = ↑j % spins;  X : Fin N → Space  ⊢ θ X * -Φ X = -(θ X * Φ X) -/ ring⟩
  --> X : Conf N  ⊢ |θ X * Φ X| ≤ B * C
  · rw [abs_mul]; /-> ⊢ |θ X| * |Φ X| ≤ B * C -/ exact mul_le_mul (hB X) (hC X) (abs_nonneg _) ((abs_nonneg _).trans (hB X))
  --> ⊢ ∫⁻ (X : Conf N), oR ((θ X * Φ X) ^ 2) ≠ ∞
  · refine ne_top_of_le_ne_top (ENNReal.mul_ne_top (ENNReal.ofReal_ne_top (r := B ^ 2)) hΦ.fin) ?_
    --> ⊢ ∫⁻ (X : Conf N), oR ((θ X * Φ X) ^ 2) ≤ oR (B ^ 2) * ∫⁻ (X : Conf N), oR (Φ X ^ 2)
    rw [← lintegral_const_mul' _ _ (by finiteness)]
    --> ⊢ ∫⁻ (X : Conf N), oR ((θ X * Φ X) ^ 2) ≤ ∫⁻ (a : Conf N), oR (B ^ 2) * oR (Φ a ^ 2)
    refine lintegral_mono fun X => ?_
    --> X : Conf N  ⊢ oR ((θ X * Φ X) ^ 2) ≤ oR (B ^ 2) * oR (Φ X ^ 2)
    rw [← ENNReal.ofReal_mul (by positivity), mul_pow, ← sq_abs (θ X)]; gcongr; /-> ⊢ |θ X| ≤ B -/ exact hB X

lemma state_ferm {ψ : Conf N → ℝ} (h : IsState N ψ) : Ferm ψ :=
  ⟨h.1.continuous.measurable, h.1.continuous.bounded_above_of_compact_support h.2.1,
    (Integrable.of_integral_ne_zero (by rw [h.2.2.2]; simp)).lintegral_lt_top.ne, h.2.2.1⟩

/-- The kinetic energy of one particle. -/
def T1 (u : Space → ℝ) : ℝ≥0∞ := ∫⁻ h, ker h * ∫⁻ x, oR ((u x - u (x + h)) ^ 2)

/-- The kinetic energy of particle `i`. -/
def Ti (ψ : Conf N → ℝ) (i : Fin N) : ℝ≥0∞ := ∫⁻ h, ker h * ∫⁻ X, oR ((ψ X - ψ (update X i (X i + h))) ^ 2)

def TT (ψ : Conf N → ℝ) : ℝ≥0∞ := ∑ i, Ti ψ i

lemma ker_ne (h : Space) : ker h ≠ ⊤ := ENNReal.ofReal_ne_top

lemma Ti_eq {ψ : Conf N → ℝ} (hψ : Measurable ψ) (i : Fin N) :
    Ti ψ i = ∫⁻ X, T1 (fun y => ψ (update X i y)) ∂nu i := by
  unfold Ti T1
  --> ⊢ ∫⁻ (h : Space), ker h * ∫⁻ (X : Conf N), oR ((ψ X - ψ (update X i (X i + h))) ^ 2) = ∫⁻ (X : Conf N), ∫⁻ (h : Space), ker h * ∫⁻ (x : Space), oR (((fun y => ψ (update X i y)) x - (fun y => ψ (update X i y)) (x + h)) ^ 2) ∂nu i
  rw [lintegral_lintegral_swap (by unfold uncurry; /-> ⊢ AEMeasurable (fun a => (fun X h => …) a.1 a.2) ((nu i).prod volume) -/ exact Measurable.aemeasurable (by fun_prop))]
  --> ⊢ … = ∫⁻ (y : Space), ∫⁻ (x : Conf N), ker y * ∫⁻ (x_1 : Space), oR (((fun y => ψ (update x i y)) x_1 - (fun y => ψ (update x i y)) (x_1 + y)) ^ 2) ∂nu i
  refine lintegral_congr fun h => ?_
  --> h : Space
  --> ⊢ … = ∫⁻ (x : Conf N), ker h * ∫⁻ (x_1 : Space), oR (((fun y => ψ (update x i y)) x_1 - (fun y => ψ (update x i y)) (x_1 + h)) ^ 2) ∂nu i
  rw [lintegral_const_mul' _ _ (ker_ne h), lint_update i (by fun_prop)]
  --> ⊢ ker h * ∫⁻ (X : Conf N), ∫⁻ (y : Space), oR ((ψ (update X i y) - ψ (update (update X i y) i (update X i y i + h))) ^ 2) ∂nu i = ker h * ∫⁻ (a : Conf N), ∫⁻ (x : Space), oR (((fun y => ψ (update a i y)) x - (fun y => ψ (update a i y)) (x + h)) ^ 2) ∂nu i
  simp

lemma shift_fin {E : Type*} [NormedAddCommGroup E] [NormedSpace ℝ E] [MeasurableSpace E] [BorelSpace E]
    (μ : Measure E) [μ.IsAddRightInvariant] [IsFiniteMeasureOnCompacts μ] {f : E → ℝ}
    (hf : ContDiff ℝ (⊤ : ℕ∞) f) (hc : HasCompactSupport f) (v : Space → E) (hv : ∀ h, ‖v h‖ = ‖h‖) :
    ∫⁻ h, ker h * ∫⁻ x, oR ((f x - f (x + v h)) ^ 2) ∂μ < ⊤ := by
  obtain ⟨L, hL⟩ := hf.lipschitzWith_of_hasCompactSupport hc (by simp)
  --> L : NNReal;  hL : LipschitzWith L f
  obtain ⟨C, hC⟩ := hf.continuous.bounded_above_of_compact_support hc
  --> C : ℝ;  hC : ∀ (x : E), ‖f x‖ ≤ C
  let I : E → ℝ≥0∞ := (tsupport f).indicator fun _ => oR (L ^ 2 + (C + C) ^ 2)
  have mK := (isClosed_tsupport f).measurableSet
  --> mK : MeasurableSet (tsupport f)
  have fI : ∫⁻ x, I x ∂μ ≠ ⊤ := by
    rw [lintegral_indicator_const mK]; /-> ⊢ oR (↑L ^ 2 + (C + C) ^ 2) * μ (tsupport f) ≠ ∞ -/ exact ENNReal.mul_ne_top (by finiteness) hc.isCompact.measure_ne_top
  refine lt_of_le_of_lt ?_ (ENNReal.mul_lt_top ker_fin (ENNReal.add_ne_top.2 ⟨fI, fI⟩).lt_top)
  --> ⊢ … ≤ (∫⁻ (h : Space), ker h * oR (‖h‖ ^ 2 / (1 + ‖h‖ ^ 2))) * (∫⁻ (x : E), I x ∂μ + ∫⁻ (x : E), I x ∂μ)
  rw [← lintegral_mul_const' _ _ (by finiteness)]
  --> ⊢ … ≤ ∫⁻ (a : Space), ker a * oR (‖a‖ ^ 2 / (1 + ‖a‖ ^ 2)) * …
  refine lintegral_mono fun h => ?_
  --> h : Space  ⊢ … ≤ ker h * oR (‖h‖ ^ 2 / (1 + ‖h‖ ^ 2)) * …
  rw [mul_assoc]; gcongr
  --> ⊢ … ≤ oR (‖h‖ ^ 2 / (1 + ‖h‖ ^ 2)) * …
  nth_rw 2 [← lintegral_add_right_eq_self I (v h)]
  --> ⊢ … ≤ oR (‖h‖ ^ 2 / (1 + ‖h‖ ^ 2)) * (∫⁻ (x : E), I x ∂μ + ∫⁻ (x : E), I (x + v h) ∂μ)
  rw [← lintegral_add_left (measurable_const.indicator mK), ← lintegral_const_mul' _ _ (by finiteness)]
  --> ⊢ … ≤ ∫⁻ (a : E), oR (‖h‖ ^ 2 / (1 + ‖h‖ ^ 2)) * ((tsupport f).indicator (fun x => oR (↑L ^ 2 + (C + C) ^ 2)) a + I (a + v h)) ∂μ
  refine lintegral_mono fun x => ?_
  --> x : E
  --> ⊢ oR ((f x - f (x + v h)) ^ 2) ≤ oR (‖h‖ ^ 2 / (1 + ‖h‖ ^ 2)) * ((tsupport f).indicator … x + I (x + v h))
  have b : oR ((f x - f (x + v h)) ^ 2) ≤ oR (‖h‖ ^ 2 / (1 + ‖h‖ ^ 2)) * oR (L ^ 2 + (C + C) ^ 2) := by
    have h1 : |f x - f (x + v h)| ≤ L * ‖h‖ := by simpa [hv, Real.dist_eq] using hL.dist_le_mul x (x + v h)
    have h2 : |f x - f (x + v h)| ≤ C + C := (abs_sub _ _).trans (add_le_add (hC _) (hC _))
    replace h1 := pow_le_pow_left₀ (abs_nonneg _) h1 2
    --> h1 : |f x - f (x + v h)| ^ 2 ≤ (↑L * ‖h‖) ^ 2
    replace h2 := pow_le_pow_left₀ (abs_nonneg _) h2 2
    --> h2 : |f x - f (x + v h)| ^ 2 ≤ (C + C) ^ 2
    rw [sq_abs] at h1 h2
    --> h1 : (f x - f (x + v h)) ^ 2 ≤ (↑L * ‖h‖) ^ 2;  h2 : (f x - f (x + v h)) ^ 2 ≤ (C + C) ^ 2
    rw [← ENNReal.ofReal_mul (by positivity), div_mul_eq_mul_div]
    --> ⊢ oR ((f x - f (x + v h)) ^ 2) ≤ oR (‖h‖ ^ 2 * (↑L ^ 2 + (C + C) ^ 2) / (1 + ‖h‖ ^ 2))
    exact ENNReal.ofReal_le_ofReal ((le_div_iff₀ (by positivity)).2 (by nlinarith [sq_nonneg ‖h‖]))
  by_cases h1 : x ∈ tsupport f
  --> h1 : x ∈ tsupport f
  · refine b.trans ?_; gcongr; /-> ⊢ oR (↑L ^ 2 + (C + C) ^ 2) ≤ (tsupport f).indicator (fun x => oR (↑L ^ 2 + (C + C) ^ 2)) x + I (x + v h) -/ simp [I, h1]
  --> h1 : x ∉ tsupport f
  by_cases h2 : x + v h ∈ tsupport f
  --> h2 : x + v h ∈ tsupport f
  · refine b.trans ?_; gcongr; simp [I, h2]
  --> h2 : x + v h ∉ tsupport f
  simp [image_eq_zero_of_notMem_tsupport h1, image_eq_zero_of_notMem_tsupport h2]

lemma Ti_fin {ψ : Conf N → ℝ} (hf : ContDiff ℝ (⊤ : ℕ∞) ψ) (hc : HasCompactSupport ψ) (i : Fin N) : Ti ψ i < ⊤ := by
  have e : ∀ (X : Conf N) h, update X i (X i + h) = X + Pi.single i h := fun X h => by
    --> X : Conf N;  h : Space  ⊢ update X i (X i + h) = X + Pi.single i h
    ext1 j; /-> j : Fin N  ⊢ update X i (X i + h) j = (X + Pi.single i h) j -/ by_cases hj : j = i <;> simp [hj]
  simp only [Ti, e]
  --> ⊢ ∫⁻ (h : Space), ker h * ∫⁻ (X : Conf N), oR ((ψ X - ψ (X + Pi.single i h)) ^ 2) < ∞
  exact shift_fin volume hf hc _ fun h => Pi.norm_single _

lemma TT_fin {ψ : Conf N → ℝ} (h : IsState N ψ) : TT ψ ≠ ⊤ :=
  ENNReal.sum_ne_top.2 fun i _ => (Ti_fin h.1 h.2.1 i).ne

lemma kinetic_eq {ψ : Conf N → ℝ} (h : IsState N ψ) : kinetic ψ = (TT ψ).toReal := by
  have mψ := h.1.continuous.measurable
  --> mψ : Measurable ψ
  rw [TT, ENNReal.toReal_sum fun i _ => (Ti_fin h.1 h.2.1 i).ne]
  --> ⊢ kinetic ψ = ∑ a, (Ti ψ a).toReal
  refine Finset.sum_congr rfl fun i _ => ?_
  --> i : Fin N;  x✝ : i ∈ Finset.univ
  --> ⊢ ∫ (x : Fin N → Space) (y : Space), (ψ x - ψ (update x i y)) ^ 2 / (2 * π ^ 2 * ‖x i - y‖ ^ 4) = (Ti ψ i).toReal
  have e : Ti ψ i = ∫⁻ X, ∫⁻ y, oR ((ψ X - ψ (update X i y)) ^ 2 / (2 * π ^ 2 * ‖X i - y‖ ^ 4)) := by
    simp only [Ti, ← lintegral_const_mul' _ _ (ker_ne _)]
    --> ⊢ ∫⁻ (h : Space) (a : Conf N), ker h * oR ((ψ a - ψ (update a i (a i + h))) ^ 2) = …
    rw [lintegral_lintegral_swap (by unfold uncurry; /-> ⊢ AEMeasurable (fun a => (fun h a => …) a.1 a.2) (volume.prod volume) -/ exact Measurable.aemeasurable (by fun_prop))]
    --> ⊢ ∫⁻ (y : Conf N) (x : Space), ker x * oR ((ψ y - ψ (update y i (y i + x))) ^ 2) = …
    refine lintegral_congr fun X => ?_
    --> X : Conf N  ⊢ ∫⁻ (x : Space), ker x * oR ((ψ X - ψ (update X i (X i + x))) ^ 2) = ∫⁻ (y : Space), …
    conv_rhs => rw [← lintegral_add_left_eq_self _ (X i)]
    --> ⊢ … = ∫⁻ (x : Space), oR ((ψ X - ψ (update X i (X i + x))) ^ 2 / (2 * π ^ 2 * ‖X i - (X i + x)‖ ^ 4)) ∂volume
    refine lintegral_congr fun y => ?_
    --> y : Space
    --> ⊢ ker y * oR ((ψ X - ψ (update X i (X i + y))) ^ 2) = oR ((ψ X - ψ (update X i (X i + y))) ^ 2 / (2 * π ^ 2 * ‖X i - (X i + y)‖ ^ 4))
    rw [ker, ← ENNReal.ofReal_mul (by positivity), sub_add_cancel_left, norm_neg, inv_mul_eq_div]
  have f := (Ti_fin h.1 h.2.1 i).ne
  --> f : Ti ψ i ≠ ∞
  rw [e] at f ⊢
  --> f : ∫⁻ (X : Conf N) (y : Space), oR ((ψ X - ψ (update X i y)) ^ 2 / (2 * π ^ 2 * ‖X i - y‖ ^ 4)) ≠ ∞
  --> ⊢ … = (∫⁻ (X : Conf N) (y : Space), oR ((ψ X - ψ (update X i y)) ^ 2 / (2 * π ^ 2 * ‖X i - y‖ ^ 4))).toReal
  rw [← integral_toReal (Measurable.aemeasurable (by fun_prop)) (ae_lt_top (by fun_prop) f)]
  --> ⊢ … = ∫ (a : Conf N), (∫⁻ (y : Space), oR ((ψ a - ψ (update a i y)) ^ 2 / (2 * π ^ 2 * ‖a i - y‖ ^ 4))).toReal
  congr 1; ext X
  --> X : Fin N → Space
  --> ⊢ ∫ (y : Space), (ψ X - ψ (update X i y)) ^ 2 / (2 * π ^ 2 * ‖X i - y‖ ^ 4) = (∫⁻ (y : Space), oR ((ψ X - ψ (update X i y)) ^ 2 / (2 * π ^ 2 * ‖X i - y‖ ^ 4))).toReal
  exact integral_eq_lintegral_of_nonneg_ae (.of_forall fun y => by positivity) (Measurable.aestronglyMeasurable (by fun_prop))

/-- Twice the sum over pairs of the inverse distance. -/
def WW (X : Conf N) : ℝ := ∑ i, ∑ j, (dist (X i) (X j))⁻¹

lemma WW_nonneg (X : Conf N) : 0 ≤ WW X := by unfold WW; /-> ⊢ 0 ≤ ∑ i, ∑ j, (dist (X i) (X j))⁻¹ -/ positivity
@[fun_prop] lemma WW_meas : Measurable (WW (N := N)) := by unfold WW; /-> ⊢ Measurable fun X => ∑ i, ∑ j, (dist (X i) (X j))⁻¹ -/ fun_prop

lemma gravity_eq (X : Conf N) : gravity X = -(1 / 2) * WW X := by
  have e : ∀ i j, (dist (X i) (X j))⁻¹ = (if j < i then 1 / ‖X i - X j‖ else 0) + if i < j then 1 / ‖X j - X i‖ else 0 := by
    intro i j
    --> i j : Fin N
    rcases lt_trichotomy i j with h | rfl | h
    --> h : i < j
    · simp [h, h.not_gt, dist_eq_norm']
    --> ⊢ (dist (X i) (X i))⁻¹ = (if i < i then 1 / ‖X i - X i‖ else 0) + if i < i then 1 / ‖X i - X i‖ else 0
    · simp
    --> h : j < i
    · simp [h, h.not_gt, dist_eq_norm]
  simp only [WW, e, Finset.sum_add_distrib]
  --> ⊢ gravity X = -(1 / 2) * ((∑ x, ∑ x_1, if x_1 < x then 1 / ‖X x - X x_1‖ else 0) + ∑ x, ∑ x_1, if x < x_1 then 1 / ‖X x_1 - X x‖ else 0)
  rw [Finset.sum_comm (f := fun i j => if i < j then 1 / ‖X j - X i‖ else 0)]
  --> ⊢ gravity X = -(1 / 2) * (… + ∑ y, ∑ x, if x < y then 1 / ‖X y - X x‖ else 0)
  simp only [← Finset.sum_filter, Finset.filter_gt_eq_Iio, gravity]; /-> ⊢ -∑ i, ∑ j < i, 1 / ‖X i - X j‖ = -(1 / 2) * (∑ i, ∑ j < i, 1 / ‖X i - X j‖ + ∑ i, ∑ j < i, 1 / ‖X i - X j‖) -/ ring

def GG (ψ : Conf N → ℝ) : ℝ≥0∞ := ∫⁻ X, oR (WW X) * oR (ψ X ^ 2)

lemma grav_int {ψ : Conf N → ℝ} (h : Measurable ψ) : ∫ X, gravity X * ψ X ^ 2 = -(1 / 2) * (GG ψ).toReal := by
  simp only [gravity_eq, mul_assoc, integral_const_mul, GG, ← ENNReal.ofReal_mul (WW_nonneg _)]
  --> ⊢ -(1 / 2) * ∫ (a : Fin N → Space), WW a * ψ a ^ 2 = -(1 / 2) * (∫⁻ (X : Conf N), oR (WW X * ψ X ^ 2)).toReal
  rw [integral_eq_lintegral_of_nonneg_ae (.of_forall fun X => mul_nonneg (WW_nonneg X) (sq_nonneg _))
    (Measurable.aestronglyMeasurable (by fun_prop))]

lemma GG_fin {ψ : Conf N → ℝ} (h : IsState N ψ) : GG ψ ≠ ⊤ := by
  have mψ := h.1.continuous.measurable
  --> mψ : Measurable ψ
  obtain ⟨C, hC⟩ := (state_ferm h).bdd
  --> C : ℝ;  hC : ∀ (X : Conf N), |ψ X| ≤ C
  obtain ⟨R, hR, hs⟩ := h.2.1.exists_pos_le_norm
  --> R : ℝ;  hR : 0 < R;  hs : ∀ (x : Fin N → Space), R ≤ ‖x‖ → ψ x = 0
  have hs' : ∀ X, ψ X ≠ 0 → ∀ k, ‖X k‖ < R := fun X hX k =>
    (norm_le_pi_norm X k).trans_lt (not_le.1 (mt (hs X) hX))
  have e : ∀ X : Conf N, oR (WW X) = ∑ p : Fin N × Fin N, oR (dist (X p.1) (X p.2))⁻¹ := fun X => by
    --> X : Conf N  ⊢ oR (WW X) = ∑ p, oR (dist (X p.1) (X p.2))⁻¹
    rw [← ENNReal.ofReal_sum_of_nonneg fun _ _ => by positivity, Fintype.sum_prod_type, WW]
  simp only [GG, e, Finset.sum_mul]
  --> ⊢ ∫⁻ (X : Conf N), ∑ i, oR (dist (X i.1) (X i.2))⁻¹ * oR (ψ X ^ 2) ≠ ∞
  rw [lintegral_finsetSum _ fun _ _ => by fun_prop]
  --> ⊢ ∑ b, ∫⁻ (a : Conf N), oR (dist (a b.1) (a b.2))⁻¹ * oR (ψ a ^ 2) ≠ ∞
  refine ENNReal.sum_ne_top.2 fun ⟨i, j⟩ _ => ?_
  --> x✝¹ : Fin N × Fin N;  i j : Fin N;  x✝ : (i, j) ∈ Finset.univ
  --> ⊢ ∫⁻ (a : Conf N), oR (dist (a (i, j).1) (a (i, j).2))⁻¹ * oR (ψ a ^ 2) ≠ ∞
  rcases eq_or_ne j i with rfl | hji
  --> x✝ : (j, j) ∈ Finset.univ
  --> ⊢ ∫⁻ (a : Conf N), oR (dist (a (j, j).1) (a (j, j).2))⁻¹ * oR (ψ a ^ 2) ≠ ∞
  · simp
  --> hji : j ≠ i
  let S : Set (Conf N) := univ.pi fun k => if k = i then univ else ball 0 R
  have mS : MeasurableSet S := .univ_pi fun k => by split_ifs; /-> k : Fin N;  h✝ : k = i  ⊢ MeasurableSet univ -/ exacts [.univ, measurableSet_ball]
  have fS : nu i S ≠ ⊤ := by
    rw [nu, Measure.pi_pi]
    --> ⊢ ∏ i_1, (if i_1 = i then Measure.dirac 0 else volume) (if i_1 = i then univ else ball 0 R) ≠ ∞
    exact ENNReal.prod_ne_top fun k _ => by split_ifs; /-> k : Fin N;  x✝ : k ∈ Finset.univ;  h✝ : k = i  ⊢ (Measure.dirac 0) univ ≠ ∞ -/ exacts [by simp, measure_ball_lt_top.ne]
  refine ne_top_of_le_ne_top (b := oR (2 * π * (R + R) ^ 2) * oR (C ^ 2) * nu i S) (by finiteness) ?_
  --> ⊢ … ≤ oR (2 * π * (R + R) ^ 2) * oR (C ^ 2) * (nu i) S
  rw [lint_update i (by fun_prop), ← lintegral_indicator_const mS]
  --> ⊢ ∫⁻ (X : Conf N), ∫⁻ (y : Space), oR (dist (update X i y (i, j).1) (update X i y (i, j).2))⁻¹ * oR (ψ (update X i y) ^ 2) ∂nu i ≤ ∫⁻ (a : Conf N), S.indicator (fun x => …) a ∂nu i
  refine lintegral_mono fun X => ?_
  --> X : Conf N  ⊢ … ≤ S.indicator … X
  by_cases hX : X ∈ S
  --> hX : X ∈ S
  · rw [indicator_of_mem hX, ← coul_ball (X j) (by positivity), ← lintegral_mul_const' _ _ (by finiteness)]
    --> ⊢ … ≤ ∫⁻ (a : Space), (if ‖a - X j‖ < R + R then oR ‖a - X j‖⁻¹ else 0) * oR (C ^ 2)
    refine lintegral_mono fun y => ?_
    --> y : Space  ⊢ … ≤ (if ‖y - X j‖ < R + R then oR ‖y - X j‖⁻¹ else 0) * oR (C ^ 2)
    by_cases h0 : ψ (update X i y) = 0
    --> h0 : ψ (update X i y) = 0
    · simp [h0]
    --> h0 : ¬ψ (update X i y) = 0
    have := (norm_sub_le _ _).trans_lt (add_lt_add (hs' _ h0 i) (hs' _ h0 j))
    --> this : ‖update X i y i - update X i y j‖ < R + R
    simp only [update_self, update_of_ne hji, dist_eq_norm] at this ⊢
    --> this : ‖y - X j‖ < R + R
    --> ⊢ oR ‖y - X j‖⁻¹ * oR (ψ (update X i y) ^ 2) ≤ (if ‖y - X j‖ < R + R then oR ‖y - X j‖⁻¹ else 0) * oR (C ^ 2)
    rw [if_pos this, ← sq_abs (ψ _)]; gcongr; /-> ⊢ |ψ (update X i y)| ≤ C -/ exact hC _
  --> hX : X ∉ S
  · have : ∀ y, ψ (update X i y) = 0 := fun y => by
      --> y : Space  ⊢ ψ (update X i y) = 0
      by_contra h0
      --> h0 : ¬ψ (update X i y) = 0  ⊢ False
      refine hX fun k _ => ?_
      --> k : Fin N;  x✝ : k ∈ univ  ⊢ X k ∈ (fun k => if k = i then univ else ball 0 R) k
      have := hs' _ h0 k
      --> this : ‖update X i y k‖ < R
      by_cases hk : k = i <;> simp_all
    simp [this]

end Star3
end

noncomputable section
open MeasureTheory Set Function Filter Metric Real
open scoped ENNReal Topology RealInnerProductSpace
namespace Star3

/-! ## The kinetic energy controls the distances to nearest neighbours -/

variable {N : ℕ}

/-- The inverse distance to the nearest neighbour. -/
def ww (X : Conf N) (i : Fin N) : ℝ := ⨆ j, (dist (X i) (X j))⁻¹
def RR (X : Conf N) : ℝ := ∑ i, ww X i
def cnt (X : Conf N) (k : ℝ) : ℝ≥0∞ := ∑ i, if k < ww X i then 1 else 0
def FF (ψ : Conf N → ℝ) (k : ℝ) : ℝ≥0∞ := ∫⁻ X, cnt X k * oR (ψ X ^ 2)
def RE (ψ : Conf N → ℝ) : ℝ≥0∞ := ∫⁻ X, oR (RR X) * oR (ψ X ^ 2)

lemma le_ww (X : Conf N) (i j : Fin N) : (dist (X i) (X j))⁻¹ ≤ ww X i :=
  le_ciSup (f := fun j => (dist (X i) (X j))⁻¹) (Finite.bddAbove_range _) j
lemma ww_nonneg (X : Conf N) (i : Fin N) : 0 ≤ ww X i := by simpa using le_ww X i i
lemma ww_eq (X : Conf N) (i : Fin N) : ∃ j, (dist (X i) (X j))⁻¹ = ww X i :=
  have : Nonempty (Fin N) := ⟨i⟩
  exists_eq_ciSup_of_finite
@[fun_prop] lemma ww_meas (i : Fin N) : Measurable fun X => ww X i := Measurable.iSup fun j => by fun_prop
@[fun_prop] lemma RR_meas : Measurable (RR (N := N)) := by unfold RR; /-> ⊢ Measurable fun X => ∑ i, ww X i -/ fun_prop
lemma FF_meas {ψ : Conf N → ℝ} (h : Measurable ψ) : Measurable (FF ψ) := by unfold FF cnt; /-> ⊢ Measurable fun k => ∫⁻ (X : Conf N), (∑ i, if k < ww X i then 1 else 0) * oR (ψ X ^ 2) -/ fun_prop

lemma ww_sep {X : Conf N} (hX : Injective X) {i j : Fin N} (hij : i ≠ j) {s : ℝ} (h : ww X i ≤ s) :
    1 ≤ s * dist (X i) (X j) :=
  (inv_le_iff_one_le_mul₀ (dist_pos.2 (hX.ne hij))).1 ((le_ww X i j).trans h)

lemma RE_fin {ψ : Conf N → ℝ} (h : IsState N ψ) : RE ψ ≠ ⊤ := by
  refine ne_top_of_le_ne_top (GG_fin h) (lintegral_mono fun X => ?_)
  --> X : Conf N  ⊢ oR (RR X) * oR (ψ X ^ 2) ≤ oR (WW X) * oR (ψ X ^ 2)
  unfold RR WW; gcongr with i
  --> i : Fin N;  a✝ : i ∈ Finset.univ  ⊢ ww X i ≤ ∑ j, (dist (X i) (X j))⁻¹
  obtain ⟨j, hj⟩ := ww_eq X i
  --> j : Fin N;  hj : (dist (X i) (X j))⁻¹ = ww X i
  exact hj ▸ Finset.single_le_sum (f := fun j => (dist (X i) (X j))⁻¹) (fun _ _ => by positivity) (Finset.mem_univ j)

lemma lint_cut (a : ℝ) (f : ℝ → ℝ≥0∞) : ∫⁻ k in Ioi 0, (if k < a then f k else 0) = ∫⁻ k in Ioo 0 a, f k := by
  rw [← Iio_inter_Ioi, ← Measure.restrict_restrict measurableSet_Iio, ← lintegral_indicator measurableSet_Iio]
  --> ⊢ (∫⁻ (k : ℝ) in Ioi 0, if k < a then f k else 0) = ∫⁻ (a_1 : ℝ) in Ioi 0, (Iio a).indicator f a_1
  simp only [indicator_apply, mem_Iio]

lemma lint_swap {α β : Type*} [MeasurableSpace α] [MeasurableSpace β] {μ : Measure α} {ν : Measure β}
    [SFinite μ] [SFinite ν] {f : α → β → ℝ≥0∞} (hf : Measurable fun p : α × β => f p.1 p.2) :
    ∫⁻ x, ∫⁻ y, f x y ∂ν ∂μ = ∫⁻ y, ∫⁻ x, f x y ∂μ ∂ν := lintegral_lintegral_swap hf.aemeasurable

lemma FF_int {ψ : Conf N → ℝ} (h : Measurable ψ) {a : ℝ} (ha : 0 < a) :
    ∫⁻ k in Ioi 0, FF ψ (a * k) = oR a⁻¹ * RE ψ := by
  unfold FF cnt RE
  --> ⊢ ∫⁻ (k : ℝ) in Ioi 0, ∫⁻ (X : Conf N), (∑ i, if a * k < ww X i then 1 else 0) * oR (ψ X ^ 2) = oR a⁻¹ * ∫⁻ (X : Conf N), oR (RR X) * oR (ψ X ^ 2)
  rw [lint_swap (by fun_prop), ← lintegral_const_mul' _ _ (by finiteness)]
  --> ⊢ ∫⁻ (y : Conf N), ∫⁻ (x : ℝ) in Ioi 0, (∑ i, if a * x < ww y i then 1 else 0) * oR (ψ y ^ 2) = ∫⁻ (a_1 : Conf N), oR a⁻¹ * (oR (RR a_1) * oR (ψ a_1 ^ 2))
  refine lintegral_congr fun X => ?_
  --> X : Conf N
  --> ⊢ ∫⁻ (x : ℝ) in Ioi 0, (∑ i, if a * x < ww X i then 1 else 0) * oR (ψ X ^ 2) = oR a⁻¹ * (oR (RR X) * oR (ψ X ^ 2))
  rw [lintegral_mul_const' _ _ (by finiteness), ← mul_assoc, lintegral_finsetSum _ fun _ _ => by fun_prop,
    ← ENNReal.ofReal_mul (by positivity), RR, Finset.mul_sum,
    ENNReal.ofReal_sum_of_nonneg fun i _ => mul_nonneg (by positivity) (ww_nonneg X i)]
  --> ⊢ (∑ b, ∫⁻ (a_1 : ℝ) in Ioi 0, if a * a_1 < ww X b then 1 else 0) * oR (ψ X ^ 2) = (∑ i, oR (a⁻¹ * ww X i)) * oR (ψ X ^ 2)
  simp [← lt_inv_mul_iff₀ ha, lint_cut]

lemma sum_update (f : Space → ℝ) (X : Conf N) (i : Fin N) (y : Space) :
    ∑ j, f (update X i y j) = f y + ∑ j ∈ Finset.univ.erase i, f (X j) := by
  rw [← Finset.add_sum_erase _ _ (Finset.mem_univ i), update_self]
  --> ⊢ f y + ∑ x ∈ Finset.univ.erase i, f (update X i y x) = f y + ∑ j ∈ Finset.univ.erase i, f (X j)
  congr 1; /-> ⊢ ∑ x ∈ Finset.univ.erase i, f (update X i y x) = ∑ j ∈ Finset.univ.erase i, f (X j) -/ exact Finset.sum_congr rfl fun j hj => by simp [Finset.ne_of_mem_erase hj]

def locT (ψ : Conf N → ℝ) (d : ℝ) (i : Fin N) (X : Conf N) : ℝ≥0∞ :=
  ∫⁻ h : Space, if ‖h‖ < d then oR ((ψ X - ψ (update X i (X i + h))) ^ 2) else 0

def win (z : Space) (l : ℝ) (F : Fin N → Conf N → ℝ≥0∞) : ℝ≥0∞ :=
  ∑ i, ∫⁻ X, if dist (X i) z < l then F i X else 0

lemma win_meas (l : ℝ) {F : Fin N → Conf N → ℝ≥0∞} (hF : ∀ i, Measurable (F i)) : Measurable fun z => win z l F :=
  Finset.measurable_sum _ fun i _ => by have := hF i; /-> this : Measurable (F i)  ⊢ Measurable fun z => ∫⁻ (X : Conf N), if dist (X i) z < l then F i X else 0 -/ fun_prop

lemma win_int {l : ℝ} (hl : 0 ≤ l) {F : Fin N → Conf N → ℝ≥0∞} (hF : ∀ i, Measurable (F i)) :
    ∫⁻ z, win z l F = oR (V3 * l ^ 3) * ∑ i, ∫⁻ X, F i X := by
  unfold win
  --> ⊢ (∫⁻ (z : Space), ∑ i, ∫⁻ (X : Conf N), if dist (X i) z < l then F i X else 0) = …
  rw [lintegral_finsetSum _ fun i _ => by have := hF i; fun_prop, Finset.mul_sum]
  --> ⊢ (∑ b, ∫⁻ (a : Space) (X : Conf N), if dist (X b) a < l then F b X else 0) = ∑ i, oR (V3 * l ^ 3) * ∫⁻ (X : Conf N), F i X
  refine Finset.sum_congr rfl fun i _ => ?_
  --> i : Fin N;  x✝ : i ∈ Finset.univ
  --> ⊢ (∫⁻ (a : Space) (X : Conf N), if dist (X i) a < l then F i X else 0) = …
  have := hF i
  --> this : Measurable (F i)
  rw [lint_swap (by fun_prop), ← lintegral_const_mul _ this]
  --> ⊢ (∫⁻ (y : Conf N) (x : Space), if dist (y i) x < l then F i y else 0) = ∫⁻ (a : Conf N), oR (V3 * l ^ 3) * F i a ∂volume
  refine lintegral_congr fun X => ?_
  --> X : Conf N  ⊢ (∫⁻ (x : Space), if dist (X i) x < l then F i X else 0) = oR (V3 * l ^ 3) * F i X
  simp only [dist_comm (X i)]; /-> ⊢ (∫⁻ (x : Space), if dist x (X i) < l then F i X else 0) = oR (V3 * l ^ 3) * F i X -/ rw [lint_ball _ hl, mul_comm]

lemma window {ψ : Conf N → ℝ} (hψ : Ferm ψ) (z : Space) {l r : ℝ} (hr : 0 < r) (hl : r ≤ l / 2) :
    win z (l / 2) (fun i X => (if r⁻¹ < ww X i then 1 else 0) * oR (ψ X ^ 2)) ≤
      oR (2 / (V3 * l ^ 3)) * win z l (locT ψ (2 * l)) +
      oR (2 * spins * r ^ 3 / l ^ 3) * win z l (fun i X => (if (2 * l)⁻¹ < ww X i then 1 else 0) * oR (ψ X ^ 2)) := by
  have mψ := hψ.meas
  --> mψ : Measurable ψ
  have l0 : 0 < l := by linarith
  have V := V3_pos
  --> V : 0 < V3
  obtain ⟨v, hv⟩ : ∃ v, v = V3 * l ^ 3 := ⟨_, rfl⟩
  have v0 : 0 < v := by rw [hv]; /-> ⊢ 0 < V3 * l ^ 3 -/ positivity
  let b : Space → ℝ := fun y => if dist y z < l then 1 else 0
  have mb : Measurable b := by fun_prop
  have b0 : ∀ y, 0 ≤ b y := fun y => by positivity
  have b1 : ∀ y, b y ≤ 1 := fun y => by simp only [b]; /-> y : Space  ⊢ (if dist y z < l then 1 else 0) ≤ 1 -/ split_ifs <;> simp
  have bi : ∫ y, b y = v := by
    have : b = (ball z l).indicator 1 := by ext y; /-> y : Space  ⊢ b y = (ball z l).indicator 1 y -/ simp [b, indicator]
    rw [this, integral_indicator_one measurableSet_ball, Measure.real, vol_ball _ l0.le, ← hv, ENNReal.toReal_ofReal v0.le]
  have ib : Integrable b := .of_integral_ne_zero (bi ▸ v0.ne')
  have b2 : ∫⁻ y, oR ((b y / v) ^ 2) = oR v⁻¹ := by
    have : ∀ y, oR ((b y / v) ^ 2) = if dist y z < l then oR (v ^ 2)⁻¹ else 0 := fun y => by
      --> y : Space  ⊢ oR ((b y / v) ^ 2) = if dist y z < l then oR (v ^ 2)⁻¹ else 0
      simp only [b]; /-> ⊢ oR (((if dist y z < l then 1 else 0) / v) ^ 2) = if dist y z < l then oR (v ^ 2)⁻¹ else 0 -/ split_ifs <;> simp
    rw [lintegral_congr this, lint_ball _ l0.le, ← hv, ← ENNReal.ofReal_mul (by positivity)]; congr 1; /-> ⊢ (v ^ 2)⁻¹ * v = v⁻¹ -/ field_simp
  let a : Fin N → Conf N → ℝ := fun i X => ∫ y, b y / v * ψ (update X i y)
  have h1 : ∀ i X, dist (X i) z < l → oR ((ψ X - a i X) ^ 2) ≤ oR v⁻¹ * locT ψ (2 * l) i X := by
    intro i X hX
    --> i : Fin N;  X : Conf N;  hX : dist (X i) z < l
    obtain ⟨C, hC⟩ := hψ.bdd
    --> C : ℝ;  hC : ∀ (X : Conf N), |ψ X| ≤ C
    have : ψ X - a i X = ∫ y, b y / v * (b y * (ψ X - ψ (update X i y))) := by
      have : ∀ y t, b y / v * (b y * t) = b y / v * t := fun y t => by simp only [b]; /-> y : Space;  t : ℝ  ⊢ (if dist y z < l then 1 else 0) / v * ((if dist y z < l then 1 else 0) * t) = (if dist y z < l then 1 else 0) / v * t -/ split_ifs <;> simp
      simp only [this]; simp only [mul_sub]
      --> ⊢ ψ X - a i X = ∫ (y : Space), b y / v * ψ X - b y / v * ψ (update X i y)
      rw [integral_sub ((ib.div_const _).mul_const _) ((ib.div_const _).mul_bdd (c := C)
        (Measurable.aestronglyMeasurable (by fun_prop)) (.of_forall fun _ => hC _)), integral_mul_const, integral_div, bi,
        div_self v0.ne', one_mul]
    rw [this, ← b2]
    --> ⊢ oR ((∫ (y : Space), b y / v * (b y * (ψ X - ψ (update X i y)))) ^ 2) ≤ (∫⁻ (y : Space), oR ((b y / v) ^ 2)) * locT ψ (2 * l) i X
    refine (cauchy (by fun_prop) (by fun_prop)).trans (mul_le_mul_right ?_ _)
    --> ⊢ ∫⁻ (x : Space), oR ((b x * (ψ X - ψ (update X i x))) ^ 2) ≤ locT ψ (2 * l) i X
    rw [← lintegral_add_left_eq_self _ (X i)]
    --> ⊢ ∫⁻ (x : Space), oR ((b (X i + x) * (ψ X - ψ (update X i (X i + x)))) ^ 2) ∂volume ≤ locT ψ (2 * l) i X
    refine lintegral_mono fun h => ?_
    --> h : Space
    --> ⊢ oR ((b (X i + h) * (ψ X - ψ (update X i (X i + h)))) ^ 2) ≤ if ‖h‖ < 2 * l then oR ((ψ X - ψ (update X i (X i + h))) ^ 2) else 0
    by_cases hh : dist (X i + h) z < l
    --> hh : dist (X i + h) z < l
    · have := dist_triangle_right (X i + h) (X i) z
      --> this : dist (X i + h) (X i) ≤ dist (X i + h) z + dist (X i) z
      rw [dist_self_add_left] at this
      --> this : ‖h‖ ≤ dist (X i + h) z + dist (X i) z
      rw [if_pos (by linarith)]; /-> ⊢ oR ((b (X i + h) * (ψ X - ψ (update X i (X i + h)))) ^ 2) ≤ oR ((ψ X - ψ (update X i (X i + h))) ^ 2) -/ simp [b, hh]
    --> hh : ¬dist (X i + h) z < l
    · simp [b, hh]
  let Q : Fin N → Conf N → ℝ≥0∞ := fun i X =>
    ∑ j ∈ Finset.univ.erase i, if dist (X i) (X j) < r then oR (b (X j) * a i X ^ 2) else 0
  let θ : Conf N → ℝ := fun X => √(∑ j, b (X j) - 1)
  have hθ := hψ.mul (θ := θ) (by fun_prop) (B := √(∑ j : Fin N, 1 - 1))
    (fun X => by rw [abs_of_nonneg (sqrt_nonneg _)]; gcongr; /-> X : Conf N;  j : Fin N;  a✝ : j ∈ Finset.univ  ⊢ b (X j) ≤ 1 -/ exact b1 _)
    (fun σ X => by simp only [θ, comp_apply]; /-> σ : Equiv.Perm (Fin N);  X : Fin N → Space  ⊢ √(∑ x, b (X (σ x)) - 1) = √(∑ j, b (X j) - 1) -/ rw [Equiv.sum_comp σ fun j => b (X j)])
  --> hθ : Ferm fun X => θ X * ψ X
  have h2 : ∀ i, ∫⁻ X, Q i X = oR (V3 * r ^ 3) *
      ∫⁻ X, oR ((∫ y, b y / v * (θ (update X i y) * ψ (update X i y))) ^ 2) ∂nu i := fun i => by
    --> i : Fin N
    --> ⊢ ∫⁻ (X : Conf N), Q i X = oR (V3 * r ^ 3) * ∫⁻ (X : Conf N), oR ((∫ (y : Space), b y / v * (θ (update X i y) * ψ (update X i y))) ^ 2) ∂nu i
    rw [lint_update i (by fun_prop), ← lintegral_const_mul' _ _ (by finiteness)]
    --> ⊢ ∫⁻ (X : Conf N), ∫⁻ (y : Space), Q i (update X i y) ∂nu i = ∫⁻ (a : Conf N), oR (V3 * r ^ 3) * oR ((∫ (y : Space), b y / v * (θ (update a i y) * ψ (update a i y))) ^ 2) ∂nu i
    refine lintegral_congr fun X => ?_
    --> X : Conf N
    --> ⊢ ∫⁻ (y : Space), Q i (update X i y) = oR (V3 * r ^ 3) * oR ((∫ (y : Space), b y / v * (θ (update X i y) * ψ (update X i y))) ^ 2)
    have : ∀ y t, b y / v * (θ (update X i y) * t) = √(∑ j ∈ Finset.univ.erase i, b (X j)) * (b y / v * t) := fun y t => by
      --> y : Space;  t : ℝ
      --> ⊢ b y / v * (θ (update X i y) * t) = √(∑ j ∈ Finset.univ.erase i, b (X j)) * (b y / v * t)
      simp only [θ]; rw [sum_update]
      --> ⊢ b y / v * (√(b y + ∑ j ∈ Finset.univ.erase i, b (X j) - 1) * t) = …
      by_cases hy : dist y z < l
      --> hy : dist y z < l
      · rw [show b y = 1 from if_pos hy, add_sub_cancel_left]; /-> ⊢ 1 / v * (√(∑ j ∈ Finset.univ.erase i, b (X j)) * t) = √(∑ j ∈ Finset.univ.erase i, b (X j)) * (1 / v * t) -/ ring
      --> hy : ¬dist y z < l
      · rw [show b y = 0 from if_neg hy]; /-> ⊢ 0 / v * (√(0 + ∑ j ∈ Finset.univ.erase i, b (X j) - 1) * t) = … * (0 / v * t) -/ ring
    simp only [this]
    --> ⊢ ∫⁻ (y : Space), Q i (update X i y) = oR (V3 * r ^ 3) * oR ((∫ (y : Space), √(∑ j ∈ Finset.univ.erase i, b (X j)) * (b y / v * ψ (update X i y))) ^ 2)
    rw [integral_const_mul, mul_pow, sq_sqrt (by positivity), Finset.sum_mul,
      ENNReal.ofReal_sum_of_nonneg fun _ _ => by positivity, Finset.mul_sum, lintegral_finsetSum _ fun _ _ => by fun_prop]
    --> ⊢ (∑ b_1 ∈ Finset.univ.erase i, ∫⁻ (a_1 : Space), if dist (update X i a_1 i) (update X i a_1 b_1) < r then oR (b (update X i a_1 b_1) * a i (update X i a_1) ^ 2) else 0) = ∑ i_1 ∈ Finset.univ.erase i, oR (V3 * r ^ 3) * oR (b (X i_1) * (∫ (a : Space), b a / v * ψ (update X i a)) ^ 2)
    refine Finset.sum_congr rfl fun j hj => ?_
    --> j : Fin N;  hj : j ∈ Finset.univ.erase i
    --> ⊢ (∫⁻ (a_1 : Space), if dist (update X i a_1 i) (update X i a_1 j) < r then oR (b (update X i a_1 j) * a i (update X i a_1) ^ 2) else 0) = oR (V3 * r ^ 3) * oR (b (X j) * …)
    simp only [a, update_idem, update_self, update_of_ne (Finset.ne_of_mem_erase hj)]
    --> ⊢ (∫⁻ (a : Space), if dist a (X j) < r then oR (b (X j) * (∫ (y : Space), b y / v * ψ (update X i y)) ^ 2) else 0) = oR (V3 * r ^ 3) * oR (b (X j) * (∫ (y : Space), b y / v * ψ (update X i y)) ^ 2)
    rw [lint_ball _ hr.le, mul_comm]
  have h3 : ∫⁻ X, oR ((θ X * ψ X) ^ 2) ≤ win z l (fun i X => (if (2 * l)⁻¹ < ww X i then 1 else 0) * oR (ψ X ^ 2)) := by
    rw [win, ← lintegral_finsetSum _ fun _ _ => by fun_prop]
    --> ⊢ … ≤ ∫⁻ (a : Conf N), ∑ b, if dist (a b) z < l then (if (2 * l)⁻¹ < ww a b then 1 else 0) * oR (ψ a ^ 2) else 0
    refine lintegral_mono_ae (ae_inj.mono fun X hX => ?_)
    --> X : Conf N;  hX : Injective X
    --> ⊢ oR ((θ X * ψ X) ^ 2) ≤ ∑ b, if dist (X b) z < l then (if (2 * l)⁻¹ < ww X b then 1 else 0) * oR (ψ X ^ 2) else 0
    rcases le_or_gt (∑ j, b (X j) - 1) 0 with h | h
    --> h : ∑ j, b (X j) - 1 ≤ 0
    · simp only [θ]; rw [sqrt_eq_zero_of_nonpos h]; /-> ⊢ oR ((0 * ψ X) ^ 2) ≤ ∑ b, if dist (X b) z < l then (if (2 * l)⁻¹ < ww X b then 1 else 0) * oR (ψ X ^ 2) else 0 -/ simp
    --> h : 0 < ∑ j, b (X j) - 1
    have : θ X ^ 2 ≤ ∑ j, b (X j) := by simp only [θ]; rw [sq_sqrt h.le]; /-> ⊢ ∑ j, b (X j) - 1 ≤ ∑ j, b (X j) -/ linarith
    grw [mul_pow, this]
    --> ⊢ oR ((∑ j, b (X j)) * ψ X ^ 2) ≤ …
    rw [Finset.sum_mul, ENNReal.ofReal_sum_of_nonneg fun _ _ => by positivity]
    --> ⊢ ∑ i, oR (b (X i) * ψ X ^ 2) ≤ …
    refine Finset.sum_le_sum fun i _ => ?_
    --> i : Fin N;  x✝ : i ∈ Finset.univ
    --> ⊢ oR (b (X i) * ψ X ^ 2) ≤ if dist (X i) z < l then (if (2 * l)⁻¹ < ww X i then 1 else 0) * oR (ψ X ^ 2) else 0
    by_cases hi : dist (X i) z < l
    swap; /-> hi : ¬dist (X i) z < l -/ · simp [b, hi]
    --> hi : dist (X i) z < l
    obtain ⟨j, hji, hj⟩ : ∃ j, j ≠ i ∧ dist (X j) z < l := by
      by_contra hc
      --> hc : ¬∃ j, j ≠ i ∧ dist (X j) z < l  ⊢ False
      rw [Finset.sum_eq_single_of_mem i (Finset.mem_univ i) fun j _ hj => if_neg fun h => hc ⟨j, hj, h⟩] at h
      --> h : 0 < (if dist (X i) z < l then 1 else 0) - 1
      linarith [b1 (X i)]
    have : (2 * l)⁻¹ < ww X i := (inv_strictAnti₀ (dist_pos.2 (hX.ne hji.symm))
      (by linarith [dist_triangle_right (X i) (X j) z])).trans_le (le_ww X i j)
    rw [if_pos hi, if_pos this]; /-> ⊢ oR (b (X i) * ψ X ^ 2) ≤ 1 * oR (ψ X ^ 2) -/ simp [b, hi]
  have h4 : ∀ i (X : Conf N), (if dist (X i) z < l / 2 then (if r⁻¹ < ww X i then 1 else 0) * oR (ψ X ^ 2) else 0) ≤
      oR (2 / v) * (if dist (X i) z < l then locT ψ (2 * l) i X else 0) + oR 2 * Q i X := fun i X => by
    --> i : Fin N;  X : Conf N
    --> ⊢ (if dist (X i) z < l / 2 then … else 0) ≤ (oR (2 / v) * if dist (X i) z < l then locT ψ (2 * l) i X else 0) + oR 2 * Q i X
    by_cases hi : dist (X i) z < l / 2
    swap; /-> hi : ¬dist (X i) z < l / 2 -/ · simp [hi]
    --> hi : dist (X i) z < l / 2
    by_cases hw : r⁻¹ < ww X i
    swap; /-> hw : ¬r⁻¹ < ww X i -/ · simp [hw]
    --> hw : r⁻¹ < ww X i
    rw [if_pos hi, if_pos hw, if_pos (by linarith), one_mul]
    --> ⊢ oR (ψ X ^ 2) ≤ oR (2 / v) * locT ψ (2 * l) i X + oR 2 * Q i X
    obtain ⟨j, hj⟩ := ww_eq X i
    --> j : Fin N;  hj : (dist (X i) (X j))⁻¹ = ww X i
    rw [← hj] at hw
    --> hw : r⁻¹ < (dist (X i) (X j))⁻¹
    have d0 : 0 < dist (X i) (X j) := inv_pos.1 ((inv_pos.2 hr).trans hw)
    rw [inv_lt_inv₀ hr d0] at hw
    --> hw : dist (X i) (X j) < r
    have q : oR (a i X ^ 2) ≤ Q i X := by
      refine le_trans ?_ (Finset.single_le_sum (fun _ _ => zero_le) (Finset.mem_erase.2
        ⟨(by rintro rfl; simp at d0 : j ≠ i), Finset.mem_univ j⟩))
      --> ⊢ oR (a i X ^ 2) ≤ if dist (X i) (X j) < r then oR (b (X j) * a i X ^ 2) else 0
      rw [if_pos hw, show b (X j) = 1 from if_pos (by linarith [dist_triangle_left (X j) z (X i)]), one_mul]
    rw [div_eq_mul_inv, ENNReal.ofReal_mul two_pos.le, mul_assoc]
    --> ⊢ oR (ψ X ^ 2) ≤ oR 2 * (oR v⁻¹ * locT ψ (2 * l) i X) + oR 2 * Q i X
    grw [← q, ← h1 i X (by linarith)]
    --> ⊢ oR (ψ X ^ 2) ≤ oR 2 * oR ((ψ X - a i X) ^ 2) + oR 2 * oR (a i X ^ 2)
    rw [← mul_add, ← ENNReal.ofReal_add (sq_nonneg _) (sq_nonneg _), ← ENNReal.ofReal_mul two_pos.le]
    --> ⊢ oR (ψ X ^ 2) ≤ oR (2 * ((ψ X - a i X) ^ 2 + a i X ^ 2))
    exact ENNReal.ofReal_le_ofReal (by nlinarith [sq_nonneg (ψ X - 2 * a i X)])
  refine (Finset.sum_le_sum fun i _ => (lintegral_mono (h4 i)).trans_eq (lintegral_add_right _ (by fun_prop))).trans ?_
  --> ⊢ ∑ i, (∫⁻ (a : Conf N), oR (2 / v) * if dist (a i) z < l then locT ψ (2 * l) i a else 0 ∂volume + ∫⁻ (a : Conf N), oR 2 * Q i a ∂volume) ≤ …
  simp only [lintegral_const_mul' _ _ ENNReal.ofReal_ne_top, Finset.sum_add_distrib, h2, ← Finset.mul_sum]
  --> ⊢ oR (2 / v) * ∑ i, ∫⁻ (a : Conf N), … ∂volume + oR 2 * (oR (V3 * r ^ 3) * ∑ i, ∫⁻ (X : Conf N), oR ((∫ (y : Space), b y / v * (θ (update X i y) * ψ (update X i y))) ^ 2) ∂nu i) ≤ …
  refine add_le_add (hv ▸ le_rfl) ?_
  --> ⊢ oR 2 * (oR (V3 * r ^ 3) * ∑ i, ∫⁻ (X : Conf N), oR ((∫ (y : Space), b y / v * (θ (update X i y) * ψ (update X i y))) ^ 2) ∂nu i) ≤ oR (2 * ↑spins * r ^ 3 / l ^ 3) * win z l fun i X => (if (2 * l)⁻¹ < ww X i then 1 else 0) * oR (ψ X ^ 2)
  grw [pauli hθ (mb.div_const v) (ib.div_const v) (by rw [b2]; finiteness), h3, b2]
  --> ⊢ oR 2 * (oR (V3 * r ^ 3) * (↑spins * oR v⁻¹ * …)) ≤ oR (2 * ↑spins * r ^ 3 / l ^ 3) * win z l fun i X => (if (2 * l)⁻¹ < ww X i then 1 else 0) * oR (ψ X ^ 2)
  simp only [← mul_assoc]
  --> ⊢ (oR 2 * oR (V3 * r ^ 3) * ↑spins * oR v⁻¹ * …) ≤ …
  rw [← ENNReal.ofReal_natCast, ← ENNReal.ofReal_mul (by positivity), ← ENNReal.ofReal_mul (by positivity),
    ← ENNReal.ofReal_mul (by positivity), hv]
  --> ⊢ (oR (2 * (V3 * r ^ 3) * ↑spins * (V3 * l ^ 3)⁻¹) * …) ≤ …
  apply le_of_eq; congr 2; /-> ⊢ 2 * (V3 * r ^ 3) * ↑spins * (V3 * l ^ 3)⁻¹ = 2 * ↑spins * r ^ 3 / l ^ 3 -/ field_simp

lemma rough_step {ψ : Conf N → ℝ} (hψ : Ferm ψ) {L k : ℝ} (hL : 4 ≤ L) (hk : 0 < k) :
    FF ψ (L * k) ≤ oR (128 / V3) * (∑ i, ∫⁻ X, oR (k ^ 3) * locT ψ k⁻¹ i X) + oR (128 * spins / L ^ 3) * FF ψ k := by
  have mψ := hψ.meas
  --> mψ : Measurable ψ
  have V := V3_pos
  --> V : 0 < V3
  have L0 : 0 < L := by linarith
  have h := lintegral_mono (μ := volume) fun z => window hψ z (l := k⁻¹ / 2) (r := (L * k)⁻¹) (by positivity)
    (by field_simp; /-> z : Space  ⊢ 2 ^ 2 ≤ L -/ linarith)
  --> h : (∫⁻ (a : Space), win a (k⁻¹ / 2 / 2) fun i X => (if (L * k)⁻¹⁻¹ < ww X i then 1 else 0) * oR (ψ X ^ 2)) ≤ ∫⁻ (a : Space), oR (2 / (V3 * (k⁻¹ / 2) ^ 3)) * win a (k⁻¹ / 2) (locT ψ (2 * (k⁻¹ / 2))) + oR (2 * ↑spins * (L * k)⁻¹ ^ 3 / (k⁻¹ / 2) ^ 3) * win a (k⁻¹ / 2) fun i X => (if (2 * (k⁻¹ / 2))⁻¹ < ww X i then 1 else 0) * oR (ψ X ^ 2)
  have e : ∀ k, ∑ i, ∫⁻ X, (if k < ww X i then 1 else 0) * oR (ψ X ^ 2) = FF ψ k := fun k => by
    --> hk : 0 < k✝
    --> h : (∫⁻ (a : Space), win a (k✝⁻¹ / 2 / 2) fun i X => (if (L * k✝)⁻¹⁻¹ < ww X i then 1 else 0) * oR (ψ X ^ 2)) ≤ ∫⁻ (a : Space), oR (2 / (V3 * (k✝⁻¹ / 2) ^ 3)) * win a (k✝⁻¹ / 2) (locT ψ (2 * (k✝⁻¹ / 2))) + oR (2 * ↑spins * (L * k✝)⁻¹ ^ 3 / (k✝⁻¹ / 2) ^ 3) * win a (k✝⁻¹ / 2) fun i X => (if (2 * (k✝⁻¹ / 2))⁻¹ < ww X i then 1 else 0) * oR (ψ X ^ 2)
    --> ⊢ ∑ i, ∫⁻ (X : Conf N), (if k < ww X i then 1 else 0) * oR (ψ X ^ 2) = FF ψ k
    rw [← lintegral_finsetSum _ fun _ _ => by fun_prop]; /-> ⊢ ∫⁻ (a : Conf N), ∑ b, (if k < ww a b then 1 else 0) * oR (ψ a ^ 2) = FF ψ k -/ simp only [FF, cnt, Finset.sum_mul]
  rw [lintegral_add_right _ ((win_meas _ fun _ => by fun_prop).const_mul _)] at h
  --> h : … ≤ ∫⁻ (a : Space), … ∂volume + ∫⁻ (a : Space), … ∂volume
  simp only [lintegral_const_mul' _ _ ENNReal.ofReal_ne_top, ← Finset.mul_sum] at h ⊢
  --> h : … ≤ oR (2 / (V3 * (k⁻¹ / 2) ^ 3)) * ∫⁻ (a : Space), … ∂volume + … * ∫⁻ (a : Space), … ∂volume
  --> ⊢ FF ψ (L * k) ≤ oR (128 / V3) * (oR (k ^ 3) * ∑ i, ∫⁻ (a : Conf N), locT ψ k⁻¹ i a) + oR (128 * ↑spins / L ^ 3) * FF ψ k
  rw [win_int (by positivity) fun _ => by fun_prop, win_int (by positivity) fun _ => by unfold locT; /-> h : oR (V3 * (k⁻¹ / 2 / 2) ^ 3) * ∑ i, ∫⁻ (X : Conf N), … ≤ …;  x✝ : Fin N  ⊢ Measurable fun X => ∫⁻ (h : Space), if ‖h‖ < 2 * (k⁻¹ / 2) then oR ((ψ X - ψ (update X x✝ (X x✝ + h))) ^ 2) else 0 -/ fun_prop,
    win_int (by positivity) fun _ => by fun_prop, e, e, mul_div_cancel₀ _ two_ne_zero, inv_inv, inv_inv] at h
  --> h : oR (V3 * (k⁻¹ / 2 / 2) ^ 3) * FF ψ (L * k) ≤ oR (2 / (V3 * (k⁻¹ / 2) ^ 3)) * (oR (V3 * (k⁻¹ / 2) ^ 3) * ∑ i, ∫⁻ (X : Conf N), locT ψ k⁻¹ i X) + … * (oR (V3 * (k⁻¹ / 2) ^ 3) * FF ψ k)
  replace h := mul_le_mul_right h (oR (64 * k ^ 3 / V3))
  --> h : oR (64 * k ^ 3 / V3) * (oR (V3 * (k⁻¹ / 2 / 2) ^ 3) * FF ψ (L * k)) ≤ oR (64 * k ^ 3 / V3) * (… + …)
  simp (disch := positivity) only [mul_add, ← mul_assoc, ← ENNReal.ofReal_mul] at h ⊢
  --> h : oR (64 * k ^ 3 / V3 * V3 * (k⁻¹ / 2 / 2) ^ 3) * FF ψ (L * k) ≤ (oR (64 * k ^ 3 / V3 * (2 / (V3 * (k⁻¹ / 2) ^ 3)) * V3 * (k⁻¹ / 2) ^ 3) * …) + oR (64 * k ^ 3 / V3 * … * V3 * (k⁻¹ / 2) ^ 3) * FF ψ k
  --> ⊢ FF ψ (L * k) ≤ (oR (128 / V3 * k ^ 3) * …) + oR (128 * ↑spins / L ^ 3) * FF ψ k
  rw [show 64 * k ^ 3 / V3 * V3 * (k⁻¹ / 2 / 2) ^ 3 = 1 by field_simp; ring, ENNReal.ofReal_one, one_mul] at h
  --> h : FF ψ (L * k) ≤ …
  refine h.trans_eq ?_
  --> ⊢ (oR (64 * k ^ 3 / V3 * (2 / (V3 * (k⁻¹ / 2) ^ 3)) * V3 * (k⁻¹ / 2) ^ 3) * ∑ i, ∫⁻ (X : Conf N), locT ψ k⁻¹ i X) + oR (64 * k ^ 3 / V3 * (2 * ↑spins * (L * k)⁻¹ ^ 3 / (k⁻¹ / 2) ^ 3) * V3 * (k⁻¹ / 2) ^ 3) * FF ψ k = …
  congr 3 <;> field_simp <;> ring

lemma locT_int {ψ : Conf N → ℝ} (mψ : Measurable ψ) (i : Fin N) :
    ∫⁻ k in Ioi 0, ∫⁻ X, oR (k ^ 3) * locT ψ k⁻¹ i X = oR (π ^ 2 / 2) * Ti ψ i := by
  have : ∀ k : ℝ, ∫⁻ X, oR (k ^ 3) * locT ψ k⁻¹ i X = ∫⁻ h : Space, (if ‖h‖ < k⁻¹ then oR (k ^ 3) else 0) *
      ∫⁻ X, oR ((ψ X - ψ (update X i (X i + h))) ^ 2) := fun k => by
    --> k : ℝ
    --> ⊢ … = ∫⁻ (h : Space), (if ‖h‖ < k⁻¹ then oR (k ^ 3) else 0) * ∫⁻ (X : Conf N), oR ((ψ X - ψ (update X i (X i + h))) ^ 2)
    unfold locT
    --> ⊢ (∫⁻ (X : Conf N), oR (k ^ 3) * ∫⁻ (h : Space), if ‖h‖ < k⁻¹ then … else 0) = ∫⁻ (h : Space), (if ‖h‖ < k⁻¹ then oR (k ^ 3) else 0) * ∫⁻ (X : Conf N), oR ((ψ X - ψ (update X i (X i + h))) ^ 2)
    rw [lintegral_const_mul' _ _ (by finiteness), lint_swap (by fun_prop), ← lintegral_const_mul' _ _ (by finiteness)]
    --> ⊢ (∫⁻ (a : Space), oR (k ^ 3) * ∫⁻ (x : Conf N), if ‖a‖ < k⁻¹ then oR ((ψ x - ψ (update x i (x i + a))) ^ 2) else 0) = …
    refine lintegral_congr fun h => ?_
    --> h : Space
    --> ⊢ (oR (k ^ 3) * ∫⁻ (x : Conf N), if ‖h‖ < k⁻¹ then oR ((ψ x - ψ (update x i (x i + h))) ^ 2) else 0) = …
    split_ifs <;> simp
  rw [lintegral_congr this, lint_swap (by fun_prop), Ti, ← lintegral_const_mul' _ _ (by finiteness)]
  --> ⊢ ∫⁻ (y : Space), ∫⁻ (x : ℝ) in Ioi 0, (if ‖y‖ < x⁻¹ then oR (x ^ 3) else 0) * ∫⁻ (X : Conf N), oR ((ψ X - ψ (update X i (X i + y))) ^ 2) = ∫⁻ (a : Space), oR (π ^ 2 / 2) * (ker a * ∫⁻ (X : Conf N), oR ((ψ X - ψ (update X i (X i + a))) ^ 2))
  refine lintegral_congr_ae ((Measure.ae_ne volume 0).mono fun h hh => ?_)
  --> h : Space;  hh : h ≠ 0  ⊢ (fun y => …) h = (fun a => …) h
  have h0 : 0 < ‖h‖ := by positivity
  beta_reduce
  --> ⊢ ∫⁻ (x : ℝ) in Ioi 0, (if ‖h‖ < x⁻¹ then oR (x ^ 3) else 0) * ∫⁻ (X : Conf N), oR ((ψ X - ψ (update X i (X i + h))) ^ 2) = oR (π ^ 2 / 2) * (ker h * ∫⁻ (X : Conf N), oR ((ψ X - ψ (update X i (X i + h))) ^ 2))
  rw [lintegral_mul_const _ (by fun_prop), ← mul_assoc]; congr 1
  --> ⊢ (∫⁻ (a : ℝ) in Ioi 0, if ‖h‖ < a⁻¹ then oR (a ^ 3) else 0) = oR (π ^ 2 / 2) * ker h
  rw [setLIntegral_congr_fun (g := fun k => if k < ‖h‖⁻¹ then oR (k ^ 3) else 0) measurableSet_Ioi
    fun k (hk : 0 < k) => by simp only [lt_inv_comm₀ h0 hk], lint_cut,
    lint_Ioo (by positivity) (by fun_prop) (fun k hk => pow_nonneg hk.1.le _), integral_pow, ker,
    ← ENNReal.ofReal_mul (by positivity)]
  --> ⊢ oR ((‖h‖⁻¹ ^ (3 + 1) - 0 ^ (3 + 1)) / (↑3 + 1)) = oR (π ^ 2 / 2 * (2 * π ^ 2 * ‖h‖ ^ 4)⁻¹)
  congr 1; rw [inv_pow]; field_simp; /-> ⊢ (1 - ‖h‖ ^ (3 + 1) * 0 ^ (3 + 1)) * 2 ^ 2 * ‖h‖ ^ 4 = ‖h‖ ^ (3 + 1) * (↑3 + 1) -/ ring

theorem rough : ∃ C > 0, ∀ N (ψ : Conf N → ℝ), IsState N ψ → RE ψ ≤ oR C * TT ψ := by
  have V := V3_pos
  --> V : 0 < V3
  have q1 : (1 : ℝ) ≤ spins := Nat.one_le_cast.2 spins_pos
  obtain ⟨L, hL, hq⟩ : ∃ L : ℝ, 4 ≤ L ∧ 128 * spins / L ^ 3 ≤ L⁻¹ / 2 :=
    ⟨16 * spins, by linarith, by generalize (spins : ℝ) = q at *; have : 0 < q := by linarith
                                 --> q : ℝ;  q1 : 1 ≤ q  ⊢ 128 * q / (16 * q) ^ 3 ≤ (16 * q)⁻¹ / 2
                                 field_simp; /-> ⊢ 128 * 2 ≤ q * 16 ^ 2 -/ linarith⟩
  have L0 : 0 < L := by linarith
  refine ⟨L * (128 / V3 * π ^ 2), by positivity, fun N ψ hψ => ?_⟩
  --> N : ℕ;  ψ : Conf N → ℝ;  hψ : IsState N ψ  ⊢ RE ψ ≤ oR (L * (128 / V3 * π ^ 2)) * TT ψ
  have mψ := (state_ferm hψ).meas
  --> mψ : Measurable ψ
  have h := setLIntegral_mono' (μ := volume) measurableSet_Ioi fun k (hk : 0 < k) => rough_step (state_ferm hψ) hL hk
  --> h : ∫⁻ (x : ℝ) in Ioi 0, FF ψ (L * x) ≤ ∫⁻ (x : ℝ) in Ioi 0, (oR (128 / V3) * ∑ i, ∫⁻ (X : Conf N), oR (x ^ 3) * locT ψ x⁻¹ i X) + oR (128 * ↑spins / L ^ 3) * FF ψ x
  have e := FF_int mψ one_pos
  --> e : ∫⁻ (k : ℝ) in Ioi 0, FF ψ (1 * k) = oR 1⁻¹ * RE ψ
  simp only [one_mul, inv_one, ENNReal.ofReal_one] at e
  --> e : ∫⁻ (k : ℝ) in Ioi 0, FF ψ k = RE ψ
  rw [FF_int mψ L0, lintegral_add_right _ ((FF_meas mψ).const_mul _), lintegral_const_mul' _ _ (by finiteness),
    lintegral_const_mul' _ _ (by finiteness), e, lintegral_finsetSum _ fun _ _ => by unfold locT; fun_prop] at h
  --> h : oR L⁻¹ * RE ψ ≤ oR (128 / V3) * ∑ b, ∫⁻ (a : ℝ) in Ioi 0, ∫⁻ (X : Conf N), oR (a ^ 3) * locT ψ a⁻¹ b X ∂volume + oR (128 * ↑spins / L ^ 3) * RE ψ
  simp only [locT_int mψ, ← Finset.mul_sum] at h
  --> h : oR L⁻¹ * RE ψ ≤ oR (128 / V3) * (oR (π ^ 2 / 2) * ∑ i, Ti ψ i) + oR (128 * ↑spins / L ^ 3) * RE ψ
  rw [← TT] at h
  --> h : oR L⁻¹ * RE ψ ≤ oR (128 / V3) * (oR (π ^ 2 / 2) * TT ψ) + oR (128 * ↑spins / L ^ 3) * RE ψ
  rw [← ENNReal.ofReal_toReal (RE_fin hψ), ← ENNReal.ofReal_toReal (TT_fin hψ)] at h ⊢
  --> h : oR L⁻¹ * oR (RE ψ).toReal ≤ oR (128 / V3) * (oR (π ^ 2 / 2) * oR (TT ψ).toReal) + oR (128 * ↑spins / L ^ 3) * oR (RE ψ).toReal
  --> ⊢ oR (RE ψ).toReal ≤ oR (L * (128 / V3 * π ^ 2)) * oR (TT ψ).toReal
  simp (disch := positivity) only [← ENNReal.ofReal_mul, ← ENNReal.ofReal_add, ENNReal.ofReal_le_ofReal_iff] at h ⊢
  --> h : L⁻¹ * (RE ψ).toReal ≤ 128 / V3 * (π ^ 2 / 2 * (TT ψ).toReal) + 128 * ↑spins / L ^ 3 * (RE ψ).toReal
  --> ⊢ (RE ψ).toReal ≤ L * (128 / V3 * π ^ 2) * (TT ψ).toReal
  grw [hq] at h
  --> h : L⁻¹ * (RE ψ).toReal ≤ 128 / V3 * (π ^ 2 / 2 * (TT ψ).toReal) + L⁻¹ / 2 * (RE ψ).toReal
  rw [mul_assoc, ← inv_mul_le_iff₀ L0]; /-> ⊢ L⁻¹ * (RE ψ).toReal ≤ 128 / V3 * π ^ 2 * (TT ψ).toReal -/ linarith

end Star3
end

noncomputable section
open MeasureTheory Set Function Filter Metric Real
open scoped ENNReal Topology RealInnerProductSpace
namespace Star3

/-! ## Coherent states -/

open scoped FourierTransform
variable {N : ℕ}

/-- Smooth, with compact support. -/
structure Test {E F : Type*} [NormedAddCommGroup E] [NormedSpace ℝ E] [NormedAddCommGroup F] [NormedSpace ℝ F]
    (f : E → F) : Prop where
  sm : ContDiff ℝ (⊤ : ℕ∞) f
  cs : HasCompactSupport f

lemma Test.int {F : Type*} [NormedAddCommGroup F] [NormedSpace ℝ F] {f : Space → F} (h : Test f) : Integrable f :=
  h.sm.continuous.integrable_of_hasCompactSupport h.cs

lemma Test.cx {u : Space → ℝ} (h : Test u) : Test fun x => (u x : ℂ) :=
  ⟨Complex.ofRealCLM.contDiff.comp h.sm, h.cs.comp_left Complex.ofReal_zero⟩

lemma Test.schw {f : Space → ℂ} (h : Test f) : ∃ g : SchwartzMap Space ℂ, 𝓕 f = ⇑g :=
  ⟨𝓕 (h.cs.toSchwartzMap h.sm), rfl⟩

lemma Test.fsm {f : Space → ℂ} (h : Test f) : ContDiff ℝ (⊤ : ℕ∞) (𝓕 f) := by
  obtain ⟨g, hg⟩ := h.schw; rw [hg]; /-> g : SchwartzMap Space ℂ;  hg : 𝓕 f = ⇑g  ⊢ ContDiff ℝ ↑⊤ ⇑g -/ exact g.smooth _

lemma Test.fint {f : Space → ℂ} (h : Test f) : Integrable (𝓕 f) := by
  obtain ⟨g, hg⟩ := h.schw; rw [hg]; /-> g : SchwartzMap Space ℂ;  hg : 𝓕 f = ⇑g  ⊢ Integrable (⇑g) volume -/ exact g.integrable

lemma planch {f : Space → ℂ} (h : Test f) : ∫⁻ p, oR (‖𝓕 f p‖ ^ 2) = ∫⁻ x, oR (‖f x‖ ^ 2) := by
  have e : ∀ g : SchwartzMap Space ℂ, oR (∫ x, ‖g x‖ ^ 2) = ∫⁻ x, oR (‖g x‖ ^ 2) := fun g =>
    ofReal_integral_eq_lintegral_ofReal (g.memLp 2).norm.integrable_sq (.of_forall fun _ => sq_nonneg _)
  have := congrArg oR (h.cs.toSchwartzMap h.sm).integral_norm_sq_fourier
  --> this : oR (∫ (ξ : Space), ‖(𝓕 (⋯.toSchwartzMap ⋯)) ξ‖ ^ 2) = oR (∫ (x : Space), ‖(⋯.toSchwartzMap ⋯) x‖ ^ 2)
  rw [e, e] at this; /-> this : ∫⁻ (x : Space), oR (‖(𝓕 (⋯.toSchwartzMap ⋯)) x‖ ^ 2) = ∫⁻ (x : Space), oR (‖(⋯.toSchwartzMap ⋯) x‖ ^ 2) -/ exact this

lemma T1_fourier {u : Space → ℝ} (hu : Test u) :
    T1 u = oR (2 * π) * ∫⁻ p, oR ‖p‖ * oR (‖𝓕 (fun x => (u x : ℂ)) p‖ ^ 2) := by
  have c := hu.cx.fsm.continuous
  --> c : Continuous (𝓕 fun x => ↑(u x))
  have e : ∀ h, ∫⁻ x, oR ((u x - u (x + h)) ^ 2) =
      ∫⁻ p, oR (2 - 2 * cos ⟪(2 * π) • p, h⟫) * oR (‖𝓕 (fun x => (u x : ℂ)) p‖ ^ 2) := fun h => by
    --> h : Space
    --> ⊢ ∫⁻ (x : Space), oR ((u x - u (x + h)) ^ 2) = ∫⁻ (p : Space), oR (2 - 2 * cos ⟪(2 * π) • p, h⟫) * oR (‖𝓕 (fun x => ↑(u x)) p‖ ^ 2)
    have t : Test fun x => u (x + h) := ⟨hu.sm.comp (by fun_prop), hu.cs.comp_homeomorph (Homeomorph.addRight h)⟩
    have := planch (Test.cx (u := fun x => u x - u (x + h)) ⟨hu.sm.sub t.sm, hu.cs.sub t.cs⟩)
    --> this : ∫⁻ (p : Space), oR (‖𝓕 (fun x => ↑(u x - u (x + h))) p‖ ^ 2) = ∫⁻ (x : Space), oR (‖↑(u x - u (x + h))‖ ^ 2)
    simp only [Complex.norm_real, norm_eq_abs, sq_abs] at this
    --> this : ∫⁻ (p : Space), oR (‖𝓕 (fun x => ↑(u x - u (x + h))) p‖ ^ 2) = ∫⁻ (x : Space), oR ((u x - u (x + h)) ^ 2)
    rw [← this]
    --> ⊢ ∫⁻ (p : Space), oR (‖𝓕 (fun x => ↑(u x - u (x + h))) p‖ ^ 2) = …
    refine lintegral_congr fun p => ?_
    --> p : Space
    --> ⊢ oR (‖𝓕 (fun x => ↑(u x - u (x + h))) p‖ ^ 2) = oR (2 - 2 * cos ⟪(2 * π) • p, h⟫) * oR (‖𝓕 (fun x => ↑(u x)) p‖ ^ 2)
    have : 𝓕 (fun x => ((u x - u (x + h) : ℝ) : ℂ)) p =
        (1 - Complex.exp ((⟪(2 * π) • p, h⟫ : ℝ) * Complex.I)) * 𝓕 (fun x => (u x : ℂ)) p := by
      simp only [fourier_eq, Complex.ofReal_sub, smul_sub]
      --> ⊢ ∫ (v : Space), 𝐞 (-⟪v, p⟫) • ↑(u v) - 𝐞 (-⟪v, p⟫) • ↑(u (v + h)) = … * ∫ (v : Space), 𝐞 (-⟪v, p⟫) • ↑(u v)
      rw [integral_sub ((fourierIntegral_convergent_iff _).2 hu.cx.int) ((fourierIntegral_convergent_iff _).2 t.cx.int),
        sub_mul, one_mul, ← integral_const_mul]
      --> ⊢ (∫ (a : Space), 𝐞 (-⟪a, p⟫) • ↑(u a)) - ∫ (a : Space), 𝐞 (-⟪a, p⟫) • ↑(u (a + h)) = (∫ (v : Space), 𝐞 (-⟪v, p⟫) • ↑(u v)) - ∫ (a : Space), … * 𝐞 (-⟪a, p⟫) • ↑(u a)
      congr 1
      --> ⊢ ∫ (a : Space), 𝐞 (-⟪a, p⟫) • ↑(u (a + h)) = ∫ (a : Space), Complex.exp (↑⟪(2 * π) • p, h⟫ * Complex.I) * 𝐞 (-⟪a, p⟫) • ↑(u a)
      conv_rhs => rw [← integral_add_right_eq_self _ h]
      --> ⊢ … = ∫ (x : Space), … * 𝐞 (-⟪x + h, p⟫) • ↑(u (x + h)) ∂volume
      congr 1; ext x
      --> x : Space
      --> ⊢ 𝐞 (-⟪x, p⟫) • ↑(u (x + h)) = Complex.exp (↑⟪(2 * π) • p, h⟫ * Complex.I) * 𝐞 (-⟪x + h, p⟫) • ↑(u (x + h))
      simp only [Circle.smul_def, fourierChar_apply, smul_eq_mul, ← mul_assoc, ← Complex.exp_add, inner_add_left,
        real_inner_smul_left, real_inner_comm p h]
      --> ⊢ Complex.exp (↑(2 * π * -⟪x, p⟫) * Complex.I) * ↑(u (x + h)) = Complex.exp (↑(2 * π * ⟪p, h⟫) * Complex.I + ↑(2 * π * -(⟪x, p⟫ + ⟪p, h⟫)) * Complex.I) * ↑(u (x + h))
      congr 2; push_cast; /-> ⊢ 2 * ↑π * -↑⟪x, p⟫ * Complex.I = 2 * ↑π * ↑⟪p, h⟫ * Complex.I + 2 * ↑π * -(↑⟪x, p⟫ + ↑⟪p, h⟫) * Complex.I -/ ring
    rw [this, norm_mul, mul_pow, ENNReal.ofReal_mul (sq_nonneg _)]
    --> ⊢ oR (‖1 - Complex.exp (↑⟪(2 * π) • p, h⟫ * Complex.I)‖ ^ 2) * oR (‖𝓕 (fun x => ↑(u x)) p‖ ^ 2) = …
    congr 2
    --> ⊢ ‖1 - Complex.exp (↑⟪(2 * π) • p, h⟫ * Complex.I)‖ ^ 2 = 2 - 2 * cos ⟪(2 * π) • p, h⟫
    generalize ⟪(2 * π) • p, h⟫ = t
    --> t : ℝ  ⊢ ‖1 - Complex.exp (↑t * Complex.I)‖ ^ 2 = 2 - 2 * cos t
    rw [Complex.sq_norm, Complex.normSq_apply]
    --> ⊢ (1 - Complex.exp (↑t * Complex.I)).re * (1 - Complex.exp (↑t * Complex.I)).re + (1 - Complex.exp (↑t * Complex.I)).im * (1 - Complex.exp (↑t * Complex.I)).im = 2 - 2 * cos t
    simp; /-> ⊢ (1 - cos t) * (1 - cos t) + sin t * sin t = 2 - 2 * cos t -/ nlinarith [sin_sq_add_cos_sq t]
  simp only [T1, e, ← lintegral_const_mul' _ _ (ker_ne _), ← mul_assoc]
  --> ⊢ ∫⁻ (h : Space) (a : Space), ker h * oR (2 - 2 * cos ⟪(2 * π) • a, h⟫) * oR (‖𝓕 (fun x => ↑(u x)) a‖ ^ 2) = …
  rw [lintegral_lintegral_swap (by unfold uncurry; exact Measurable.aemeasurable (by fun_prop)),
    ← lintegral_const_mul' _ _ (by finiteness)]
  --> ⊢ ∫⁻ (y : Space) (x : Space), ker x * oR (2 - 2 * cos ⟪(2 * π) • y, x⟫) * oR (‖𝓕 (fun x => ↑(u x)) y‖ ^ 2) = ∫⁻ (a : Space), oR (2 * π) * (oR ‖a‖ * oR (‖𝓕 (fun x => ↑(u x)) a‖ ^ 2))
  refine lintegral_congr fun p => ?_
  --> p : Space
  --> ⊢ ∫⁻ (x : Space), ker x * oR (2 - 2 * cos ⟪(2 * π) • p, x⟫) * oR (‖𝓕 (fun x => ↑(u x)) p‖ ^ 2) = oR (2 * π) * (oR ‖p‖ * oR (‖𝓕 (fun x => ↑(u x)) p‖ ^ 2))
  rw [lintegral_mul_const' _ _ (by finiteness), ker_cos, norm_smul, norm_of_nonneg (by positivity),
    ENNReal.ofReal_mul (by positivity), mul_assoc]

lemma coh_z {b u : Space → ℂ} (hb : Test b) (hu : Test u) (p : Space) :
    ∫⁻ z, oR (‖𝓕 (fun x => 𝓕 b (x - z) * u x) p‖ ^ 2) = ∫⁻ ξ, oR (‖b ξ‖ ^ 2) * oR (‖𝓕 u (p + ξ)‖ ^ 2) := by
  have := planch (f := fun ξ => b ξ * 𝓕 u (p + ξ)) ⟨hb.sm.mul (hu.fsm.comp (by fun_prop)), hb.cs.mul_right⟩
  --> this : ∫⁻ (p_1 : Space), oR (‖𝓕 (fun ξ => b ξ * 𝓕 u (p + ξ)) p_1‖ ^ 2) = ∫⁻ (x : Space), oR (‖b x * 𝓕 u (p + x)‖ ^ 2)
  simp only [norm_mul, mul_pow, ENNReal.ofReal_mul (sq_nonneg _)] at this
  --> this : … = ∫⁻ (x : Space), oR (‖b x‖ ^ 2) * oR (‖𝓕 u (p + x)‖ ^ 2)
  rw [← this, ← lintegral_neg_eq_self]
  --> ⊢ ∫⁻ (x : Space), oR (‖𝓕 (fun x_1 => 𝓕 b (x_1 - -x) * u x_1) p‖ ^ 2) = ∫⁻ (p_1 : Space), oR (‖𝓕 (fun ξ => b ξ * 𝓕 u (p + ξ)) p_1‖ ^ 2)
  refine lintegral_congr fun z => ?_
  --> z : Space
  --> ⊢ oR (‖𝓕 (fun x => 𝓕 b (x - -z) * u x) p‖ ^ 2) = oR (‖𝓕 (fun ξ => b ξ * 𝓕 u (p + ξ)) z‖ ^ 2)
  congr 3
  --> ⊢ 𝓕 (fun x => 𝓕 b (x - -z) * u x) p = 𝓕 (fun ξ => b ξ * 𝓕 u (p + ξ)) z
  simp only [fourier_eq', smul_eq_mul, ← integral_mul_const, ← integral_const_mul]
  --> ⊢ ∫ (v : Space) (a : Space), Complex.exp (↑(-2 * π * ⟪v, p⟫) * Complex.I) * (Complex.exp (↑(-2 * π * ⟪a, v - -z⟫) * Complex.I) * b a * u v) = ∫ (v : Space) (a : Space), Complex.exp (↑(-2 * π * ⟪v, z⟫) * Complex.I) * (b v * (Complex.exp (↑(-2 * π * ⟪a, p + v⟫) * Complex.I) * u a))
  rw [integral_integral_swap]
  --> ⊢ ∫ (y : Space) (x : Space), Complex.exp (↑(-2 * π * ⟪x, p⟫) * Complex.I) * (Complex.exp (↑(-2 * π * ⟪y, x - -z⟫) * Complex.I) * b y * u x) = …
  · congr 1; ext ξ; congr 1; ext x
    --> ξ x : Space
    --> ⊢ … * (Complex.exp (↑(-2 * π * ⟪ξ, x - -z⟫) * Complex.I) * b ξ * u x) = Complex.exp (↑(-2 * π * ⟪ξ, z⟫) * Complex.I) * (b ξ * (Complex.exp (↑(-2 * π * ⟪x, p + ξ⟫) * Complex.I) * u x))
    have : ∀ a c d e f g : ℂ, a + c = f + g → Complex.exp a * (Complex.exp c * d * e) = Complex.exp f * (d * (Complex.exp g * e)) := by
      intro a c d e f g h
      --> a c d e f g : ℂ;  h : a + c = f + g
      have := congrArg Complex.exp h
      --> this : Complex.exp (a + c) = Complex.exp (f + g)
      simp only [Complex.exp_add] at this
      --> this : Complex.exp a * Complex.exp c = Complex.exp f * Complex.exp g
      linear_combination d * e * this
    apply this
    --> ⊢ ↑(-2 * π * ⟪x, p⟫) * Complex.I + ↑(-2 * π * ⟪ξ, x - -z⟫) * Complex.I = ↑(-2 * π * ⟪ξ, z⟫) * Complex.I + ↑(-2 * π * ⟪x, p + ξ⟫) * Complex.I
    simp only [sub_neg_eq_add, inner_add_right, real_inner_comm x ξ]; push_cast; /-> ⊢ -2 * ↑π * ↑⟪x, p⟫ * Complex.I + -2 * ↑π * (↑⟪x, ξ⟫ + ↑⟪ξ, z⟫) * Complex.I = -2 * ↑π * ↑⟪ξ, z⟫ * Complex.I + -2 * ↑π * (↑⟪x, p⟫ + ↑⟪x, ξ⟫) * Complex.I -/ ring
  --> ⊢ Integrable (uncurry fun v a => …) (volume.prod volume)
  · have := hb.sm.continuous; have := hu.sm.continuous
    --> this✝ : Continuous b;  this : Continuous u
    refine (hu.int.mul_prod hb.int).mono (Continuous.aestronglyMeasurable (by unfold uncurry; fun_prop)) (.of_forall fun q => ?_)
    --> q : Space × Space  ⊢ ‖uncurry (fun v a => …) q‖ ≤ ‖u q.1 * b q.2‖
    simp only [uncurry, norm_mul, Complex.norm_exp_ofReal_mul_I]; /-> ⊢ 1 * (1 * ‖b q.2‖ * ‖u q.1‖) ≤ ‖u q.1‖ * ‖b q.2‖ -/ linarith

lemma coh_high {b u : Space → ℂ} (hb : Test b) (hu : Test u) (h1 : ∫⁻ ξ, oR (‖b ξ‖ ^ 2) = 1) {s : ℝ}
    (hs : ∀ ξ, s ≤ ‖ξ‖ → b ξ = 0) (k : ℝ) :
    ∫⁻ z, ∫⁻ p in (ball 0 (k + s))ᶜ, oR (‖𝓕 (fun x => 𝓕 b (x - z) * u x) p‖ ^ 2) ≤
      ∫⁻ p, if k < ‖p‖ then oR (‖𝓕 u p‖ ^ 2) else 0 := by
  have := hb.sm.continuous; have := hu.sm.continuous; have := hu.fsm.continuous
  --> this✝¹ : Continuous b;  this✝ : Continuous u;  this : Continuous (𝓕 u)
  have c := hb.fsm.continuous
  --> c : Continuous (𝓕 b)
  rw [lintegral_lintegral_swap (by
    --> ⊢ AEMeasurable (uncurry fun z p => …) (volume.prod (volume.restrict (ball 0 (k + s))ᶜ))
    generalize 𝓕 b = g at c; unfold uncurry; simp only [fourier_eq']; /-> g : Space → ℂ;  c : Continuous g  ⊢ AEMeasurable (fun a => oR (‖∫ (v : Space), Complex.exp (↑(-2 * π * ⟪v, a.2⟫) * Complex.I) • (g (v - a.1) * u v)‖ ^ 2)) … -/ exact Measurable.aemeasurable (by fun_prop))]
  --> ⊢ ∫⁻ (y : Space) in (ball 0 (k + s))ᶜ, ∫⁻ (x : Space), oR (‖𝓕 (fun x_1 => 𝓕 b (x_1 - x) * u x_1) y‖ ^ 2) ≤ …
  simp only [coh_z hb hu]
  --> ⊢ ∫⁻ (y : Space) in (ball 0 (k + s))ᶜ, ∫⁻ (ξ : Space), oR (‖b ξ‖ ^ 2) * oR (‖𝓕 u (y + ξ)‖ ^ 2) ≤ …
  rw [lintegral_lintegral_swap (by unfold uncurry; /-> ⊢ AEMeasurable (fun a => (fun y ξ => …) a.1 a.2) ((volume.restrict (ball 0 (k + s))ᶜ).prod volume) -/ exact Measurable.aemeasurable (by fun_prop))]
  --> ⊢ ∫⁻ (y : Space), ∫⁻ (x : Space) in (ball 0 (k + s))ᶜ, oR (‖b y‖ ^ 2) * oR (‖𝓕 u (x + y)‖ ^ 2) ≤ …
  conv_rhs => rw [← one_mul (lintegral _ _), ← h1, ← lintegral_mul_const _ (by fun_prop)]
  --> ⊢ … ≤ ∫⁻ (a : Space), oR (‖b a‖ ^ 2) * …
  refine lintegral_mono fun ξ => ?_
  --> ξ : Space
  --> ⊢ ∫⁻ (x : Space) in (ball 0 (k + s))ᶜ, oR (‖b ξ‖ ^ 2) * oR (‖𝓕 u (x + ξ)‖ ^ 2) ≤ oR (‖b ξ‖ ^ 2) * …
  rcases le_or_gt s ‖ξ‖ with h | h
  --> h : s ≤ ‖ξ‖
  · simp [hs ξ h]
  --> h : ‖ξ‖ < s
  rw [lintegral_const_mul' _ _ (by finiteness), ← lintegral_indicator measurableSet_ball.compl]
  --> ⊢ oR (‖b ξ‖ ^ 2) * ∫⁻ (a : Space), (ball 0 (k + s))ᶜ.indicator (fun a => oR (‖𝓕 u (a + ξ)‖ ^ 2)) a ≤ …
  conv_rhs => rw [← lintegral_add_right_eq_self _ ξ]
  --> ⊢ … ≤ oR (‖b ξ‖ ^ 2) * ∫⁻ (x : Space), if k < ‖x + ξ‖ then oR (‖𝓕 u (x + ξ)‖ ^ 2) else 0 ∂volume
  refine mul_le_mul_right (lintegral_mono fun p => ?_) _
  --> p : Space
  --> ⊢ (ball 0 (k + s))ᶜ.indicator (fun a => oR (‖𝓕 u (a + ξ)‖ ^ 2)) p ≤ if k < ‖p + ξ‖ then oR (‖𝓕 u (p + ξ)‖ ^ 2) else 0
  by_cases hp : ‖p‖ < k + s
  --> hp : ‖p‖ < k + s
  · simp [hp]
  --> hp : ¬‖p‖ < k + s
  rw [if_pos (by linarith [norm_le_add_norm_add p ξ])]
  --> ⊢ (ball 0 (k + s))ᶜ.indicator (fun a => oR (‖𝓕 u (a + ξ)‖ ^ 2)) p ≤ oR (‖𝓕 u (p + ξ)‖ ^ 2)
  exact indicator_le_self _ _ p

lemma pauli_cx {Φ : Conf N → ℝ} (hΦ : Ferm Φ) {φ : Space → ℂ} (hm : Measurable φ) (hi : Integrable φ)
    (h2 : ∫⁻ y, oR (‖φ y‖ ^ 2) = 1) :
    ∑ i, ∫⁻ X, oR (‖∫ y, φ y * Φ (update X i y)‖ ^ 2) ∂nu i ≤ spins * ∫⁻ X, oR (Φ X ^ 2) := by
  have mΦ := hΦ.meas
  --> mΦ : Measurable Φ
  obtain ⟨C, hC⟩ := hΦ.bdd
  --> C : ℝ;  hC : ∀ (X : Conf N), |Φ X| ≤ C
  have e : ∀ z : ℂ, oR (‖z‖ ^ 2) = oR (z.re ^ 2) + oR (z.im ^ 2) := fun z => by
    --> z : ℂ  ⊢ oR (‖z‖ ^ 2) = oR (z.re ^ 2) + oR (z.im ^ 2)
    rw [← ENNReal.ofReal_add (sq_nonneg _) (sq_nonneg _), Complex.sq_norm, Complex.normSq_apply, sq, sq]
  have I : ∀ i X, Integrable fun y => φ y * Φ (update X i y) := fun i X =>
    hi.mul_bdd (c := C) (Measurable.aestronglyMeasurable (by fun_prop)) (.of_forall fun _ => by simpa using hC _)
  have e1 : ∀ i X, (∫ y, φ y * Φ (update X i y)).re = ∫ y, (φ y).re * Φ (update X i y) := fun i X => by
    --> i : Fin N;  X : Fin N → Space
    --> ⊢ (∫ (y : Space), φ y * ↑(Φ (update X i y))).re = ∫ (y : Space), (φ y).re * Φ (update X i y)
    simpa using (integral_re (I i X)).symm
  have e2 : ∀ i X, (∫ y, φ y * Φ (update X i y)).im = ∫ y, (φ y).im * Φ (update X i y) := fun i X => by
    --> i : Fin N;  X : Fin N → Space
    --> ⊢ (∫ (y : Space), φ y * ↑(Φ (update X i y))).im = ∫ (y : Space), (φ y).im * Φ (update X i y)
    simpa using (integral_im (I i X)).symm
  simp only [e, e1, e2] at h2 ⊢
  --> h2 : ∫⁻ (y : Space), oR ((φ y).re ^ 2) + oR ((φ y).im ^ 2) = 1
  --> ⊢ ∑ x, ∫⁻ (X : Conf N), oR ((∫ (y : Space), (φ y).re * Φ (update X x y)) ^ 2) + oR ((∫ (y : Space), (φ y).im * Φ (update X x y)) ^ 2) ∂nu x ≤ …
  rw [lintegral_add_left (by fun_prop)] at h2
  --> h2 : (∫⁻ (a : Space), oR ((φ a).re ^ 2)) + ∫⁻ (a : Space), oR ((φ a).im ^ 2) = 1
  have f := ENNReal.add_ne_top.1 (h2 ▸ ENNReal.one_ne_top)
  --> f : ∫⁻ (a : Space), oR ((φ a).re ^ 2) ≠ ∞ ∧ ∫⁻ (a : Space), oR ((φ a).im ^ 2) ≠ ∞
  rw [Finset.sum_congr rfl fun i _ => lintegral_add_left (by fun_prop) _, Finset.sum_add_distrib]
  --> ⊢ ∑ x, ∫⁻ (a : Conf N), oR ((∫ (y : Space), (φ y).re * Φ (update a x y)) ^ 2) ∂nu x + ∑ x, ∫⁻ (a : Conf N), oR ((∫ (y : Space), (φ y).im * Φ (update a x y)) ^ 2) ∂nu x ≤ …
  refine (add_le_add (pauli hΦ (φ := fun y => (φ y).re) (by fun_prop) hi.re f.1)
    (pauli hΦ (φ := fun y => (φ y).im) (by fun_prop) hi.im f.2)).trans ?_
  --> ⊢ ((↑spins * ∫⁻ (y : Space), oR ((φ y).re ^ 2)) * ∫⁻ (X : Conf N), oR (Φ X ^ 2)) + (↑spins * ∫⁻ (y : Space), oR ((φ y).im ^ 2)) * ∫⁻ (X : Conf N), oR (Φ X ^ 2) ≤ …
  rw [← add_mul, ← mul_add, h2, mul_one]

lemma slice_test {ψ : Conf N → ℝ} (h : IsState N ψ) (i : Fin N) (X : Conf N) : Test fun y => ψ (update X i y) :=
  ⟨h.1.comp (contDiff_update _ X i), h.2.1.comp_isClosedEmbedding (isClosedEmbedding_update X i)⟩

lemma schw_sep (g : SchwartzMap Space ℂ) : ∃ C > 0, ∀ (N : ℕ) (S : Finset (Fin N)) (x : Fin N → Space),
    (∀ i ∈ S, ∀ j ∈ S, i ≠ j → 1 ≤ dist (x i) (x j)) → ∑ i ∈ S, ‖g (x i)‖ ^ 2 ≤ C := by
  obtain ⟨A, hA⟩ : ∃ A, ∀ x, (1 + ‖x‖) ^ 2 * ‖g x‖ ≤ A := ⟨_, fun x => by
    --> x : Space  ⊢ (1 + ‖x‖) ^ 2 * ‖g x‖ ≤ ?m.104
    simpa only [norm_iteratedFDeriv_zero] using SchwartzMap.one_add_le_sup_seminorm_apply (𝕜 := ℝ) (m := (2, 0)) (k := 2) (n := 0) le_rfl le_rfl g x⟩
  have V := V3_pos
  --> V : 0 < V3
  let F : Space → ℝ := fun y => 8 / V3 * (4 * A / (1 + ‖y‖) ^ 2) ^ 2
  have iF : Integrable F := by
    refine ((integrable_one_add_norm (E := Space) (μ := volume) (r := 4) (by simp; norm_num)).const_mul (8 / V3 * (4 * A) ^ 2)).congr
      (.of_forall fun y => ?_)
    --> y : Space  ⊢ (fun x => 8 / V3 * (4 * A) ^ 2 * (1 + ‖x‖) ^ (-4)) y = F y
    simp only [F]; rw [rpow_neg (by positivity), rpow_ofNat]; /-> ⊢ 8 / V3 * (4 * A) ^ 2 * ((1 + ‖y‖) ^ 4)⁻¹ = 8 / V3 * (4 * A / (1 + ‖y‖) ^ 2) ^ 2 -/ field_simp
  have F0 : ∀ y, 0 ≤ F y := fun y => by positivity
  refine ⟨(∫ y, F y) + 1, by positivity, fun N S x hx => le_trans ?_ (le_add_of_nonneg_right zero_le_one)⟩
  --> N : ℕ;  S : Finset (Fin N);  x : Fin N → Space;  hx : ∀ i ∈ S, ∀ j ∈ S, i ≠ j → 1 ≤ dist (x i) (x j)
  --> ⊢ ∑ i ∈ S, ‖g (x i)‖ ^ 2 ≤ ∫ (y : Space), F y
  refine le_trans ?_ (setIntegral_le_integral (s := ⋃ i ∈ S, ball (x i) (1 / 2)) iF (.of_forall F0))
  --> ⊢ ∑ i ∈ S, ‖g (x i)‖ ^ 2 ≤ ∫ (x : Space) in ⋃ i ∈ S, ball (x i) (1 / 2), F x
  rw [integral_biUnion_finset _ (fun _ _ => measurableSet_ball)
    (fun i hi j hj h => ball_disjoint_ball (by linarith [hx i hi j hj h])) fun _ _ => iF.integrableOn]
  --> ⊢ ∑ i ∈ S, ‖g (x i)‖ ^ 2 ≤ ∑ i ∈ S, ∫ (x : Space) in ball (x i) (1 / 2), F x
  refine Finset.sum_le_sum fun i _ => le_trans ?_ (setIntegral_ge_of_const_le (c := 8 / V3 * ‖g (x i)‖ ^ 2)
    measurableSet_ball measure_ball_lt_top.ne (fun y hy => ?_) iF.integrableOn)
  --> i : Fin N;  x✝ : i ∈ S  ⊢ ‖g (x i)‖ ^ 2 ≤ volume.real (ball (x i) (1 / 2)) • (8 / V3 * ‖g (x i)‖ ^ 2)
  · rw [Measure.real, vol_ball _ (by norm_num), ENNReal.toReal_ofReal (by positivity), smul_eq_mul]
    --> ⊢ ‖g (x i)‖ ^ 2 ≤ V3 * (1 / 2) ^ 3 * (8 / V3 * ‖g (x i)‖ ^ 2)
    apply le_of_eq; field_simp; /-> ⊢ ‖g (x i)‖ ^ 2 * 2 ^ 3 = ‖g (x i)‖ ^ 2 * 8 -/ ring
  --> i : Fin N;  x✝ : i ∈ S;  y : Space;  hy : y ∈ ball (x i) (1 / 2)  ⊢ 8 / V3 * ‖g (x i)‖ ^ 2 ≤ F y
  · simp only [F]; gcongr
    --> ⊢ ‖g (x i)‖ ≤ 4 * A / (1 + ‖y‖) ^ 2
    rw [le_div_iff₀ (by positivity)]
    --> ⊢ ‖g (x i)‖ * (1 + ‖y‖) ^ 2 ≤ 4 * A
    have : 1 + ‖y‖ ≤ 2 * (1 + ‖x i‖) := by linarith [norm_lt_of_mem_ball hy, norm_nonneg (x i)]
    grw [this]; /-> ⊢ ‖g (x i)‖ * (2 * (1 + ‖x i‖)) ^ 2 ≤ 4 * A -/ linarith [hA (x i)]

/-- A profile that is band limited at every scale. -/
lemma profile : ∃ G : Space → ℝ, Continuous G ∧ (∀ x, 0 ≤ G x) ∧ ∫⁻ x, oR (G x) = 1 ∧
    (∃ C > 0, ∀ (N : ℕ) (S : Finset (Fin N)) (x : Fin N → Space),
      (∀ i ∈ S, ∀ j ∈ S, i ≠ j → 1 ≤ dist (x i) (x j)) → ∑ i ∈ S, G (x i) ≤ C) ∧
    ∀ s > (0 : ℝ), ∃ b : Space → ℂ, Test b ∧ (∀ ξ, s ≤ ‖ξ‖ → b ξ = 0) ∧ ∀ x, ‖𝓕 b x‖ ^ 2 = s ^ 3 * G (s • x) := by
  obtain ⟨b, hb, h0, h1⟩ : ∃ b : Space → ℂ, Test b ∧ (∀ ξ, 1 ≤ ‖ξ‖ → b ξ = 0) ∧ ∫⁻ ξ, oR (‖b ξ‖ ^ 2) = 1 := by
    let f : ContDiffBump (0 : Space) := ⟨1 / 2, 1, by norm_num, by norm_num⟩
    have L : MemLp f 2 := f.continuous.memLp_of_hasCompactSupport f.hasCompactSupport
    have p : 0 < ∫ x, f x ^ 2 := integral_pos_of_integrable_nonneg_nonzero (x := 0) (f.continuous.pow 2) L.integrable_sq
      (fun _ => sq_nonneg _) (by rw [f.one_of_mem_closedBall (mem_closedBall_self f.rIn_pos.le)]; /-> ⊢ 1 ^ 2 ≠ 0 -/ simp)
    refine ⟨_, Test.cx (u := fun x => f x * (√(∫ x, f x ^ 2))⁻¹) ⟨f.contDiff.mul contDiff_const, f.hasCompactSupport.mul_right⟩,
      fun ξ h => by simp [f.zero_of_le_dist (x := ξ) (by simpa using h)], ?_⟩
    --> ⊢ ∫⁻ (ξ : Space), oR (‖↑(↑f ξ * (√(∫ (x : Space), ↑f x ^ 2))⁻¹)‖ ^ 2) = 1
    simp only [Complex.norm_real, norm_eq_abs, sq_abs]
    --> ⊢ ∫⁻ (ξ : Space), oR ((↑f ξ * (√(∫ (x : Space), ↑f x ^ 2))⁻¹) ^ 2) = 1
    rw [oR_int_sq (L.mul_const _)]
    --> ⊢ oR (∫ (x : Space), (↑f x * (√(∫ (x : Space), ↑f x ^ 2))⁻¹) ^ 2) = 1
    simp only [mul_pow, integral_mul_const, inv_pow, sq_sqrt p.le, mul_inv_cancel₀ p.ne', ENNReal.ofReal_one]
  have := hb.fsm.continuous
  --> this : Continuous (𝓕 b)
  refine ⟨fun x => ‖𝓕 b x‖ ^ 2, by fun_prop, fun _ => sq_nonneg _, (planch hb).trans h1, ?_, fun s hs => ?_⟩
  --> ⊢ ∃ C > 0, ∀ (N : ℕ) (S : Finset (Fin N)) (x : Fin N → Space), … → ∑ i ∈ S, (fun x => ‖𝓕 b x‖ ^ 2) (x i) ≤ C
  · obtain ⟨g, hg⟩ := hb.schw; rw [hg]; /-> g : SchwartzMap Space ℂ;  hg : 𝓕 b = ⇑g  ⊢ ∃ C > 0, ∀ (N : ℕ) (S : Finset (Fin N)) (x : Fin N → Space), … → ∑ i ∈ S, (fun x => ‖g x‖ ^ 2) (x i) ≤ C -/ exact schw_sep g
  --> s : ℝ;  hs : s > 0
  --> ⊢ ∃ b_1, Test b_1 ∧ (∀ (ξ : Space), s ≤ ‖ξ‖ → b_1 ξ = 0) ∧ ∀ (x : Space), ‖𝓕 b_1 x‖ ^ 2 = s ^ 3 * (fun x => ‖𝓕 b x‖ ^ 2) (s • x)
  refine ⟨fun ξ => ((√(s ^ 3))⁻¹ : ℝ) * b (s⁻¹ • ξ), ⟨contDiff_const.mul (hb.sm.comp (by fun_prop)),
    (hb.cs.comp_smul (by positivity)).mul_left⟩, fun ξ h => ?_, fun x => ?_⟩
  --> ξ : Space;  h : s ≤ ‖ξ‖  ⊢ (fun ξ => ↑(√(s ^ 3))⁻¹ * b (s⁻¹ • ξ)) ξ = 0
  · simp only; rw [h0, mul_zero]
    --> ⊢ 1 ≤ ‖s⁻¹ • ξ‖
    rwa [norm_smul, norm_of_nonneg (by positivity), le_inv_mul_iff₀ hs, mul_one]
  --> x : Space
  --> ⊢ ‖𝓕 (fun ξ => ↑(√(s ^ 3))⁻¹ * b (s⁻¹ • ξ)) x‖ ^ 2 = s ^ 3 * (fun x => ‖𝓕 b x‖ ^ 2) (s • x)
  have : 𝓕 (fun ξ => ((√(s ^ 3))⁻¹ : ℝ) * b (s⁻¹ • ξ)) x = ((√(s ^ 3))⁻¹ : ℝ) * (s ^ 3 • 𝓕 b (s • x)) := by
    have := fun f : Space → ℂ => Measure.integral_comp_inv_smul_of_nonneg volume f hs.le
    --> this : ∀ (f : Space → ℂ), ∫ (x : Space), f (s⁻¹ • x) = s ^ Module.finrank ℝ Space • ∫ (x : Space), f x
    rw [finrank_euclideanSpace_fin] at this
    --> this : ∀ (f : Space → ℂ), ∫ (x : Space), f (s⁻¹ • x) = s ^ 3 • ∫ (x : Space), f x
    rw [fourier_eq', fourier_eq', ← this, ← integral_const_mul]
    --> ⊢ ∫ (v : Space), Complex.exp (↑(-2 * π * ⟪v, x⟫) * Complex.I) • (↑(√(s ^ 3))⁻¹ * b (s⁻¹ • v)) = ∫ (a : Space), ↑(√(s ^ 3))⁻¹ * Complex.exp (↑(-2 * π * ⟪s⁻¹ • a, s • x⟫) * Complex.I) • b (s⁻¹ • a)
    congr 1; ext ξ
    --> ξ : Space
    --> ⊢ Complex.exp (↑(-2 * π * ⟪ξ, x⟫) * Complex.I) • (↑(√(s ^ 3))⁻¹ * b (s⁻¹ • ξ)) = ↑(√(s ^ 3))⁻¹ * Complex.exp (↑(-2 * π * ⟪s⁻¹ • ξ, s • x⟫) * Complex.I) • b (s⁻¹ • ξ)
    rw [real_inner_smul_left, real_inner_smul_right, inv_mul_cancel_left₀ hs.ne', smul_eq_mul, smul_eq_mul]; /-> ⊢ … * (↑(√(s ^ 3))⁻¹ * b (s⁻¹ • ξ)) = ↑(√(s ^ 3))⁻¹ * (Complex.exp (↑(-2 * π * ⟪ξ, x⟫) * Complex.I) * b (s⁻¹ • ξ)) -/ ring
  rw [this, norm_mul, norm_smul, Complex.norm_real]
  --> ⊢ (‖(√(s ^ 3))⁻¹‖ * (‖s ^ 3‖ * ‖𝓕 b (s • x)‖)) ^ 2 = s ^ 3 * (fun x => ‖𝓕 b x‖ ^ 2) (s • x)
  simp only [mul_pow, norm_eq_abs, sq_abs, inv_pow, sq_sqrt (pow_pos hs 3).le]; /-> ⊢ (s ^ 3)⁻¹ * ((s ^ 3) ^ 2 * ‖𝓕 b (s • x)‖ ^ 2) = s ^ 3 * ‖𝓕 b (s • x)‖ ^ 2 -/ field_simp

end Star3
end

noncomputable section
open MeasureTheory Set Function Filter Metric Real
open scoped ENNReal Topology RealInnerProductSpace
namespace Star3

/-! ## A semiclassical lower bound on the kinetic energy, at all scales at once -/

open scoped FourierTransform
variable {N : ℕ}

def high (ψ : Conf N → ℝ) (g : Space → ℂ) (K : ℝ) : ℝ≥0∞ :=
  ∑ i, ∫⁻ X, (∫⁻ p in (ball 0 K)ᶜ, oR (‖𝓕 (fun y => g y * (ψ (update X i y) : ℂ)) p‖ ^ 2)) ∂nu i

lemma threshold {ψ : Conf N → ℝ} (hψ : IsState N ψ) {g : Space → ℂ} (hg : ContDiff ℝ (⊤ : ℕ∞) g) (gi : Integrable g)
    (g1 : ∫⁻ y, oR (‖g y‖ ^ 2) = 1) {h K : ℝ} (gh : ∀ y, ‖g y‖ ^ 2 ≤ h) (hK : 0 ≤ K) (t : ℝ) :
    ∫⁻ X, (if t + h < ∑ j, ‖g (X j)‖ ^ 2 then oR (∑ j, ‖g (X j)‖ ^ 2) else 0) * oR (ψ X ^ 2) ≤
      high ψ g K + ∫⁻ X, (if t < ∑ j, ‖g (X j)‖ ^ 2 then oR (spins * (V3 * K ^ 3)) else 0) * oR (ψ X ^ 2) := by
  have mψ := (state_ferm hψ).meas
  --> mψ : Measurable ψ
  have cg := hg.continuous
  --> cg : Continuous g
  let θ : Conf N → ℝ := fun X => if t < ∑ j, ‖g (X j)‖ ^ 2 then 1 else 0
  have mθ : Measurable θ := by fun_prop
  have hθ := (state_ferm hψ).mul mθ (B := 1) (fun X => by simp only [θ]; /-> X : Conf N  ⊢ |if t < ∑ j, ‖g (X j)‖ ^ 2 then 1 else 0| ≤ 1 -/ split_ifs <;> simp)
    (fun σ X => by simp only [θ, comp_apply, Equiv.sum_comp σ fun j => ‖g (X j)‖ ^ 2])
  --> hθ : Ferm fun X => θ X * ψ X
  let φ : Space → Space → ℂ := fun p y => Complex.exp ((-2 * π * ⟪y, p⟫ : ℝ) * Complex.I) * g y
  have nφ : ∀ p y, ‖φ p y‖ = ‖g y‖ := fun p y => by simp only [φ, norm_mul, Complex.norm_exp_ofReal_mul_I, one_mul]
  let U : Fin N → Conf N → Space → ℝ≥0∞ := fun i X p => oR (‖∫ y, φ p y * (θ (update X i y) * ψ (update X i y) : ℝ)‖ ^ 2)
  have mU : ∀ i, Measurable fun q : Conf N × Space => U i q.1 q.2 := fun i => by simp only [U, φ]; /-> i : Fin N  ⊢ Measurable fun q => oR (‖∫ (y : Space), Complex.exp (↑(-2 * π * ⟪y, q.2⟫) * Complex.I) * g y * ↑(θ (update q.1 i y) * ψ (update q.1 i y))‖ ^ 2) -/ fun_prop
  have h1 : ∀ i, ∫⁻ X, (if t < ∑ j ∈ Finset.univ.erase i, ‖g (X j)‖ ^ 2 then oR (‖g (X i)‖ ^ 2) else 0) * oR (ψ X ^ 2) ≤
      (∫⁻ X, (∫⁻ p in (ball 0 K)ᶜ, oR (‖𝓕 (fun y => g y * (ψ (update X i y) : ℂ)) p‖ ^ 2)) ∂nu i) +
        ∫⁻ p in ball 0 K, ∫⁻ X, U i X p ∂nu i := fun i => by
    --> i : Fin N
    --> ⊢ ∫⁻ (X : Conf N), (if t < ∑ j ∈ Finset.univ.erase i, ‖g (X j)‖ ^ 2 then oR (‖g (X i)‖ ^ 2) else 0) * oR (ψ X ^ 2) ≤ ∫⁻ (X : Conf N), ∫⁻ (p : Space) in (ball 0 K)ᶜ, oR (‖𝓕 (fun y => g y * ↑(ψ (update X i y))) p‖ ^ 2) ∂nu i + ∫⁻ (p : Space) in ball 0 K, ∫⁻ (X : Conf N), U i X p ∂nu i
    rw [← lint_swap (mU i), ← lintegral_add_right _ (meas_lint (mU i)), lint_update i (by fun_prop)]
    --> ⊢ ∫⁻ (X : Conf N), ∫⁻ (y : Space), (if t < ∑ j ∈ Finset.univ.erase i, ‖g (update X i y j)‖ ^ 2 then oR (‖g (update X i y i)‖ ^ 2) else 0) * oR (ψ (update X i y) ^ 2) ∂nu i ≤ ∫⁻ (a : Conf N), (∫⁻ (p : Space) in (ball 0 K)ᶜ, oR (‖𝓕 (fun y => g y * ↑(ψ (update a i y))) p‖ ^ 2)) + ∫⁻ (y : Space) in ball 0 K, U i a y ∂volume ∂nu i
    refine lintegral_mono fun X => ?_
    --> X : Conf N
    --> ⊢ … ≤ (∫⁻ (p : Space) in (ball 0 K)ᶜ, oR (‖𝓕 (fun y => g y * ↑(ψ (update X i y))) p‖ ^ 2)) + ∫⁻ (y : Space) in ball 0 K, U i X y ∂volume
    have : ∀ y, ∑ j ∈ Finset.univ.erase i, ‖g (update X i y j)‖ ^ 2 = ∑ j ∈ Finset.univ.erase i, ‖g (X j)‖ ^ 2 :=
      fun y => Finset.sum_congr rfl fun j hj => by simp [Finset.ne_of_mem_erase hj]
    simp only [this, update_self]
    --> ⊢ ∫⁻ (y : Space), (if t < ∑ j ∈ Finset.univ.erase i, ‖g (X j)‖ ^ 2 then oR (‖g y‖ ^ 2) else 0) * oR (ψ (update X i y) ^ 2) ≤ …
    split_ifs with ht
    swap; /-> ht : ¬t < ∑ j ∈ Finset.univ.erase i, ‖g (X j)‖ ^ 2  ⊢ ∫⁻ (y : Space), 0 * oR (ψ (update X i y) ^ 2) ≤ … -/ · simp
    --> ht : t < ∑ j ∈ Finset.univ.erase i, ‖g (X j)‖ ^ 2
    --> ⊢ ∫⁻ (y : Space), oR (‖g y‖ ^ 2) * oR (ψ (update X i y) ^ 2) ≤ …
    have T := (slice_test hψ i X).cx
    --> T : Test fun x => ↑(ψ (update X i x))
    have := planch (f := fun y => g y * (ψ (update X i y) : ℂ)) ⟨hg.mul T.sm, T.cs.mul_left⟩
    --> this : ∫⁻ (p : Space), oR (‖𝓕 (fun y => g y * ↑(ψ (update X i y))) p‖ ^ 2) = ∫⁻ (x : Space), oR (‖g x * ↑(ψ (update X i x))‖ ^ 2)
    simp only [norm_mul, mul_pow, ENNReal.ofReal_mul (sq_nonneg _), Complex.norm_real, norm_eq_abs, sq_abs] at this
    --> this : … = ∫⁻ (x : Space), oR (‖g x‖ ^ 2) * oR (ψ (update X i x) ^ 2)
    rw [← this, ← lintegral_add_compl _ (measurableSet_ball (x := 0) (ε := K)), add_comm]
    --> ⊢ (∫⁻ (x : Space) in (ball 0 K)ᶜ, oR (‖𝓕 … x‖ ^ 2)) + ∫⁻ (x : Space) in ball 0 K, oR (‖𝓕 (fun y => g y * ↑(ψ (update X i y))) x‖ ^ 2) ≤ (∫⁻ (p : Space) in (ball 0 K)ᶜ, oR (‖𝓕 (fun y => g y * ↑(ψ (update X i y))) p‖ ^ 2)) + …
    have : ∀ y, θ (update X i y) = 1 := fun y => if_pos (by
      --> y : Space  ⊢ t < ∑ j, ‖g (update X i y j)‖ ^ 2
      rw [sum_update fun y => ‖g y‖ ^ 2]; /-> ⊢ t < ‖g y‖ ^ 2 + ∑ j ∈ Finset.univ.erase i, ‖g (X j)‖ ^ 2 -/ linarith [sq_nonneg ‖g y‖])
    simp only [U, this, φ, one_mul, fourier_eq', smul_eq_mul, mul_assoc, le_rfl]
  refine le_trans ?_ ((Finset.sum_le_sum (s := Finset.univ) fun i _ => h1 i).trans ?_)
  --> ⊢ … ≤ ∑ i, ∫⁻ (X : Conf N), (if t < ∑ j ∈ Finset.univ.erase i, ‖g (X j)‖ ^ 2 then oR (‖g (X i)‖ ^ 2) else 0) * oR (ψ X ^ 2)
  · rw [← lintegral_finsetSum _ fun _ _ => by fun_prop]
    --> ⊢ … ≤ ∫⁻ (a : Conf N), ∑ b, (if t < ∑ j ∈ Finset.univ.erase b, ‖g (a j)‖ ^ 2 then oR (‖g (a b)‖ ^ 2) else 0) * oR (ψ a ^ 2)
    refine lintegral_mono fun X => ?_
    --> X : Conf N
    --> ⊢ … ≤ ∑ b, (if t < ∑ j ∈ Finset.univ.erase b, ‖g (X j)‖ ^ 2 then oR (‖g (X b)‖ ^ 2) else 0) * oR (ψ X ^ 2)
    rw [← Finset.sum_mul]; gcongr
    --> ⊢ … ≤ ∑ i, if t < ∑ j ∈ Finset.univ.erase i, ‖g (X j)‖ ^ 2 then oR (‖g (X i)‖ ^ 2) else 0
    split_ifs with ht
    swap; /-> ht : ¬t + h < ∑ j, ‖g (X j)‖ ^ 2  ⊢ 0 ≤ ∑ i, if t < ∑ j ∈ Finset.univ.erase i, ‖g (X j)‖ ^ 2 then oR (‖g (X i)‖ ^ 2) else 0 -/ · simp
    --> ht : t + h < ∑ j, ‖g (X j)‖ ^ 2
    --> ⊢ oR (∑ j, ‖g (X j)‖ ^ 2) ≤ ∑ i, if t < ∑ j ∈ Finset.univ.erase i, ‖g (X j)‖ ^ 2 then oR (‖g (X i)‖ ^ 2) else 0
    rw [ENNReal.ofReal_sum_of_nonneg fun _ _ => sq_nonneg _]
    --> ⊢ ∑ i, oR (‖g (X i)‖ ^ 2) ≤ ∑ i, if t < ∑ j ∈ Finset.univ.erase i, ‖g (X j)‖ ^ 2 then oR (‖g (X i)‖ ^ 2) else 0
    refine Finset.sum_le_sum fun i hi => ?_
    --> i : Fin N;  hi : i ∈ Finset.univ
    --> ⊢ oR (‖g (X i)‖ ^ 2) ≤ if t < ∑ j ∈ Finset.univ.erase i, ‖g (X j)‖ ^ 2 then oR (‖g (X i)‖ ^ 2) else 0
    rw [if_pos]; rw [Finset.sum_erase_eq_sub hi]; /-> ⊢ t < ∑ x, ‖g (X x)‖ ^ 2 - ‖g (X i)‖ ^ 2 -/ linarith [gh (X i)]
  --> ⊢ ∑ i, (∫⁻ (X : Conf N), ∫⁻ (p : Space) in (ball 0 K)ᶜ, oR (‖𝓕 (fun y => g y * ↑(ψ (update X i y))) p‖ ^ 2) ∂nu i + ∫⁻ (p : Space) in ball 0 K, ∫⁻ (X : Conf N), U i X p ∂nu i) ≤ …
  rw [Finset.sum_add_distrib]
  --> ⊢ ∑ x, ∫⁻ (X : Conf N), ∫⁻ (p : Space) in (ball 0 K)ᶜ, oR (‖𝓕 (fun y => g y * ↑(ψ (update X x y))) p‖ ^ 2) ∂nu x + ∑ x, ∫⁻ (p : Space) in ball 0 K, ∫⁻ (X : Conf N), U x X p ∂nu x ≤ …
  refine add_le_add le_rfl ?_
  --> ⊢ ∑ x, ∫⁻ (p : Space) in ball 0 K, ∫⁻ (X : Conf N), U x X p ∂nu x ≤ ∫⁻ (X : Conf N), (if t < ∑ j, ‖g (X j)‖ ^ 2 then oR (↑spins * (V3 * K ^ 3)) else 0) * oR (ψ X ^ 2)
  rw [← lintegral_finsetSum _ fun i _ => (mU i).lintegral_prod_left']
  --> ⊢ ∫⁻ (a : Space) in ball 0 K, ∑ b, ∫⁻ (x : Conf N), U b (x, a).1 (x, a).2 ∂nu b ∂volume ≤ …
  refine (lintegral_mono fun p => pauli_cx hθ (φ := φ p) (by fun_prop)
    (gi.mono (by fun_prop) (.of_forall fun y => (nφ p y).le)) (by simpa only [nφ] using g1)).trans ?_
  --> ⊢ ∫⁻ (a : Space) in ball 0 K, ↑spins * ∫⁻ (X : Conf N), oR ((θ X * ψ X) ^ 2) ∂volume ≤ …
  rw [setLIntegral_const, vol_ball _ hK, mul_right_comm, ← lintegral_const_mul' _ _ (by finiteness)]
  --> ⊢ ∫⁻ (a : Conf N), ↑spins * oR (V3 * K ^ 3) * oR ((θ a * ψ a) ^ 2) ≤ …
  refine lintegral_mono fun X => ?_
  --> X : Conf N  ⊢ ↑spins * oR (V3 * K ^ 3) * oR ((θ X * ψ X) ^ 2) ≤ …
  rw [ENNReal.ofReal_mul (Nat.cast_nonneg _), ENNReal.ofReal_natCast]
  --> ⊢ … ≤ (if t < ∑ j, ‖g (X j)‖ ^ 2 then ↑spins * oR (V3 * K ^ 3) else 0) * oR (ψ X ^ 2)
  simp only [θ]; /-> ⊢ ↑spins * oR (V3 * K ^ 3) * oR (((if t < ∑ j, ‖g (X j)‖ ^ 2 then 1 else 0) * ψ X) ^ 2) ≤ … -/ split_ifs <;> simp

lemma threshold_sum {ψ : Conf N → ℝ} (mψ : Measurable ψ) {n : Conf N → ℝ} (mn : Measurable n) {c h : ℝ} {A : ℝ≥0∞}
    (hc : 0 ≤ c) (hh : 0 ≤ h)
    (H : ∀ t, ∫⁻ X, (if t + h < n X then oR (n X) else 0) * oR (ψ X ^ 2) ≤
      A + ∫⁻ X, (if t < n X then oR c else 0) * oR (ψ X ^ 2)) (J : ℕ) :
    J * ∫⁻ X, oR (n X - (c + J * h)) * oR (ψ X ^ 2) ≤ J * A + ∫⁻ X, (if c < n X then oR c else 0) * oR (ψ X ^ 2) := by
  suffices ∀ j : ℕ, j ≤ J → j * (∫⁻ X, oR (n X - (c + J * h)) * oR (ψ X ^ 2)) +
      ∫⁻ X, (if c + j * h < n X then oR c else 0) * oR (ψ X ^ 2) ≤
      j * A + ∫⁻ X, (if c < n X then oR c else 0) * oR (ψ X ^ 2) from le_self_add.trans (this J le_rfl)
  intro j
  --> j : ℕ
  --> ⊢ j ≤ J → (↑j * ∫⁻ (X : Conf N), oR (n X - (c + ↑J * h)) * oR (ψ X ^ 2)) + ∫⁻ (X : Conf N), (if c + ↑j * h < n X then oR c else 0) * oR (ψ X ^ 2) ≤ ↑j * A + ∫⁻ (X : Conf N), (if c < n X then oR c else 0) * oR (ψ X ^ 2)
  induction j with
  --> ⊢ 0 ≤ J → (↑0 * …) + ∫⁻ (X : Conf N), (if c + ↑0 * h < n X then oR c else 0) * oR (ψ X ^ 2) ≤ ↑0 * A + …
  | zero => simp
  | succ j ih =>
    --> ih : j ≤ J → (↑j * ∫⁻ (X : Conf N), oR (n X - (c + ↑J * h)) * oR (ψ X ^ 2)) + ∫⁻ (X : Conf N), (if c + ↑j * h < n X then oR c else 0) * oR (ψ X ^ 2) ≤ ↑j * A + ∫⁻ (X : Conf N), (if c < n X then oR c else 0) * oR (ψ X ^ 2)
    --> ⊢ j + 1 ≤ J → (↑(j + 1) * …) + ∫⁻ (X : Conf N), (if c + ↑(j + 1) * h < n X then oR c else 0) * oR (ψ X ^ 2) ≤ ↑(j + 1) * A + …
    intro hj
    --> hj : j + 1 ≤ J
    have hj' : (j + 1) * h ≤ J * h := by gcongr; /-> ⊢ ↑j + 1 ≤ ↑J -/ exact_mod_cast hj
    rw [Nat.cast_succ, add_one_mul, add_one_mul, add_comm _ A, add_assoc, add_assoc]
    --> ⊢ (↑j * …) + ((∫⁻ (X : Conf N), oR (n X - (c + ↑J * h)) * oR (ψ X ^ 2)) + …) ≤ A + (↑j * A + …)
    grw [← ih (by omega)]
    --> ⊢ … ≤ A + ((↑j * ∫⁻ (X : Conf N), oR (n X - (c + ↑J * h)) * oR (ψ X ^ 2)) + ∫⁻ (X : Conf N), (if c + ↑j * h < n X then oR c else 0) * oR (ψ X ^ 2))
    rw [add_left_comm A]
    --> ⊢ (↑j * ∫⁻ (X : Conf N), oR (n X - (c + ↑J * h)) * oR (ψ X ^ 2)) + ((∫⁻ (X : Conf N), oR (n X - (c + ↑J * h)) * oR (ψ X ^ 2)) + ∫⁻ (X : Conf N), (if c + ↑(j + 1) * h < n X then oR c else 0) * oR (ψ X ^ 2)) ≤ (↑j * ∫⁻ (X : Conf N), oR (n X - (c + ↑J * h)) * oR (ψ X ^ 2)) + (A + ∫⁻ (X : Conf N), (if c + ↑j * h < n X then oR c else 0) * oR (ψ X ^ 2))
    refine add_le_add le_rfl (le_trans ?_ (H _))
    --> ⊢ … + … ≤ ∫⁻ (X : Conf N), (if c + ↑j * h + h < n X then oR (n X) else 0) * oR (ψ X ^ 2)
    rw [← lintegral_add_left (by fun_prop)]
    --> ⊢ ∫⁻ (a : Conf N), oR (n a - (c + ↑J * h)) * oR (ψ a ^ 2) + (if c + ↑(j + 1) * h < n a then oR c else 0) * oR (ψ a ^ 2) ≤ …
    refine lintegral_mono fun X => ?_
    --> X : Conf N
    --> ⊢ oR (n X - (c + ↑J * h)) * oR (ψ X ^ 2) + (if c + ↑(j + 1) * h < n X then oR c else 0) * oR (ψ X ^ 2) ≤ …
    rw [← add_mul, Nat.cast_succ, add_one_mul, ← add_assoc]; gcongr
    --> ⊢ (oR (n X - (c + ↑J * h)) + if c + ↑j * h + h < n X then oR c else 0) ≤ if c + ↑j * h + h < n X then oR (n X) else 0
    have : 0 ≤ j * h := by positivity
    split_ifs with h1
    --> h1 : c + ↑j * h + h < n X  ⊢ oR (n X - (c + ↑J * h)) + oR c ≤ oR (n X)
    · grw [show n X - (c + J * h) ≤ n X - c by linarith]
      --> ⊢ oR (n X - c) + oR c ≤ oR (n X)
      rw [← ENNReal.ofReal_add (by linarith) hc, sub_add_cancel]
    --> h1 : ¬c + ↑j * h + h < n X  ⊢ oR (n X - (c + ↑J * h)) + 0 ≤ 0
    · rw [ENNReal.ofReal_of_nonpos (by linarith)]; /-> ⊢ 0 + 0 ≤ 0 -/ simp

def NN (ψ : Conf N → ℝ) (k : ℝ) : ℝ≥0∞ :=
  ∑ i, ∫⁻ X, (∫⁻ p, if k < ‖p‖ then oR (‖𝓕 (fun y : Space => (ψ (update X i y) : ℂ)) p‖ ^ 2) else 0) ∂nu i

lemma NN_int {ψ : Conf N → ℝ} (hψ : IsState N ψ) : oR (2 * π) * ∫⁻ k in Ioi 0, NN ψ k = TT ψ := by
  have mψ := (state_ferm hψ).meas
  --> mψ : Measurable ψ
  unfold NN TT
  --> ⊢ oR (2 * π) * ∫⁻ (k : ℝ) in Ioi 0, ∑ i, ∫⁻ (X : Conf N), ∫⁻ (p : Space), if k < ‖p‖ then oR (‖𝓕 (fun y => ↑(ψ (update X i y))) p‖ ^ 2) else 0 ∂nu i = ∑ i, Ti ψ i
  rw [lintegral_finsetSum _ fun _ _ => by simp only [fourier_eq']; fun_prop, Finset.mul_sum]
  --> ⊢ ∑ i, oR (2 * π) * ∫⁻ (a : ℝ) in Ioi 0, ∫⁻ (X : Conf N), ∫⁻ (p : Space), if a < ‖p‖ then … else 0 ∂nu i = ∑ i, Ti ψ i
  refine Finset.sum_congr rfl fun i _ => ?_
  --> i : Fin N;  x✝ : i ∈ Finset.univ
  --> ⊢ oR (2 * π) * ∫⁻ (a : ℝ) in Ioi 0, ∫⁻ (X : Conf N), ∫⁻ (p : Space), if a < ‖p‖ then oR (‖𝓕 (fun y => ↑(ψ (update X i y))) p‖ ^ 2) else 0 ∂nu i = Ti ψ i
  rw [lint_swap (by simp only [fourier_eq']; fun_prop), Ti_eq mψ, ← lintegral_const_mul' _ _ (by finiteness)]
  --> ⊢ ∫⁻ (a : Conf N), oR (2 * π) * ∫⁻ (x : ℝ) in Ioi 0, ∫⁻ (p : Space), if x < ‖p‖ then oR (‖𝓕 (fun y => ↑(ψ (update a i y))) p‖ ^ 2) else 0 ∂nu i = ∫⁻ (X : Conf N), T1 fun y => ψ (update X i y) ∂nu i
  refine lintegral_congr fun X => ?_
  --> X : Conf N
  --> ⊢ (oR (2 * π) * ∫⁻ (x : ℝ) in Ioi 0, ∫⁻ (p : Space), if x < ‖p‖ then oR (‖𝓕 (fun y => ↑(ψ (update X i y))) p‖ ^ 2) else 0) = T1 fun y => ψ (update X i y)
  rw [T1_fourier (slice_test hψ i X), lint_swap (by simp only [fourier_eq']; /-> ⊢ Measurable fun p => if p.1 < ‖p.2‖ then oR (‖∫ (v : Space), Complex.exp (↑(-2 * π * ⟪v, p.2⟫) * Complex.I) • ↑(ψ (update X i v))‖ ^ 2) else 0 -/ fun_prop)]
  --> ⊢ (oR (2 * π) * ∫⁻ (y : Space), ∫⁻ (x : ℝ) in Ioi 0, if x < ‖y‖ then oR (‖𝓕 (fun y => ↑(ψ (update X i y))) y‖ ^ 2) else 0) = oR (2 * π) * ∫⁻ (p : Space), oR ‖p‖ * oR (‖𝓕 (fun x => ↑(ψ (update X i x))) p‖ ^ 2)
  congr 1; refine lintegral_congr fun p => ?_
  --> p : Space
  --> ⊢ (∫⁻ (x : ℝ) in Ioi 0, if x < ‖p‖ then oR (‖𝓕 (fun y => ↑(ψ (update X i y))) p‖ ^ 2) else 0) = …
  rw [lint_cut, setLIntegral_const, volume_Ioo, sub_zero, mul_comm]

lemma scaled_int {G : Space → ℝ} (hG : Continuous G) (G1 : ∫⁻ x, oR (G x) = 1) {s : ℝ} (hs : 0 < s) :
    ∫⁻ x, oR (s ^ 3 * G (s • x)) = 1 := by
  simp only [ENNReal.ofReal_mul (pow_pos hs 3).le]
  --> ⊢ ∫⁻ (x : Space), oR (s ^ 3) * oR (G (s • x)) = 1
  rw [lint_scale hs (fun x => oR (G x)) (by fun_prop), G1]

/-- A classical function of the positions that lies below the kinetic energy. -/
def KK (G : Space → ℝ) (c : ℝ) (X : Conf N) : ℝ≥0∞ :=
  ∫⁻ k in Ioi (0 : ℝ), ∫⁻ z, oR (∑ i, k ^ 3 * G (k • (X i - z)) - c * k ^ 3)

theorem semi {c η : ℝ} (hc : spins * V3 < c) (hη : 0 < η) :
    ∃ G : Space → ℝ, Continuous G ∧ (∀ x, 0 ≤ G x) ∧ ∫⁻ x, oR (G x) = 1 ∧ ∀ N (ψ : Conf N → ℝ), IsState N ψ →
      ∫⁻ X, KK G c X * oR (ψ X ^ 2) ≤ oR (2 * π)⁻¹ * TT ψ + oR η * RE ψ := by
  have V := V3_pos
  --> V : 0 < V3
  obtain ⟨G, cG, G0, G1, ⟨C, C0, hC⟩, hb⟩ := profile
  --> G : Space → ℝ;  cG : Continuous G;  G0 : ∀ (x : Space), 0 ≤ G x;  G1 : ∫⁻ (x : Space), oR (G x) = 1
  --> hb : ∀ s > 0, ∃ b, Test b ∧ (∀ (ξ : Space), s ≤ ‖ξ‖ → b ξ = 0) ∧ ∀ (x : Space), ‖𝓕 b x‖ ^ 2 = s ^ 3 * G (s • x)
  --> C : ℝ;  C0 : C > 0
  --> hC : ∀ (N : ℕ) (S : Finset (Fin N)) (x : Fin N → Space), (∀ i ∈ S, ∀ j ∈ S, i ≠ j → 1 ≤ dist (x i) (x j)) → ∑ i ∈ S, G (x i) ≤ C
  have q0 : (0 : ℝ) < spins := Nat.cast_pos.2 spins_pos
  obtain ⟨M, M0, m1, m2, m3⟩ : ∃ M : ℕ, 0 < M ∧ spins * (V3 * (1 + (M : ℝ)⁻¹) ^ 3) + C * (M : ℝ)⁻¹ < c ∧
      2 * C * (M : ℝ)⁻¹ ^ 3 < spins * (V3 * (1 + (M : ℝ)⁻¹) ^ 3) ∧ 2 * (M : ℝ)⁻¹ < η := by
    have : ∀ᶠ e : ℝ in 𝓝 0, spins * (V3 * (1 + e) ^ 3) + C * e < c ∧ 2 * C * e ^ 3 < spins * (V3 * (1 + e) ^ 3) ∧ 2 * e < η := by
      refine .and ?_ (.and ?_ ?_) <;> refine ContinuousAt.eventually_lt (by fun_prop) (by fun_prop) ?_ <;> nlinarith
    exact ((eventually_gt_atTop 0).and (tendsto_inv_atTop_nhds_zero_nat.eventually this)).exists
  obtain ⟨e, he⟩ : ∃ e, (M : ℝ)⁻¹ = e := ⟨_, rfl⟩
  have e0 : 0 < e := by rw [← he]; /-> ⊢ 0 < (↑M)⁻¹ -/ positivity
  have Me : (M : ℝ) = e⁻¹ := by rw [← he, inv_inv]
  rw [he] at m1 m2 m3
  --> m3 : 2 * e < η;  m2 : 2 * C * e ^ 3 < ↑spins * (V3 * (1 + e) ^ 3)
  --> m1 : ↑spins * (V3 * (1 + e) ^ 3) + C * e < c
  refine ⟨fun x => e ^ 3 * G (e • x), by fun_prop, fun x => mul_nonneg (by positivity) (G0 _), scaled_int cG G1 e0, fun N ψ hψ => ?_⟩
  --> N : ℕ;  ψ : Conf N → ℝ;  hψ : IsState N ψ
  --> ⊢ ∫⁻ (X : Conf N), KK (fun x => e ^ 3 * G (e • x)) c X * oR (ψ X ^ 2) ≤ oR (2 * π)⁻¹ * TT ψ + oR η * RE ψ
  have mψ := (state_ferm hψ).meas
  --> mψ : Measurable ψ
  have key : ∀ k ∈ Ioi (0 : ℝ), (M ^ 2 : ℕ) * ∫⁻ X, (∫⁻ z, oR (∑ i, k ^ 3 * (e ^ 3 * G (e • k • (X i - z))) - c * k ^ 3)) * oR (ψ X ^ 2) ≤
      (M ^ 2 : ℕ) * NN ψ k + oR 2 * FF ψ (e * k) := fun k (hk : 0 < k) => by
    --> k : ℝ;  hk : 0 < k
    --> ⊢ ↑(M ^ 2) * ∫⁻ (X : Conf N), (∫⁻ (z : Space), oR (∑ i, k ^ 3 * (e ^ 3 * G (e • k • (X i - z))) - c * k ^ 3)) * oR (ψ X ^ 2) ≤ ↑(M ^ 2) * NN ψ k + oR 2 * FF ψ (e * k)
    have s0 := mul_pos e0 hk
    --> s0 : 0 < e * k
    obtain ⟨b, tb, b0, bG⟩ := hb _ s0
    --> b : Space → ℂ;  tb : Test b;  b0 : ∀ (ξ : Space), e * k ≤ ‖ξ‖ → b ξ = 0
    --> bG : ∀ (x : Space), ‖𝓕 b x‖ ^ 2 = (e * k) ^ 3 * G ((e * k) • x)
    have n1 : ∫⁻ x, oR (‖𝓕 b x‖ ^ 2) = 1 := by simp only [bG]; /-> ⊢ ∫⁻ (x : Space), oR ((e * k) ^ 3 * G ((e * k) • x)) = 1 -/ exact scaled_int cG G1 s0
    have cg := tb.fsm.continuous
    --> cg : Continuous (𝓕 b)
    have hi : ∫⁻ z, high ψ (fun y => 𝓕 b (y - z)) (k + e * k) ≤ NN ψ k := by
      unfold high NN
      --> ⊢ ∫⁻ (z : Space), ∑ i, ∫⁻ (X : Conf N), ∫⁻ (p : Space) in (ball 0 (k + e * k))ᶜ, oR (‖𝓕 (fun y => (fun y => 𝓕 b (y - z)) y * ↑(ψ (update X i y))) p‖ ^ 2) ∂nu i ≤ ∑ i, ∫⁻ (X : Conf N), ∫⁻ (p : Space), if k < ‖p‖ then oR (‖𝓕 (fun y => ↑(ψ (update X i y))) p‖ ^ 2) else 0 ∂nu i
      rw [lintegral_finsetSum _ fun _ _ => by generalize 𝓕 b = g at cg; simp only [fourier_eq']; /-> x✝¹ : Fin N;  x✝ : x✝¹ ∈ Finset.univ;  g : Space → ℂ;  cg : Continuous g  ⊢ Measurable fun z => ∫⁻ (X : Conf N), ∫⁻ (p : Space) in (ball 0 (k + e * k))ᶜ, oR (‖∫ (v : Space), Complex.exp (↑(-2 * π * ⟪v, p⟫) * Complex.I) • (g (v - z) * ↑(ψ (update X x✝¹ v)))‖ ^ 2) ∂nu x✝¹ -/ fun_prop]
      --> ⊢ ∑ b_1, ∫⁻ (a : Space), ∫⁻ (X : Conf N), ∫⁻ (p : Space) in (ball 0 (k + e * k))ᶜ, oR (‖𝓕 (fun y => (fun y => 𝓕 b (y - a)) y * ↑(ψ (update X b_1 y))) p‖ ^ 2) ∂nu b_1 ≤ …
      refine Finset.sum_le_sum fun i _ => ?_
      --> i : Fin N;  x✝ : i ∈ Finset.univ
      --> ⊢ ∫⁻ (a : Space), ∫⁻ (X : Conf N), ∫⁻ (p : Space) in (ball 0 (k + e * k))ᶜ, oR (‖𝓕 (fun y => (fun y => 𝓕 b (y - a)) y * ↑(ψ (update X i y))) p‖ ^ 2) ∂nu i ≤ …
      rw [lint_swap (by generalize 𝓕 b = g at cg; simp only [fourier_eq']; /-> g : Space → ℂ;  cg : Continuous g  ⊢ Measurable fun p => ∫⁻ (p_1 : Space) in (ball 0 (k + e * k))ᶜ, oR (‖∫ (v : Space), Complex.exp (↑(-2 * π * ⟪v, p_1⟫) * Complex.I) • (g (v - p.1) * ↑(ψ (update p.2 i v)))‖ ^ 2) -/ fun_prop)]
      --> ⊢ ∫⁻ (y : Conf N), ∫⁻ (x : Space), ∫⁻ (p : Space) in (ball 0 (k + e * k))ᶜ, oR (‖𝓕 (fun y_1 => (fun y => 𝓕 b (y - x)) y_1 * ↑(ψ (update y i y_1))) p‖ ^ 2) ∂nu i ≤ …
      exact lintegral_mono fun X => coh_high tb (slice_test hψ i X).cx (planch tb ▸ n1) b0 k
    have sg := tb.fsm
    --> sg : ContDiff ℝ (↑⊤) (𝓕 b)
    have ig := tb.fint
    --> ig : Integrable (𝓕 b) volume
    generalize 𝓕 b = g at *
    --> g : Space → ℂ;  bG : ∀ (x : Space), ‖g x‖ ^ 2 = (e * k) ^ 3 * G ((e * k) • x)
    --> n1 : ∫⁻ (x : Space), oR (‖g x‖ ^ 2) = 1;  cg : Continuous g
    --> hi : ∫⁻ (z : Space), high ψ (fun y => g (y - z)) (k + e * k) ≤ NN ψ k;  sg : ContDiff ℝ (↑⊤) g
    --> ig : Integrable g volume
    have gh : ∀ y, ‖g y‖ ^ 2 ≤ (e * k) ^ 3 * C := fun y => by
      --> y : Space  ⊢ ‖g y‖ ^ 2 ≤ (e * k) ^ 3 * C
      rw [bG]; gcongr; /-> ⊢ G ((e * k) • y) ≤ C -/ simpa using hC 1 Finset.univ (fun _ => (e * k) • y) (by simp)
    have h := lintegral_mono (μ := volume) fun z => threshold_sum mψ (by fun_prop) (by positivity) (by positivity)
      (threshold hψ (g := fun y => g (y - z)) (sg.comp (by fun_prop)) (ig.comp_sub_right z)
        ((lintegral_sub_right_eq_self _ z).trans n1) (fun y => gh _) (add_pos hk s0).le) (M ^ 2)
    --> h : ∫⁻ (a : Space), ↑(M ^ 2) * ∫⁻ (X : Conf N), oR (∑ j, ‖g (X j - a)‖ ^ 2 - (↑spins * (V3 * (k + e * k) ^ 3) + ↑(M ^ 2) * ((e * k) ^ 3 * C))) * oR (ψ X ^ 2) ≤ ∫⁻ (a : Space), ↑(M ^ 2) * high ψ (fun y => g (y - a)) (k + e * k) + ∫⁻ (X : Conf N), (if ↑spins * (V3 * (k + e * k) ^ 3) < ∑ j, ‖g (X j - a)‖ ^ 2 then oR (↑spins * (V3 * (k + e * k) ^ 3)) else 0) * oR (ψ X ^ 2)
    rw [lintegral_add_right _ (by fun_prop), lintegral_const_mul' _ _ (by finiteness),
      lintegral_const_mul' _ _ (by finiteness)] at h
    --> h : ↑(M ^ 2) * ∫⁻ (a : Space) (X : Conf N), … ≤ (↑(M ^ 2) * ∫⁻ (a : Space), …) + ∫⁻ (a : Space) (X : Conf N), …
    refine le_trans (mul_le_mul_right ?_ _) (h.trans (add_le_add (mul_le_mul_right hi _) ?_))
    --> ⊢ … ≤ ∫⁻ (a : Space) (X : Conf N), oR (∑ j, ‖g (X j - a)‖ ^ 2 - (↑spins * (V3 * (k + e * k) ^ 3) + ↑(M ^ 2) * ((e * k) ^ 3 * C))) * oR (ψ X ^ 2)
    · rw [lint_swap (by fun_prop)]
      --> ⊢ … ≤ ∫⁻ (y : Conf N) (x : Space), oR (∑ j, ‖g (y j - x)‖ ^ 2 - …) * oR (ψ y ^ 2)
      refine lintegral_mono fun X => ?_
      --> X : Conf N  ⊢ … ≤ ∫⁻ (x : Space), oR (∑ j, ‖g (X j - x)‖ ^ 2 - …) * oR (ψ X ^ 2)
      rw [lintegral_mul_const' _ _ (by finiteness)]
      --> ⊢ … ≤ (∫⁻ (a : Space), oR (∑ j, ‖g (X j - a)‖ ^ 2 - …)) * oR (ψ X ^ 2)
      refine mul_le_mul_left (lintegral_mono fun z => ENNReal.ofReal_le_ofReal (sub_le_sub (Finset.sum_le_sum fun i _ => ?_) ?_)) _
      --> z : Space;  i : Fin N;  x✝ : i ∈ Finset.univ
      --> ⊢ k ^ 3 * (e ^ 3 * G (e • k • (X i - z))) ≤ ‖g (X i - z)‖ ^ 2
      · rw [bG, smul_smul]; apply le_of_eq; /-> ⊢ k ^ 3 * (e ^ 3 * G ((e * k) • (X i - z))) = (e * k) ^ 3 * G ((e * k) • (X i - z)) -/ ring
      --> z : Space  ⊢ ↑spins * (V3 * (k + e * k) ^ 3) + ↑(M ^ 2) * ((e * k) ^ 3 * C) ≤ c * k ^ 3
      · grw [← m1]; rw [Nat.cast_pow, Me]; apply le_of_eq; /-> ⊢ ↑spins * (V3 * (k + e * k) ^ 3) + e⁻¹ ^ 2 * ((e * k) ^ 3 * C) = (↑spins * (V3 * (1 + e) ^ 3) + C * e) * k ^ 3 -/ field_simp
    --> ⊢ ∫⁻ (a : Space) (X : Conf N), (if ↑spins * (V3 * (k + e * k) ^ 3) < ∑ j, ‖g (X j - a)‖ ^ 2 then oR (↑spins * (V3 * (k + e * k) ^ 3)) else 0) * oR (ψ X ^ 2) ≤ oR 2 * FF ψ (e * k)
    rw [lint_swap (by fun_prop), FF, ← lintegral_const_mul' _ _ (by finiteness)]
    --> ⊢ ∫⁻ (y : Conf N) (x : Space), (if ↑spins * (V3 * (k + e * k) ^ 3) < ∑ j, ‖g (y j - x)‖ ^ 2 then … else 0) * oR (ψ y ^ 2) ≤ ∫⁻ (a : Conf N), oR 2 * (cnt a (e * k) * oR (ψ a ^ 2))
    refine lintegral_mono_ae (ae_inj.mono fun X hX => ?_)
    --> X : Conf N;  hX : Injective X
    --> ⊢ ∫⁻ (x : Space), (if ↑spins * (V3 * (k + e * k) ^ 3) < ∑ j, ‖g (X j - x)‖ ^ 2 then … else 0) * oR (ψ X ^ 2) ≤ oR 2 * (cnt X (e * k) * oR (ψ X ^ 2))
    rw [lintegral_mul_const' _ _ (by finiteness), ← mul_assoc (oR 2)]
    --> ⊢ (∫⁻ (a : Space), if ↑spins * (V3 * (k + e * k) ^ 3) < ∑ j, ‖g (X j - a)‖ ^ 2 then … else 0) * oR (ψ X ^ 2) ≤ oR 2 * cnt X (e * k) * oR (ψ X ^ 2)
    refine mul_le_mul_left ?_ _
    --> ⊢ … ≤ oR 2 * cnt X (e * k)
    have : cnt X (e * k) = ∫⁻ z, oR (∑ i with e * k < ww X i, ‖g (X i - z)‖ ^ 2) := by
      simp only [ENNReal.ofReal_sum_of_nonneg fun _ _ => sq_nonneg _]
      --> ⊢ cnt X (e * k) = ∫⁻ (z : Space), ∑ i with e * k < ww X i, oR (‖g (X i - z)‖ ^ 2)
      rw [lintegral_finsetSum _ fun _ _ => by fun_prop, cnt, ← Finset.sum_filter]
      --> ⊢ ∑ a with e * k < ww X a, 1 = ∑ b with e * k < ww X b, ∫⁻ (a : Space), oR (‖g (X b - a)‖ ^ 2)
      exact Finset.sum_congr rfl fun i _ => ((lintegral_sub_left_eq_self _ (X i)).trans n1).symm
    rw [this, ← lintegral_const_mul' _ _ (by finiteness)]
    --> ⊢ … ≤ ∫⁻ (a : Space), oR 2 * oR (∑ i with e * k < ww X i, ‖g (X i - a)‖ ^ 2)
    refine lintegral_mono fun z => ?_
    --> z : Space
    --> ⊢ (if ↑spins * (V3 * (k + e * k) ^ 3) < ∑ j, ‖g (X j - z)‖ ^ 2 then … else 0) ≤ oR 2 * oR (∑ i with e * k < ww X i, ‖g (X i - z)‖ ^ 2)
    split_ifs with hz
    swap; /-> hz : ¬↑spins * (V3 * (k + e * k) ^ 3) < ∑ j, ‖g (X j - z)‖ ^ 2  ⊢ 0 ≤ oR 2 * oR (∑ j with e * k < ww X j, ‖g (X j - z)‖ ^ 2) -/ · simp
    --> hz : ↑spins * (V3 * (k + e * k) ^ 3) < ∑ j, ‖g (X j - z)‖ ^ 2
    --> ⊢ oR (↑spins * (V3 * (k + e * k) ^ 3)) ≤ oR 2 * oR (∑ j with e * k < ww X j, ‖g (X j - z)‖ ^ 2)
    rw [← ENNReal.ofReal_mul two_pos.le]; apply ENNReal.ofReal_le_ofReal
    --> ⊢ ↑spins * (V3 * (k + e * k) ^ 3) ≤ 2 * ∑ j with e * k < ww X j, ‖g (X j - z)‖ ^ 2
    rw [← Finset.sum_filter_add_sum_filter_not _ (fun i => e * k < ww X i)] at hz
    --> hz : ↑spins * (V3 * (k + e * k) ^ 3) < ∑ x with e * k < ww X x, ‖g (X x - z)‖ ^ 2 + ∑ x with ¬e * k < ww X x, ‖g (X x - z)‖ ^ 2
    have : ∑ i with ¬ e * k < ww X i, ‖g (X i - z)‖ ^ 2 ≤ (e * k) ^ 3 * C := by
      simp only [bG, ← Finset.mul_sum]; gcongr
      --> ⊢ ∑ i with ¬e * k < ww X i, G ((e * k) • (X i - z)) ≤ C
      refine hC _ _ _ fun i hi j _ hij => ?_
      --> i : Fin N;  hi : i ∈ {i | ¬e * k < ww X i};  j : Fin N;  x✝ : j ∈ {i | ¬e * k < ww X i};  hij : i ≠ j
      --> ⊢ 1 ≤ dist ((e * k) • (X i - z)) ((e * k) • (X j - z))
      rw [dist_smul₀, norm_of_nonneg s0.le, dist_sub_right]
      --> ⊢ 1 ≤ e * k * dist (X i) (X j)
      exact ww_sep hX hij (by simpa using hi)
    nlinarith [mul_lt_mul_of_pos_right m2 (pow_pos hk 3)]
  have h := setLIntegral_mono' (μ := volume) measurableSet_Ioi key
  --> h : ∫⁻ (x : ℝ) in Ioi 0, ↑(M ^ 2) * ∫⁻ (X : Conf N), (∫⁻ (z : Space), oR (∑ i, x ^ 3 * (e ^ 3 * G (e • x • (X i - z))) - c * x ^ 3)) * oR (ψ X ^ 2) ≤ ∫⁻ (x : ℝ) in Ioi 0, ↑(M ^ 2) * NN ψ x + oR 2 * FF ψ (e * x)
  have := FF_meas mψ
  --> this : Measurable (FF ψ)
  rw [lintegral_add_right _ (by fun_prop), lintegral_const_mul' _ _ (by finiteness), lintegral_const_mul' _ _ (by finiteness),
    lintegral_const_mul' _ _ (by finiteness), FF_int mψ e0, lint_swap (by fun_prop)] at h
  --> h : ↑(M ^ 2) * ∫⁻ (y : Conf N), ∫⁻ (x : ℝ) in Ioi 0, (∫⁻ (z : Space), oR (∑ i, x ^ 3 * (e ^ 3 * G (e • x • (y i - z))) - c * x ^ 3)) * oR (ψ y ^ 2) ≤ (↑(M ^ 2) * ∫⁻ (a : ℝ) in Ioi 0, NN ψ a) + oR 2 * (oR e⁻¹ * RE ψ)
  simp only [lintegral_mul_const' _ _ ENNReal.ofReal_ne_top] at h
  --> h : ↑(M ^ 2) * ∫⁻ (y : Conf N), (∫⁻ (a : ℝ) in Ioi 0, ∫⁻ (z : Space), oR (∑ i, a ^ 3 * (e ^ 3 * G (e • a • (y i - z))) - c * a ^ 3)) * oR (ψ y ^ 2) ≤ …
  refine (ENNReal.mul_le_mul_iff_right (by positivity) (by finiteness)).1 (h.trans ?_)
  --> ⊢ (↑(M ^ 2) * ∫⁻ (a : ℝ) in Ioi 0, NN ψ a) + oR 2 * (oR e⁻¹ * RE ψ) ≤ ↑(M ^ 2) * (oR (2 * π)⁻¹ * TT ψ + oR η * RE ψ)
  rw [← NN_int hψ, ← mul_assoc (oR (2 * π)⁻¹), ← ENNReal.ofReal_mul (by positivity), inv_mul_cancel₀ (by positivity),
    ENNReal.ofReal_one, one_mul, mul_add, ← mul_assoc, ← mul_assoc]
  --> ⊢ … + oR 2 * oR e⁻¹ * RE ψ ≤ (↑(M ^ 2) * ∫⁻ (k : ℝ) in Ioi 0, NN ψ k) + ↑(M ^ 2) * oR η * RE ψ
  gcongr _ + ?_ * _
  --> ⊢ oR 2 * oR e⁻¹ ≤ ↑(M ^ 2) * oR η
  rw [← ENNReal.ofReal_natCast, ← ENNReal.ofReal_mul (by positivity), ← ENNReal.ofReal_mul (by positivity)]
  --> ⊢ oR (2 * e⁻¹) ≤ oR (↑(M ^ 2) * η)
  apply ENNReal.ofReal_le_ofReal
  --> ⊢ 2 * e⁻¹ ≤ ↑(M ^ 2) * η
  grw [← m3]; rw [Nat.cast_pow, Me]; apply le_of_eq; /-> ⊢ 2 * e⁻¹ = e⁻¹ ^ 2 * (2 * e) -/ field_simp

end Star3
end

noncomputable section
open MeasureTheory Set Function Filter Metric Real
open scoped ENNReal Topology RealInnerProductSpace
namespace Star3

/-! ## The sharp inequality for the Coulomb energy reduces to radial densities -/

/-- Chandrasekhar's functional is nonnegative on radial densities of mass at most `ω`. -/
def RadIneq (ω : ℝ) : Prop := ∀ (f : ℝ → ℝ) (R : ℝ), 0 ≤ R → Continuous f → (∀ r, 0 ≤ f r) → (∀ r, R ≤ r → f r = 0) →
  mass f R ≤ ω → ∫ r in 0..R, mass f r * f r * r ≤ 3 / 4 * ∫ r in 0..R, f r ^ (4 / 3 : ℝ) * r ^ 2

lemma mirror {a b : Space} (h : ‖a‖ < ‖b‖) : ∃ σ : Space → Space, Isometry σ ∧ (∀ x, σ (σ x) = x) ∧ σ a = b ∧
    ∀ x y, ‖x‖ ≤ ‖σ x‖ → ‖y‖ ≤ ‖σ y‖ → dist x y ≤ dist (σ x) y := by
  obtain ⟨e, rfl⟩ : ∃ e, b = a + e := ⟨b - a, by simp⟩
  --> ⊢ ∃ σ, Isometry σ ∧ (∀ (x : Space), σ (σ x) = x) ∧ σ a = a + e ∧ …
  have e0 : 0 < ‖e‖ := norm_pos_iff.2 (by rintro rfl; /-> h : ‖a‖ < ‖a + 0‖  ⊢ False -/ simp at h)
  obtain ⟨d, hd⟩ : ∃ d, d = ‖a + e‖ ^ 2 - ‖a‖ ^ 2 := ⟨_, rfl⟩
  have d0 : 0 < d := by nlinarith [norm_nonneg a]
  obtain ⟨l, hl⟩ : ∃ l : Space → ℝ, ∀ x, l x = (d - 2 * ⟪x, e⟫) / ‖e‖ ^ 2 := ⟨_, fun _ => rfl⟩
  have n : ∀ (x : Space) (t : ℝ), ‖x + t • e‖ ^ 2 = ‖x‖ ^ 2 + 2 * (t * ⟪x, e⟫) + t ^ 2 * ‖e‖ ^ 2 := fun x t => by
    --> x : Space;  t : ℝ  ⊢ ‖x + t • e‖ ^ 2 = ‖x‖ ^ 2 + 2 * (t * ⟪x, e⟫) + t ^ 2 * ‖e‖ ^ 2
    rw [norm_add_sq_real, norm_smul, real_inner_smul_right, mul_pow, norm_eq_abs, sq_abs]
  have p : ∀ x, ‖x‖ ≤ ‖x + l x • e‖ → 0 ≤ l x := fun x hx => by
    --> x : Space;  hx : ‖x‖ ≤ ‖x + l x • e‖  ⊢ 0 ≤ l x
    have : ‖x + l x • e‖ ^ 2 = ‖x‖ ^ 2 + l x * d := by rw [n, hl]; field_simp; /-> ⊢ ‖x‖ ^ 2 * ‖e‖ ^ 2 + 2 * ⟪x, e⟫ * (d - 2 * ⟪x, e⟫) + (d - 2 * ⟪x, e⟫) ^ 2 = ‖x‖ ^ 2 * ‖e‖ ^ 2 + d * (d - 2 * ⟪x, e⟫) -/ ring
    nlinarith [pow_le_pow_left₀ (norm_nonneg x) hx 2]
  refine ⟨fun x => x + l x • e, .of_dist_eq fun x y => ?_, fun x => ?_, ?_, fun x y hx hy => ?_⟩
  --> x y : Space  ⊢ dist (x + l x • e) (y + l y • e) = dist x y
  · rw [← sq_eq_sq₀ dist_nonneg dist_nonneg, dist_eq_norm, dist_eq_norm, add_sub_add_comm, ← sub_smul, n, hl, hl, inner_sub_left]
    --> ⊢ ‖x - y‖ ^ 2 + 2 * (((d - 2 * ⟪x, e⟫) / ‖e‖ ^ 2 - (d - 2 * ⟪y, e⟫) / ‖e‖ ^ 2) * (⟪x, e⟫ - ⟪y, e⟫)) + ((d - 2 * ⟪x, e⟫) / ‖e‖ ^ 2 - (d - 2 * ⟪y, e⟫) / ‖e‖ ^ 2) ^ 2 * ‖e‖ ^ 2 = ‖x - y‖ ^ 2
    field_simp; /-> ⊢ ‖x - y‖ ^ 2 * ‖e‖ ^ 2 + 2 * (d - 2 * ⟪x, e⟫ - (d - 2 * ⟪y, e⟫)) * (⟪x, e⟫ - ⟪y, e⟫) + (d - 2 * ⟪x, e⟫ - (d - 2 * ⟪y, e⟫)) ^ 2 = ‖x - y‖ ^ 2 * ‖e‖ ^ 2 -/ ring
  --> x : Space  ⊢ (fun x => x + l x • e) ((fun x => x + l x • e) x) = x
  · have : l (x + l x • e) = -l x := by
      simp only [hl, inner_add_left, real_inner_smul_left, real_inner_self_eq_norm_sq]; field_simp; /-> ⊢ d - 2 * (⟪x, e⟫ + (d - 2 * ⟪x, e⟫)) = -(d - 2 * ⟪x, e⟫) -/ ring
    simp [this]
  --> ⊢ (fun x => x + l x • e) a = a + e
  · have : l a = 1 := by rw [hl, hd, norm_add_sq_real]; field_simp; /-> ⊢ ‖a‖ ^ 2 + 2 * ⟪a, e⟫ + ‖e‖ ^ 2 - ‖a‖ ^ 2 - 2 * ⟪a, e⟫ = ‖e‖ ^ 2 -/ ring
    simp [this]
  --> x y : Space;  hx : ‖x‖ ≤ ‖(fun x => x + l x • e) x‖;  hy : ‖y‖ ≤ ‖(fun x => x + l x • e) y‖
  --> ⊢ dist x y ≤ dist ((fun x => x + l x • e) x) y
  · have : dist (x + l x • e) y ^ 2 = dist x y ^ 2 + l x * l y * ‖e‖ ^ 2 := by
      rw [dist_eq_norm, dist_eq_norm, add_sub_right_comm, n, hl, hl, inner_sub_left]; field_simp; /-> ⊢ ‖x - y‖ ^ 2 * ‖e‖ ^ 2 + 2 * (d - 2 * ⟪x, e⟫) * (⟪x, e⟫ - ⟪y, e⟫) + (d - 2 * ⟪x, e⟫) ^ 2 = ‖x - y‖ ^ 2 * ‖e‖ ^ 2 + (d - 2 * ⟪x, e⟫) * (d - 2 * ⟪y, e⟫) -/ ring
    rw [← sq_le_sq₀ dist_nonneg dist_nonneg, this]
    --> ⊢ dist x y ^ 2 ≤ dist x y ^ 2 + l x * l y * ‖e‖ ^ 2
    exact le_add_of_nonneg_right (mul_nonneg (mul_nonneg (p x hx) (p y hy)) (sq_nonneg _))

lemma mirror_mp {σ : Space → Space} (h : Isometry σ) (h2 : ∀ x, σ (σ x) = x) : MeasurePreserving σ := by
  let E : Space ≃ᵢ Space := ⟨⟨σ, σ, h2, h2⟩, h⟩
  have e : σ = (fun x => x + E 0) ∘ E.toRealLinearIsometryEquiv := by ext1 x; simp; /-> x : Space  ⊢ σ x = E x -/ rfl
  rw [e]
  --> ⊢ MeasurePreserving ((fun x => x + E 0) ∘ ⇑E.toRealLinearIsometryEquiv) volume volume
  exact (measurePreserving_add_right volume (E 0)).comp E.toRealLinearIsometryEquiv.measurePreserving

def Cl (L R B : ℝ) : Set (Space → ℝ) :=
  {f | (∀ x y, f x ≤ f y + L * dist x y) ∧ (∀ x, f x ∈ Icc 0 B) ∧ ∀ x, R ≤ ‖x‖ → f x = 0}

lemma Cl.lip {L R B : ℝ} {f : Space → ℝ} (h : f ∈ Cl L R B) : LipschitzWith L.toNNReal f := .of_le_add_mul' L h.1

lemma Cl.compact (L R B : ℝ) : IsCompact {f : C(Space, ℝ) | ⇑f ∈ Cl L R B} := by
  refine ArzelaAscoli.isCompact_of_equicontinuous _ ?_
    (LipschitzWith.uniformEquicontinuous _ L.toNNReal fun f => Cl.lip f.2).equicontinuous
  --> ⊢ IsCompact (ContinuousMap.toFun '' {f | ⇑f ∈ Cl L R B})
  have : ContinuousMap.toFun '' {f : C(Space, ℝ) | ⇑f ∈ Cl L R B} = Cl L R B :=
    Subset.antisymm (image_subset_iff.2 fun f hf => hf) fun f hf => ⟨⟨f, (Cl.lip hf).continuous⟩, hf, rfl⟩
  rw [this]
  --> ⊢ IsCompact (Cl L R B)
  refine (isCompact_univ_pi fun _ => isCompact_Icc (a := 0) (b := B)).of_isClosed_subset ?_ fun f hf x _ => hf.2.1 x
  --> ⊢ IsClosed (Cl L R B)
  simp only [Cl, ofPred_and, ofPred_forall]
  --> ⊢ IsClosed ((⋂ i, ⋂ i_1, {x | x i ≤ x i_1 + L * dist i i_1}) ∩ ((⋂ i, {x | x i ∈ Icc 0 B}) ∩ ⋂ i, ⋂ (_ : R ≤ ‖i‖), {x | x i = 0}))
  exact (isClosed_iInter fun x => isClosed_iInter fun y => isClosed_le (by fun_prop) (by fun_prop)).inter
    ((isClosed_iInter fun x => isClosed_Icc.preimage (continuous_apply x)).inter
    (isClosed_iInter fun x => isClosed_iInter fun _ => isClosed_eq (by fun_prop) (by fun_prop)))

lemma dom_cont {α : Type*} [MeasureSpace α] {S : Set C(Space, ℝ)} (Φ : C(Space, ℝ) → α → ℝ)
    (hc : ∀ a, Continuous fun f => Φ f a) (hm : ∀ f, Measurable (Φ f)) (b : α → ℝ≥0∞) (hb : ∫⁻ a, b a ≠ ⊤)
    (h : ∀ f ∈ S, ∀ a, oR (Φ f a) ≤ b a) : ContinuousOn (fun f => ∫⁻ a, oR (Φ f a)) S := fun f _ =>
  tendsto_lintegral_filter_of_dominated_convergence b (.of_forall fun f => (hm f).ennreal_ofReal)
    (eventually_nhdsWithin_of_forall fun f hf => .of_forall (h f hf)) hb
    (.of_forall fun a => (ENNReal.continuous_ofReal.comp (hc a)).continuousWithinAt)

lemma Cl.cont (L R B : ℝ) (φ : Space → ℝ → ℝ) (hφ : Continuous fun p : Space × ℝ => φ p.1 p.2) (h0 : ∀ x, φ x 0 = 0) :
    ContinuousOn (fun f : C(Space, ℝ) => ∫⁻ x, oR (φ x (f x))) {f | ⇑f ∈ Cl L R B} := by
  obtain ⟨C, hC⟩ := ((isCompact_closedBall (0 : Space) R).prod (isCompact_Icc (a := 0) (b := B))).bddAbove_image hφ.continuousOn
  --> C : ℝ;  hC : C ∈ upperBounds ((fun p => φ p.1 p.2) '' closedBall 0 R ×ˢ Icc 0 B)
  refine dom_cont (fun f x => φ x (f x)) (fun x => by fun_prop) (fun f => Continuous.measurable (by fun_prop))
    ((closedBall 0 R).indicator fun _ => oR C) ?_ fun f hf x => ?_
  --> ⊢ ∫⁻ (a : Space), (closedBall 0 R).indicator (fun x => oR C) a ≠ ∞
  · rw [lintegral_indicator_const measurableSet_closedBall]
    --> ⊢ oR C * volume (closedBall 0 R) ≠ ∞
    exact ENNReal.mul_ne_top (by finiteness) measure_closedBall_lt_top.ne
  --> f : C(Space, ℝ);  hf : f ∈ {f | ⇑f ∈ Cl L R B};  x : Space
  --> ⊢ oR (φ x (f x)) ≤ (closedBall 0 R).indicator (fun x => oR C) x
  by_cases hx : x ∈ closedBall 0 R
  --> hx : x ∈ closedBall 0 R
  · rw [indicator_of_mem hx]; /-> ⊢ oR (φ x (f x)) ≤ oR C -/ exact ENNReal.ofReal_le_ofReal (hC ⟨(x, f x), ⟨hx, hf.2.1 x⟩, rfl⟩)
  --> hx : x ∉ closedBall 0 R
  · simp [hf.2.2 x (le_of_lt (by simpa using hx)), h0]

lemma Cl.contD (L B : ℝ) {R : ℝ} (hR : 0 ≤ R) : ContinuousOn (fun f : C(Space, ℝ) => DD f) {f | ⇑f ∈ Cl L R B} := by
  refine (dom_cont (fun f (p : Space × Space) => f p.1 * f p.2 * ‖p.1 - p.2‖⁻¹) (fun x => by fun_prop) (fun f => by fun_prop)
    (fun p => (if dist p.1 0 < R then oR (B * B) else 0) * if ‖p.2 - p.1‖ < R + R then oR ‖p.2 - p.1‖⁻¹ else 0) ?_ ?_).congr
    fun f _ => lintegral_lintegral (by unfold uncurry; /-> f : C(Space, ℝ);  x✝ : f ∈ {f | ⇑f ∈ Cl L R B}  ⊢ AEMeasurable (fun a => (fun x y => oR (f x * f y * ‖x - y‖⁻¹)) a.1 a.2) (volume.prod volume) -/ exact Measurable.aemeasurable (by fun_prop))
  --> ⊢ (∫⁻ (a : Space × Space), (if dist a.1 0 < R then oR (B * B) else 0) * if ‖a.2 - a.1‖ < R + R then oR ‖a.2 - a.1‖⁻¹ else 0) ≠ ∞
  · rw [Measure.volume_eq_prod, lintegral_prod _ (Measurable.aemeasurable (by fun_prop))]
    --> ⊢ (∫⁻ (x : Space) (y : Space), (if dist (x, y).1 0 < R then oR (B * B) else 0) * if ‖(x, y).2 - (x, y).1‖ < R + R then oR ‖(x, y).2 - (x, y).1‖⁻¹ else 0) ≠ ∞
    dsimp only
    --> ⊢ (∫⁻ (x : Space) (y : Space), (if dist x 0 < R then oR (B * B) else 0) * if ‖y - x‖ < R + R then oR ‖y - x‖⁻¹ else 0) ≠ ∞
    have : ∀ x : Space, (if dist x 0 < R then oR (B * B) else 0) ≠ ⊤ := fun x => by split_ifs <;> simp
    simp only [lintegral_const_mul' _ _ (this _), coul_ball _ (add_nonneg hR hR)]
    --> ⊢ ∫⁻ (x : Space), (if dist x 0 < R then oR (B * B) else 0) * oR (2 * π * (R + R) ^ 2) ≠ ∞
    rw [lintegral_mul_const' _ _ (by finiteness), lint_ball _ hR]; /-> ⊢ oR (B * B) * oR (V3 * R ^ 3) * oR (2 * π * (R + R) ^ 2) ≠ ∞ -/ finiteness
  --> ⊢ ∀ f ∈ {f | ⇑f ∈ Cl L R B}, ∀ (a : Space × Space), oR (f a.1 * f a.2 * ‖a.1 - a.2‖⁻¹) ≤ (if dist a.1 0 < R then oR (B * B) else 0) * if ‖a.2 - a.1‖ < R + R then oR ‖a.2 - a.1‖⁻¹ else 0
  rintro f hf ⟨x, y⟩
  --> f : C(Space, ℝ);  hf : f ∈ {f | ⇑f ∈ Cl L R B};  x y : Space
  --> ⊢ oR (f (x, y).1 * f (x, y).2 * ‖(x, y).1 - (x, y).2‖⁻¹) ≤ (if dist (x, y).1 0 < R then oR (B * B) else 0) * if ‖(x, y).2 - (x, y).1‖ < R + R then oR ‖(x, y).2 - (x, y).1‖⁻¹ else 0
  rcases le_or_gt R ‖x‖ with hx | hx
  --> hx : R ≤ ‖x‖
  · simp [hf.2.2 x hx]
  --> hx : ‖x‖ < R
  rcases le_or_gt R ‖y‖ with hy | hy
  --> hy : R ≤ ‖y‖
  · simp [hf.2.2 y hy]
  --> hy : ‖y‖ < R
  dsimp only
  --> ⊢ oR (f x * f y * ‖x - y‖⁻¹) ≤ (if dist x 0 < R then oR (B * B) else 0) * if ‖y - x‖ < R + R then oR ‖y - x‖⁻¹ else 0
  rw [if_pos (by simpa), if_pos (by linarith [norm_sub_le y x]), ← ENNReal.ofReal_mul' (by positivity), norm_sub_rev]
  --> ⊢ oR (f x * f y * ‖y - x‖⁻¹) ≤ oR (B * B * ‖y - x‖⁻¹)
  obtain ⟨a, b⟩ := hf.2.1 x; obtain ⟨c, d⟩ := hf.2.1 y; have := a.trans b
  --> a : 0 ≤ f x;  b : f x ≤ B;  c : 0 ≤ f y;  d : f y ≤ B;  this : 0 ≤ B
  gcongr

lemma polar {L R B : ℝ} (hL : 0 ≤ L) {f : Space → ℝ} (hf : f ∈ Cl L R B) {a b : Space} (hab : ‖a‖ < ‖b‖) (h : f a < f b) :
    ∃ g ∈ Cl L R B, (∀ φ : ℝ → ℝ, Measurable φ → ∫⁻ x, oR (φ (g x)) = ∫⁻ x, oR (φ (f x))) ∧ DD f ≤ DD g ∧
      ∫⁻ x, oR (‖x‖ * g x) < ∫⁻ x, oR (‖x‖ * f x) := by
  obtain ⟨σ, iso, inv, rfl, hd⟩ := mirror hab
  --> σ : Space → Space;  iso : Isometry σ;  inv : ∀ (x : Space), σ (σ x) = x
  --> hd : ∀ (x y : Space), ‖x‖ ≤ ‖σ x‖ → ‖y‖ ≤ ‖σ y‖ → dist x y ≤ dist (σ x) y;  hab : ‖a‖ < ‖σ a‖
  --> h : f a < f (σ a)
  have mp := mirror_mp iso inv
  --> mp : MeasurePreserving σ volume volume
  have cσ := iso.continuous
  --> cσ : Continuous σ
  have d1 : ∀ x y, dist x (σ y) = dist (σ x) y := fun x y => by rw [← iso.dist_eq, inv]
  obtain ⟨g, hg⟩ : ∃ g : Space → ℝ, ∀ x, ‖x‖ ≤ ‖σ x‖ → g x = max (f x) (f (σ x)) ∧ g (σ x) = min (f x) (f (σ x)) := by
    refine ⟨fun x => if ‖x‖ ≤ ‖σ x‖ then max (f x) (f (σ x)) else min (f (σ x)) (f x), fun x hx => ⟨if_pos hx, ?_⟩⟩
    --> x : Space;  hx : ‖x‖ ≤ ‖σ x‖
    --> ⊢ (fun x => if ‖x‖ ≤ ‖σ x‖ then max (f x) (f (σ x)) else min (f (σ x)) (f x)) (σ x) = min (f x) (f (σ x))
    dsimp only; split_ifs with h2
    --> h2 : ‖σ x‖ ≤ ‖σ (σ x)‖  ⊢ max (f (σ x)) (f (σ (σ x))) = min (f x) (f (σ x))
    · have := hd x (σ x) hx h2
      --> this : dist x (σ x) ≤ dist (σ x) (σ x)
      rw [dist_self, dist_le_zero] at this; /-> this : x = σ x -/ simp [← this]
    --> h2 : ¬‖σ x‖ ≤ ‖σ (σ x)‖  ⊢ min (f (σ (σ x))) (f (σ x)) = min (f x) (f (σ x))
    · rw [inv]
  have ind : ∀ x, ∃ y, ‖y‖ ≤ ‖σ y‖ ∧ (y = x ∨ σ y = x) := fun x =>
    (le_total ‖x‖ ‖σ x‖).elim (fun h => ⟨x, h, .inl rfl⟩) fun h => ⟨σ x, by rwa [inv], .inr (inv x)⟩
  have gC : g ∈ Cl L R B := by
    refine ⟨fun x' y' => ?_, fun x' => ?_, fun x' => ?_⟩ <;> obtain ⟨x, hx, ex⟩ := ind x' <;> obtain ⟨x1, x2⟩ := hg x hx
    --> x' y' x : Space;  hx : ‖x‖ ≤ ‖σ x‖;  ex : x = x' ∨ σ x = x';  x1 : g x = max (f x) (f (σ x))
    --> x2 : g (σ x) = min (f x) (f (σ x))  ⊢ g x' ≤ g y' + L * dist x' y'
    · obtain ⟨y, hy, ey⟩ := ind y'; obtain ⟨y1, y2⟩ := hg y hy
      --> y : Space;  hy : ‖y‖ ≤ ‖σ y‖;  ey : y = y' ∨ σ y = y';  y1 : g y = max (f y) (f (σ y))
      --> y2 : g (σ y) = min (f y) (f (σ y))
      have h0 := mul_le_mul_of_nonneg_left (hd x y hx hy) hL
      --> h0 : L * dist x y ≤ L * dist (σ x) y
      have h1 := hf.1 x y; have h2 := hf.1 x (σ y); have h3 := hf.1 (σ x) y; have h4 := hf.1 (σ x) (σ y)
      --> h1 : f x ≤ f y + L * dist x y;  h2 : f x ≤ f (σ y) + L * dist x (σ y)
      --> h3 : f (σ x) ≤ f y + L * dist (σ x) y;  h4 : f (σ x) ≤ f (σ y) + L * dist (σ x) (σ y)
      rcases ex with rfl | rfl <;> rcases ey with rfl | rfl <;> simp only [d1, inv, x1, x2, y1, y2] at h2 h4 ⊢ <;>
        simp only [max_def, min_def] <;> split_ifs <;> linarith
    --> x' x : Space;  hx : ‖x‖ ≤ ‖σ x‖;  ex : x = x' ∨ σ x = x';  x1 : g x = max (f x) (f (σ x))
    --> x2 : g (σ x) = min (f x) (f (σ x))  ⊢ g x' ∈ Icc 0 B
    · rcases ex with rfl | rfl <;> simp only [x1, x2, max_def, min_def] <;> split_ifs <;> exact hf.2.1 _
    --> x' x : Space;  hx : ‖x‖ ≤ ‖σ x‖;  ex : x = x' ∨ σ x = x';  x1 : g x = max (f x) (f (σ x))
    --> x2 : g (σ x) = min (f x) (f (σ x))  ⊢ R ≤ ‖x'‖ → g x' = 0
    · rcases ex with rfl | rfl <;> intro h
      --> h : R ≤ ‖x‖  ⊢ g x = 0
      · rw [x1, hf.2.2 _ h, hf.2.2 _ (h.trans hx), max_self]
      --> h : R ≤ ‖σ x‖  ⊢ g (σ x) = 0
      · rw [x2, hf.2.2 _ h, min_eq_right (hf.2.1 _).1]
  have cf := (Cl.lip hf).continuous
  --> cf : Continuous f
  have cg := (Cl.lip gC).continuous
  --> cg : Continuous g
  have f0 := fun x => (hf.2.1 x).1
  --> f0 : ∀ (x : Space), 0 ≤ f x
  have g0 := fun x => (gC.2.1 x).1
  --> g0 : ∀ (x : Space), 0 ≤ g x
  have dbl : ∀ F : Space → ℝ≥0∞, Measurable F → 2 * ∫⁻ x, F x = ∫⁻ x, F x + F (σ x) := fun F hF => by
    --> F : Space → ℝ≥0∞;  hF : Measurable F  ⊢ 2 * ∫⁻ (x : Space), F x = ∫⁻ (x : Space), F x + F (σ x)
    rw [lintegral_add_left hF, mp.lintegral_comp hF, two_mul]
  refine ⟨g, gC, fun φ hφ => ?_, ?_, ?_⟩
  --> φ : ℝ → ℝ;  hφ : Measurable φ  ⊢ ∫⁻ (x : Space), oR (φ (g x)) = ∫⁻ (x : Space), oR (φ (f x))
  · rw [← ENNReal.mul_right_inj (a := 2) (by simp) (by simp), dbl _ (by fun_prop), dbl _ (by fun_prop)]
    --> ⊢ ∫⁻ (x : Space), oR (φ (g x)) + oR (φ (g (σ x))) = ∫⁻ (x : Space), oR (φ (f x)) + oR (φ (f (σ x)))
    refine lintegral_congr fun x' => ?_
    --> x' : Space  ⊢ oR (φ (g x')) + oR (φ (g (σ x'))) = oR (φ (f x')) + oR (φ (f (σ x')))
    obtain ⟨x, hx, ex⟩ := ind x'; obtain ⟨x1, x2⟩ := hg x hx
    --> x : Space;  hx : ‖x‖ ≤ ‖σ x‖;  ex : x = x' ∨ σ x = x';  x1 : g x = max (f x) (f (σ x))
    --> x2 : g (σ x) = min (f x) (f (σ x))
    rcases ex with rfl | rfl <;> simp only [inv, x1, x2, max_def, min_def] <;> split_ifs <;> simp only [add_comm]
  --> ⊢ DD f ≤ DD g
  · have q : ∀ f : Space → ℝ, Continuous f → (∀ x, 0 ≤ f x) → 2 * (2 * DD f) = ∫⁻ x, ∫⁻ y,
        oR ((f x * f y + f (σ x) * f (σ y)) * (dist x y)⁻¹ + (f (σ x) * f y + f x * f (σ y)) * (dist (σ x) y)⁻¹) := by
      intro f cf f0
      --> hf : f✝ ∈ Cl L R B;  h : f✝ a < f✝ (σ a)
      --> hg : ∀ (x : Space), ‖x‖ ≤ ‖σ x‖ → g x = max (f✝ x) (f✝ (σ x)) ∧ g (σ x) = min (f✝ x) (f✝ (σ x))
      --> cf✝ : Continuous f✝;  f0✝ : ∀ (x : Space), 0 ≤ f✝ x
      rw [DD, dbl _ (by fun_prop), ← lintegral_const_mul' _ _ (by simp)]
      --> ⊢ ∫⁻ (a : Space), 2 * ((∫⁻ (y : Space), oR (f a * f y * ‖a - y‖⁻¹)) + ∫⁻ (y : Space), oR (f (σ a) * f y * ‖σ a - y‖⁻¹)) = …
      refine lintegral_congr fun x => ?_
      --> x : Space
      --> ⊢ 2 * ((∫⁻ (y : Space), oR (f x * f y * ‖x - y‖⁻¹)) + ∫⁻ (y : Space), oR (f (σ x) * f y * ‖σ x - y‖⁻¹)) = ∫⁻ (y : Space), …
      rw [← lintegral_add_left (by fun_prop), dbl _ (by fun_prop)]
      --> ⊢ ∫⁻ (x_1 : Space), oR (f x * f x_1 * ‖x - x_1‖⁻¹) + oR (f (σ x) * f x_1 * ‖σ x - x_1‖⁻¹) + (oR (f x * f (σ x_1) * ‖x - σ x_1‖⁻¹) + oR (f (σ x) * f (σ x_1) * ‖σ x - σ x_1‖⁻¹)) = …
      refine lintegral_congr fun y => ?_
      --> y : Space
      --> ⊢ oR (f x * f y * ‖x - y‖⁻¹) + oR (f (σ x) * f y * ‖σ x - y‖⁻¹) + (oR (f x * f (σ y) * ‖x - σ y‖⁻¹) + oR (f (σ x) * f (σ y) * ‖σ x - σ y‖⁻¹)) = …
      have := f0 x; have := f0 y; have := f0 (σ x); have := f0 (σ y)
      --> this✝² : 0 ≤ f x;  this✝¹ : 0 ≤ f y;  this✝ : 0 ≤ f (σ x);  this : 0 ≤ f (σ y)
      simp (disch := positivity) only [← ENNReal.ofReal_add, ← dist_eq_norm, d1, inv]
      --> ⊢ oR (f x * f y * (dist x y)⁻¹ + f (σ x) * f y * (dist (σ x) y)⁻¹ + (f x * f (σ y) * (dist (σ x) y)⁻¹ + f (σ x) * f (σ y) * (dist x y)⁻¹)) = …
      congr 1; /-> ⊢ f x * f y * (dist x y)⁻¹ + f (σ x) * f y * (dist (σ x) y)⁻¹ + (f x * f (σ y) * (dist (σ x) y)⁻¹ + f (σ x) * f (σ y) * (dist x y)⁻¹) = (f x * f y + f (σ x) * f (σ y)) * (dist x y)⁻¹ + (f (σ x) * f y + f x * f (σ y)) * (dist (σ x) y)⁻¹ -/ ring
    rw [← ENNReal.mul_le_mul_iff_right (a := 2) (by simp) (by simp), ← ENNReal.mul_le_mul_iff_right (a := 2) (by simp) (by simp),
      q f cf f0, q g cg g0]
    --> ⊢ ∫⁻ (x : Space) (y : Space), oR ((f x * f y + f (σ x) * f (σ y)) * (dist x y)⁻¹ + (f (σ x) * f y + f x * f (σ y)) * (dist (σ x) y)⁻¹) ≤ ∫⁻ (x : Space) (y : Space), oR ((g x * g y + g (σ x) * g (σ y)) * (dist x y)⁻¹ + (g (σ x) * g y + g x * g (σ y)) * (dist (σ x) y)⁻¹)
    refine lintegral_mono fun x' => lintegral_mono_ae ?_
    --> x' : Space
    --> ⊢ ∀ᵐ (a : Space), oR ((f x' * f a + f (σ x') * f (σ a)) * (dist x' a)⁻¹ + (f (σ x') * f a + f x' * f (σ a)) * (dist (σ x') a)⁻¹) ≤ oR ((g x' * g a + g (σ x') * g (σ a)) * (dist x' a)⁻¹ + (g (σ x') * g a + g x' * g (σ a)) * (dist (σ x') a)⁻¹)
    filter_upwards [Measure.ae_ne volume x', Measure.ae_ne volume (σ x')] with y' n1 n2
    --> y' : Space;  n1 : y' ≠ x';  n2 : y' ≠ σ x'
    --> ⊢ oR ((f x' * f y' + f (σ x') * f (σ y')) * (dist x' y')⁻¹ + (f (σ x') * f y' + f x' * f (σ y')) * (dist (σ x') y')⁻¹) ≤ oR ((g x' * g y' + g (σ x') * g (σ y')) * (dist x' y')⁻¹ + (g (σ x') * g y' + g x' * g (σ y')) * (dist (σ x') y')⁻¹)
    apply ENNReal.ofReal_le_ofReal
    --> ⊢ (f x' * f y' + f (σ x') * f (σ y')) * (dist x' y')⁻¹ + (f (σ x') * f y' + f x' * f (σ y')) * (dist (σ x') y')⁻¹ ≤ (g x' * g y' + g (σ x') * g (σ y')) * (dist x' y')⁻¹ + (g (σ x') * g y' + g x' * g (σ y')) * (dist (σ x') y')⁻¹
    obtain ⟨x, hx, ex⟩ := ind x'; obtain ⟨x1, x2⟩ := hg x hx
    --> x : Space;  hx : ‖x‖ ≤ ‖σ x‖;  ex : x = x' ∨ σ x = x';  x1 : g x = max (f x) (f (σ x))
    --> x2 : g (σ x) = min (f x) (f (σ x))
    obtain ⟨y, hy, ey⟩ := ind y'; obtain ⟨y1, y2⟩ := hg y hy
    --> y : Space;  hy : ‖y‖ ≤ ‖σ y‖;  ey : y = y' ∨ σ y = y';  y1 : g y = max (f y) (f (σ y))
    --> y2 : g (σ y) = min (f y) (f (σ y))
    have ne : x ≠ y := by rintro rfl; /-> hy : ‖x‖ ≤ ‖σ x‖;  ey : x = y' ∨ σ x = y';  y1 : g x = max (f x) (f (σ x));  y2 : g (σ x) = min (f x) (f (σ x))  ⊢ False -/ rcases ex with rfl | rfl <;> rcases ey with rfl | rfl <;> simp [inv] at n1 n2
    have k := inv_anti₀ (dist_pos.2 ne) (hd x y hx hy)
    --> k : (dist (σ x) y)⁻¹ ≤ (dist x y)⁻¹
    have : (f x * f y + f (σ x) * f (σ y)) * (dist x y)⁻¹ + (f (σ x) * f y + f x * f (σ y)) * (dist (σ x) y)⁻¹ ≤
        (g x * g y + g (σ x) * g (σ y)) * (dist x y)⁻¹ + (g (σ x) * g y + g x * g (σ y)) * (dist (σ x) y)⁻¹ := by
      simp only [x1, x2, y1, y2, max_def, min_def]
      --> ⊢ … ≤ (((if f x ≤ f (σ x) then f (σ x) else f x) * if f y ≤ f (σ y) then f (σ y) else f y) + (if f x ≤ f (σ x) then f x else f (σ x)) * if f y ≤ f (σ y) then f y else f (σ y)) * (dist x y)⁻¹ + (((if f x ≤ f (σ x) then f x else f (σ x)) * if f y ≤ f (σ y) then f (σ y) else f y) + (if f x ≤ f (σ x) then f (σ x) else f x) * if f y ≤ f (σ y) then f y else f (σ y)) * (dist (σ x) y)⁻¹
      split_ifs with u v v
      --> u : f x ≤ f (σ x);  v : f y ≤ f (σ y)
      --> ⊢ … ≤ (f (σ x) * f (σ y) + f x * f y) * (dist x y)⁻¹ + (f x * f (σ y) + f (σ x) * f y) * (dist (σ x) y)⁻¹
      · linarith
      --> u : f x ≤ f (σ x);  v : ¬f y ≤ f (σ y)
      --> ⊢ … ≤ (f (σ x) * f y + f x * f (σ y)) * (dist x y)⁻¹ + (f x * f y + f (σ x) * f (σ y)) * (dist (σ x) y)⁻¹
      · nlinarith [mul_nonneg (sub_nonneg.2 k) (mul_nonneg (sub_nonneg.2 u) (sub_nonneg.2 (le_of_not_ge v)))]
      --> u : ¬f x ≤ f (σ x);  v : f y ≤ f (σ y)
      --> ⊢ … ≤ (f x * f (σ y) + f (σ x) * f y) * (dist x y)⁻¹ + (f (σ x) * f (σ y) + f x * f y) * (dist (σ x) y)⁻¹
      · nlinarith [mul_nonneg (sub_nonneg.2 k) (mul_nonneg (sub_nonneg.2 v) (sub_nonneg.2 (le_of_not_ge u)))]
      --> u : ¬f x ≤ f (σ x);  v : ¬f y ≤ f (σ y)
      --> ⊢ … ≤ (f x * f y + f (σ x) * f (σ y)) * (dist x y)⁻¹ + (f (σ x) * f y + f x * f (σ y)) * (dist (σ x) y)⁻¹
      · linarith
    rcases ex with rfl | rfl <;> rcases ey with rfl | rfl <;> (try simp only [d1, inv]) <;> linarith
  --> ⊢ ∫⁻ (x : Space), oR (‖x‖ * g x) < ∫⁻ (x : Space), oR (‖x‖ * f x)
  · by_contra! hc
    --> hc : ∫⁻ (x : Space), oR (‖x‖ * f x) ≤ ∫⁻ (x : Space), oR (‖x‖ * g x)  ⊢ False
    have fin : 2 * ∫⁻ x, oR (‖x‖ * g x) ≠ ⊤ := ENNReal.mul_ne_top (by simp)
      ((continuous_norm.mul cg).integrable_of_hasCompactSupport (μ := volume) (HasCompactSupport.intro (isCompact_closedBall 0 R)
        fun x hx => gC.2.2 x (le_of_lt (by simpa using hx))).mul_left).lintegral_lt_top.ne
    replace hc := mul_le_mul_right hc 2
    --> hc : 2 * ∫⁻ (x : Space), oR (‖x‖ * f x) ≤ 2 * ∫⁻ (x : Space), oR (‖x‖ * g x)
    rw [dbl _ (by fun_prop), dbl _ (by fun_prop)] at hc
    --> hc : ∫⁻ (x : Space), oR (‖x‖ * f x) + oR (‖σ x‖ * f (σ x)) ≤ ∫⁻ (x : Space), oR (‖x‖ * g x) + oR (‖σ x‖ * g (σ x))
    rw [dbl _ (by fun_prop)] at fin
    --> fin : ∫⁻ (x : Space), oR (‖x‖ * g x) + oR (‖σ x‖ * g (σ x)) ≠ ∞
    simp only [← ENNReal.ofReal_add (mul_nonneg (norm_nonneg _) (f0 _)) (mul_nonneg (norm_nonneg _) (f0 _)),
      ← ENNReal.ofReal_add (mul_nonneg (norm_nonneg _) (g0 _)) (mul_nonneg (norm_nonneg _) (g0 _))] at hc fin
    --> hc : ∫⁻ (x : Space), oR (‖x‖ * f x + ‖σ x‖ * f (σ x)) ≤ ∫⁻ (x : Space), oR (‖x‖ * g x + ‖σ x‖ * g (σ x))
    --> fin : ∫⁻ (x : Space), oR (‖x‖ * g x + ‖σ x‖ * g (σ x)) ≠ ∞
    have e := Measure.eq_of_ae_eq (ae_eq_of_ae_le_of_lintegral_le (.of_forall fun x' => ENNReal.ofReal_le_ofReal (by
      --> x' : Space  ⊢ ‖x'‖ * g x' + ‖σ x'‖ * g (σ x') ≤ ‖x'‖ * f x' + ‖σ x'‖ * f (σ x')
      obtain ⟨x, hx, ex⟩ := ind x'; obtain ⟨x1, x2⟩ := hg x hx
      --> x : Space;  hx : ‖x‖ ≤ ‖σ x‖;  ex : x = x' ∨ σ x = x';  x1 : g x = max (f x) (f (σ x))
      --> x2 : g (σ x) = min (f x) (f (σ x))
      rcases ex with rfl | rfl <;> simp only [inv, x1, x2, max_def, min_def] <;> split_ifs <;> nlinarith)) fin (by fun_prop) hc)
      (ENNReal.continuous_ofReal.comp (by fun_prop)) (ENNReal.continuous_ofReal.comp (by fun_prop))
    --> e : (fun x' => oR (‖x'‖ * g x' + ‖σ x'‖ * g (σ x'))) = fun x' => oR (‖x'‖ * f x' + ‖σ x'‖ * f (σ x'))
    replace e := (congrFun e a).ge
    --> e : oR (‖a‖ * f a + ‖σ a‖ * f (σ a)) ≤ oR (‖a‖ * g a + ‖σ a‖ * g (σ a))
    rw [ENNReal.ofReal_le_ofReal_iff (by have := g0 a; have := g0 (σ a); positivity), (hg a hab.le).1, (hg a hab.le).2,
      max_eq_right h.le, min_eq_left h.le] at e
    --> e : ‖a‖ * f a + ‖σ a‖ * f (σ a) ≤ ‖a‖ * f (σ a) + ‖σ a‖ * f a
    nlinarith

theorem hls_one {ω L R B : ℝ} (hω : RadIneq ω) (ω0 : 0 ≤ ω) (hL : 0 ≤ L) (hR : 0 ≤ R) {ρ : Space → ℝ} (hρ : ρ ∈ Cl L R B)
    (hm : ∫⁻ x, oR (ρ x) ≤ oR (4 * π * ω)) : DD ρ ≤ oR (6 * π) * ∫⁻ x, oR (ρ x ^ (4 / 3 : ℝ)) := by
  have cp : Continuous fun t : ℝ => t ^ (4 / 3 : ℝ) := continuous_rpow_const (by norm_num)
  have cl := (((Cl.cont L R B (fun _ t => t) (by fun_prop) (by simp)).prodMk
    (Cl.cont L R B (fun _ t => t ^ (4 / 3 : ℝ)) cp.snd' (by simp))).prodMk (Cl.contD L B hR)).preimage_isClosed_of_isClosed
    (Cl.compact L R B).isClosed (((isClosed_Iic (a := oR (4 * π * ω))).prod
      (isClosed_Iic (a := ∫⁻ x, oR (ρ x ^ (4 / 3 : ℝ))))).prod (isClosed_Ici (a := DD ρ)))
  --> cl : IsClosed ({f | ⇑f ∈ Cl L R B} ∩ (fun x => ((∫⁻ (x_1 : Space), oR (x x_1), ∫⁻ (x_1 : Space), oR (x x_1 ^ (4 / 3))), DD ⇑x)) ⁻¹' (Iic (oR (4 * π * ω)) ×ˢ Iic (∫⁻ (x : Space), oR (ρ x ^ (4 / 3)))) ×ˢ Ici (DD ρ))
  obtain ⟨f, ⟨hf, ⟨f1, f2⟩, f3⟩, hmin⟩ := ((Cl.compact L R B).of_isClosed_subset cl inter_subset_left).exists_isMinOn
    ⟨⟨ρ, (Cl.lip hρ).continuous⟩, hρ, ⟨hm, le_refl (α := ℝ≥0∞) _⟩, le_refl (α := ℝ≥0∞) _⟩
    ((Cl.cont L R B (fun x t => ‖x‖ * t) (by fun_prop) (by simp)).mono inter_subset_left)
  --> f : C(Space, ℝ)
  --> hmin : IsMinOn (fun f => ∫⁻ (x : Space), oR (‖x‖ * f x)) ({f | ⇑f ∈ Cl L R B} ∩ (fun x => ((∫⁻ (x_1 : Space), oR (x x_1), ∫⁻ (x_1 : Space), oR (x x_1 ^ (4 / 3))), DD ⇑x)) ⁻¹' (Iic (oR (4 * π * ω)) ×ˢ Iic (∫⁻ (x : Space), oR (ρ x ^ (4 / 3)))) ×ˢ Ici (DD ρ)) f
  --> hf : f ∈ {f | ⇑f ∈ Cl L R B}
  --> f3 : ((fun x => ((∫⁻ (x_1 : Space), oR (x x_1), ∫⁻ (x_1 : Space), oR (x x_1 ^ (4 / 3))), DD ⇑x)) f).2 ∈ Ici (DD ρ)
  --> f1 : ((fun x => ((∫⁻ (x_1 : Space), oR (x x_1), ∫⁻ (x_1 : Space), oR (x x_1 ^ (4 / 3))), DD ⇑x)) f).1.1 ∈ Iic (oR (4 * π * ω))
  --> f2 : ((fun x => ((∫⁻ (x_1 : Space), oR (x x_1), ∫⁻ (x_1 : Space), oR (x x_1 ^ (4 / 3))), DD ⇑x)) f).1.2 ∈ Iic (∫⁻ (x : Space), oR (ρ x ^ (4 / 3)))
  simp only [mem_Iic, mem_Ici] at f1 f2 f3
  --> f1 : ∫⁻ (x : Space), oR (f x) ≤ oR (4 * π * ω)
  --> f2 : ∫⁻ (x : Space), oR (f x ^ (4 / 3)) ≤ ∫⁻ (x : Space), oR (ρ x ^ (4 / 3));  f3 : DD ρ ≤ DD ⇑f
  have anti : ∀ a b, ‖a‖ < ‖b‖ → f b ≤ f a := fun a b hab => by
    --> a b : Space;  hab : ‖a‖ < ‖b‖  ⊢ f b ≤ f a
    by_contra! h
    --> h : f a < f b  ⊢ False
    obtain ⟨g, gC, g1, g2, g3⟩ := polar hL hf hab h
    --> g : Space → ℝ;  gC : g ∈ Cl L R B
    --> g1 : ∀ (φ : ℝ → ℝ), Measurable φ → ∫⁻ (x : Space), oR (φ (g x)) = ∫⁻ (x : Space), oR (φ (f x))
    --> g2 : DD ⇑f ≤ DD g;  g3 : ∫⁻ (x : Space), oR (‖x‖ * g x) < ∫⁻ (x : Space), oR (‖x‖ * f x)
    exact g3.not_ge (@hmin ⟨g, (Cl.lip gC).continuous⟩ ⟨gC, ⟨(g1 id measurable_id).trans_le f1,
      (g1 _ cp.measurable).trans_le f2⟩, f3.trans g2⟩)
  have anti' : ∀ a b, ‖a‖ = ‖b‖ → f b ≤ f a := fun a b hab => by
    --> a b : Space;  hab : ‖a‖ = ‖b‖  ⊢ f b ≤ f a
    rcases eq_or_ne b 0 with rfl | hb
    --> hab : ‖a‖ = ‖0‖  ⊢ f 0 ≤ f a
    · simp at hab; /-> hab : a = 0 -/ rw [hab]
    --> hb : b ≠ 0
    refine closure_minimal (s := ball 0 ‖b‖) (t := {a | f b ≤ f a}) (fun a ha => anti a b (by simpa using ha))
      (isClosed_le (by fun_prop) (by fun_prop)) ?_
    --> ⊢ a ∈ closure (ball 0 ‖b‖)
    rw [closure_ball _ (by positivity)]; /-> ⊢ a ∈ closedBall 0 ‖b‖ -/ simp [hab]
  obtain ⟨F, cF, F0, Fs, e⟩ : ∃ F : ℝ → ℝ, Continuous F ∧ (∀ r, 0 ≤ F r) ∧ (∀ r, R ≤ r → F r = 0) ∧ ⇑f = fun x => F ‖x‖ := by
    refine ⟨fun r => f (r • EuclideanSpace.single 0 1), by fun_prop, fun r => (hf.2.1 _).1,
      fun r hr => hf.2.2 _ (by simpa [norm_smul] using hr.trans (le_abs_self r)), funext fun x => ?_⟩
    --> x : Space  ⊢ f x = (fun r => f (r • EuclideanSpace.single 0 1)) ‖x‖
    apply le_antisymm <;> apply anti' <;> simp [norm_smul]
  rw [e] at f1 f2 f3
  --> f3 : DD ρ ≤ DD fun x => F ‖x‖
  --> f2 : ∫⁻ (x : Space), oR ((fun x => F ‖x‖) x ^ (4 / 3)) ≤ ∫⁻ (x : Space), oR (ρ x ^ (4 / 3))
  --> f1 : ∫⁻ (x : Space), oR ((fun x => F ‖x‖) x) ≤ oR (4 * π * ω)
  rw [rad_int hR cF.measurable _ (by fun_prop) (fun r _ => F0 r) Fs (fun _ _ => rfl), ENNReal.ofReal_le_ofReal_iff (by positivity)] at f1
  --> f1 : 4 * π * ∫ (r : ℝ) in 0..R, F r * r ^ 2 ≤ 4 * π * ω
  rw [rad_int (g := fun r => F r ^ (4 / 3 : ℝ)) hR (by fun_prop) (fun r => F r ^ (4 / 3 : ℝ) * r ^ 2) ((cp.comp cF).mul (by fun_prop))
    (fun r _ => rpow_nonneg (F0 r) _) (fun r hr => by simp [Fs r hr]) (fun _ _ => rfl)] at f2
  --> f2 : oR (4 * π * ∫ (r : ℝ) in 0..R, F r ^ (4 / 3) * r ^ 2) ≤ ∫⁻ (x : Space), oR (ρ x ^ (4 / 3))
  rw [DD_rad hR cF F0 Fs] at f3
  --> f3 : DD ρ ≤ oR (32 * π ^ 2 * ∫ (r : ℝ) in 0..R, mass F r * F r * r)
  grw [f3, ← f2, hω F R hR cF F0 Fs (le_of_mul_le_mul_left f1 (by positivity))]
  --> ⊢ oR (32 * π ^ 2 * (3 / 4 * ∫ (r : ℝ) in 0..R, F r ^ (4 / 3) * r ^ 2)) ≤ oR (6 * π) * oR (4 * π * ∫ (r : ℝ) in 0..R, F r ^ (4 / 3) * r ^ 2)
  rw [← ENNReal.ofReal_mul (by positivity)]; apply le_of_eq; congr 1; /-> ⊢ 32 * π ^ 2 * … = 6 * π * … -/ ring

theorem hls {ω t : ℝ} (hω : RadIneq ω) (ω0 : 0 ≤ ω) (ht : 0 < t) {ρ : Space → ℝ} (hs : ContDiff ℝ (⊤ : ℕ∞) ρ)
    (hc : HasCompactSupport ρ) (h0 : ∀ x, 0 ≤ ρ x) (hm : ∫⁻ x, oR (ρ x) ≤ oR (t ^ 3 * (4 * π * ω))) :
    DD ρ ≤ oR (6 * π * t ^ 2) * ∫⁻ x, oR (ρ x ^ (4 / 3 : ℝ)) := by
  obtain ⟨f, fs, fc, f0, rfl⟩ : ∃ f : Space → ℝ, ContDiff ℝ (⊤ : ℕ∞) f ∧ HasCompactSupport f ∧ (∀ x, 0 ≤ f x) ∧
      ρ = fun x => t ^ 3 * f x :=
    ⟨fun x => (t ^ 3)⁻¹ * ρ x, by fun_prop, hc.mul_left, fun x => mul_nonneg (by positivity) (h0 x), by ext x; /-> x : Space  ⊢ ρ x = t ^ 3 * (fun x => (t ^ 3)⁻¹ * ρ x) x -/ field_simp⟩
  --> ⊢ (DD fun x => t ^ 3 * f x) ≤ oR (6 * π * t ^ 2) * ∫⁻ (x : Space), oR ((fun x => t ^ 3 * f x) x ^ (4 / 3))
  obtain ⟨L, hL⟩ := fs.lipschitzWith_of_hasCompactSupport fc (by simp)
  --> L : NNReal;  hL : LipschitzWith L f
  obtain ⟨B, hB⟩ := fs.continuous.bounded_above_of_compact_support fc
  --> B : ℝ;  hB : ∀ (x : Space), ‖f x‖ ≤ B
  obtain ⟨R, R0, hR⟩ := fc.exists_pos_le_norm
  --> R : ℝ;  R0 : 0 < R;  hR : ∀ (x : Space), R ≤ ‖x‖ → f x = 0
  have e1 : ∀ x, (t ^ 3 * f x) ^ (4 / 3 : ℝ) = t ^ 4 * f x ^ (4 / 3 : ℝ) := fun x => by
    --> x : Space  ⊢ (t ^ 3 * f x) ^ (4 / 3) = t ^ 4 * f x ^ (4 / 3)
    rw [mul_rpow (by positivity) (f0 x), ← rpow_natCast_mul ht.le]; /-> ⊢ t ^ (↑3 * (4 / 3)) * f x ^ (4 / 3) = t ^ 4 * f x ^ (4 / 3) -/ norm_num
  have e2 : ∀ x y (d : ℝ), t ^ 3 * f x * (t ^ 3 * f y) * d = t ^ 6 * (f x * f y * d) := fun _ _ _ => by ring
  simp only [DD, e1, e2, ENNReal.ofReal_mul (pow_pos ht _).le, lintegral_const_mul' _ _ ENNReal.ofReal_ne_top] at hm ⊢
  --> hm : oR (t ^ 3) * ∫⁻ (a : Space), oR (f a) ≤ oR (t ^ 3) * oR (4 * π * ω)
  --> ⊢ oR (t ^ 6) * ∫⁻ (a : Space) (a_1 : Space), oR (f a * f a_1 * ‖a - a_1‖⁻¹) ≤ oR (6 * π * t ^ 2) * (oR (t ^ 4) * ∫⁻ (a : Space), oR (f a ^ (4 / 3)))
  rw [← DD]
  --> ⊢ oR (t ^ 6) * DD f ≤ oR (6 * π * t ^ 2) * (oR (t ^ 4) * ∫⁻ (a : Space), oR (f a ^ (4 / 3)))
  grw [hls_one hω ω0 L.2 R0.le ⟨hL.le_add_mul, fun x => ⟨f0 x, (le_abs_self _).trans (hB x)⟩, hR⟩
    ((ENNReal.mul_le_mul_iff_right (by positivity) (by finiteness)).1 hm)]
  --> ⊢ oR (t ^ 6) * (oR (6 * π) * ∫⁻ (x : Space), oR (f x ^ (4 / 3))) ≤ …
  simp (disch := positivity) only [← mul_assoc, ← ENNReal.ofReal_mul]
  --> ⊢ oR (t ^ 6 * 6 * π) * ∫⁻ (x : Space), oR (f x ^ (4 / 3)) ≤ oR (6 * π * t ^ 2 * t ^ 4) * ∫⁻ (x : Space), oR (f x ^ (4 / 3))
  apply le_of_eq; congr 2; /-> ⊢ t ^ 6 * 6 * π = 6 * π * t ^ 2 * t ^ 4 -/ ring

end Star3
end

noncomputable section
open MeasureTheory Set Function Filter Metric Real
open scoped ENNReal Topology RealInnerProductSpace
namespace Star3

/-! ## The classical inequality, and the lower bound -/

variable {N : ℕ}

lemma pack {X : Conf N} (hX : Injective X) (x : Space) {s b : ℝ} (hs : 0 < s) (hb : 1 ≤ s * b) :
    (Finset.univ.filter fun j => ww X j ≤ s ∧ dist x (X j) < b).card ≤ 27 * (s * b) ^ 3 := by
  have V := V3_pos
  --> V : 0 < V3
  have b0 : 0 < b := by nlinarith
  rw [← inv_le_iff_one_le_mul₀' hs] at hb
  --> hb : s⁻¹ ≤ b
  have h : volume (⋃ j ∈ Finset.univ.filter fun j => ww X j ≤ s ∧ dist x (X j) < b, ball (X j) (s⁻¹ / 2)) ≤
      volume (ball x (3 / 2 * b)) := measure_mono (iUnion₂_subset fun j hj => ball_subset_ball' (by
    --> j : Fin N;  hj : j ∈ {j | ww X j ≤ s ∧ dist x (X j) < b}  ⊢ s⁻¹ / 2 + dist (X j) x ≤ 3 / 2 * b
    linarith [(Finset.mem_filter.1 hj).2.2, dist_comm x (X j)]))
  rw [measure_biUnion_finset (fun i hi j _ h => ball_disjoint_ball (by
    --> i : Fin N;  hi : i ∈ ↑{j | ww X j ≤ s ∧ dist x (X j) < b};  j : Fin N
    --> x✝ : j ∈ ↑{j | ww X j ≤ s ∧ dist x (X j) < b};  h : i ≠ j  ⊢ s⁻¹ / 2 + s⁻¹ / 2 ≤ dist (X i) (X j)
    rw [add_halves, inv_le_iff_one_le_mul₀' hs]; exact ww_sep hX h (Finset.mem_filter.1 hi).2.1)) fun _ _ => measurableSet_ball] at h
  --> h : ∑ p with ww X p ≤ s ∧ dist x (X p) < b, volume (ball (X p) (s⁻¹ / 2)) ≤ volume (ball x (3 / 2 * b))
  simp (disch := positivity) only [vol_ball, Finset.sum_const, ← ENNReal.ofReal_nsmul, ENNReal.ofReal_le_ofReal_iff] at h
  --> h : {j | ww X j ≤ s ∧ dist x (X j) < b}.card • (V3 * (s⁻¹ / 2) ^ 3) ≤ V3 * (3 / 2 * b) ^ 3
  rw [nsmul_eq_mul] at h; field_simp at h; /-> h : ↑{j | ww X j ≤ s ∧ dist x (X j) < b}.card ≤ s ^ 3 * b ^ 3 * 3 ^ 3 -/ linarith

lemma near_sum {X : Conf N} (hX : Injective X) (i : Fin N) {s : ℝ} (hs : 0 < s) (b : ℝ) :
    ∑ j, (if ww X j ≤ s ∧ dist (X i) (X j) < b then (dist (X i) (X j))⁻¹ else 0) ≤ 72 * b ^ 2 * s ^ 3 := by
  obtain ⟨n, hn⟩ := pow_unbounded_of_one_lt (s * b) one_lt_two
  --> n : ℕ;  hn : s * b < 2 ^ n
  induction n generalizing b with
  | zero =>
    --> hn : s * b < 2 ^ 0
    refine le_trans (Finset.sum_nonpos fun j _ => ?_) (by positivity)
    --> j : Fin N;  x✝ : j ∈ Finset.univ
    --> ⊢ (if ww X j ≤ s ∧ dist (X i) (X j) < b then (dist (X i) (X j))⁻¹ else 0) ≤ 0
    rcases eq_or_ne j i with rfl | h
    --> ⊢ (if ww X j ≤ s ∧ dist (X j) (X j) < b then (dist (X j) (X j))⁻¹ else 0) ≤ 0
    · simp
    --> h : j ≠ i
    rw [if_neg]; rintro ⟨h1, h2⟩; /-> h1 : ww X j ≤ s;  h2 : dist (X i) (X j) < b  ⊢ False -/ nlinarith [ww_sep hX h h1, dist_comm (X i) (X j)]
  | succ n ih =>
    --> ih : ∀ (b : ℝ), s * b < 2 ^ n → (∑ j, if ww X j ≤ s ∧ dist (X i) (X j) < b then (dist (X i) (X j))⁻¹ else 0) ≤ 72 * b ^ 2 * s ^ 3
    --> hn : s * b < 2 ^ (n + 1)
    rcases lt_or_ge (s * b) 1 with h | h
    --> h : s * b < 1
    · exact ih b (h.trans_le (one_le_pow₀ one_le_two))
    --> h : 1 ≤ s * b
    have b0 : 0 < b := by nlinarith
    trans ∑ j, ((if ww X j ≤ s ∧ dist (X i) (X j) < b / 2 then (dist (X i) (X j))⁻¹ else 0) +
      if ww X j ≤ s ∧ dist (X i) (X j) < b then (b / 2)⁻¹ else 0)
    --> ⊢ … ≤ ∑ j, ((if ww X j ≤ s ∧ dist (X i) (X j) < b / 2 then (dist (X i) (X j))⁻¹ else 0) + if ww X j ≤ s ∧ dist (X i) (X j) < b then (b / 2)⁻¹ else 0)
    · refine Finset.sum_le_sum fun j _ => ?_
      --> j : Fin N;  x✝ : j ∈ Finset.univ
      --> ⊢ (if ww X j ≤ s ∧ dist (X i) (X j) < b then (dist (X i) (X j))⁻¹ else 0) ≤ … + …
      split_ifs with h1 h2
      --> h1 : ww X j ≤ s ∧ dist (X i) (X j) < b;  h2 : ww X j ≤ s ∧ dist (X i) (X j) < b / 2
      --> ⊢ (dist (X i) (X j))⁻¹ ≤ (dist (X i) (X j))⁻¹ + (b / 2)⁻¹
      · exact le_add_of_nonneg_right (by positivity)
      --> h1 : ww X j ≤ s ∧ dist (X i) (X j) < b;  h2 : ¬(ww X j ≤ s ∧ dist (X i) (X j) < b / 2)
      --> ⊢ (dist (X i) (X j))⁻¹ ≤ 0 + (b / 2)⁻¹
      · rw [zero_add]; /-> ⊢ (dist (X i) (X j))⁻¹ ≤ (b / 2)⁻¹ -/ exact inv_anti₀ (by positivity) (not_lt.1 fun h => h2 ⟨h1.1, h⟩)
      --> h1 : ¬(ww X j ≤ s ∧ dist (X i) (X j) < b);  h✝ : ww X j ≤ s ∧ dist (X i) (X j) < b / 2
      --> ⊢ 0 ≤ (dist (X i) (X j))⁻¹ + 0
      all_goals positivity
    --> ⊢ ∑ j, ((if ww X j ≤ s ∧ dist (X i) (X j) < b / 2 then (dist (X i) (X j))⁻¹ else 0) + if ww X j ≤ s ∧ dist (X i) (X j) < b then (b / 2)⁻¹ else 0) ≤ 72 * b ^ 2 * s ^ 3
    grw [Finset.sum_add_distrib, ih (b / 2) (by rw [pow_succ] at hn; linarith), ← Finset.sum_filter, Finset.sum_const, nsmul_eq_mul,
      pack hX (X i) hs h]
    --> ⊢ 72 * (b / 2) ^ 2 * s ^ 3 + 27 * (s * b) ^ 3 * (b / 2)⁻¹ ≤ 72 * b ^ 2 * s ^ 3
    apply le_of_eq; field_simp; /-> ⊢ 72 + 2 ^ 3 * 27 = 72 * 2 ^ 2 -/ ring

lemma ww_pos {X : Conf N} (hX : Injective X) (hN : 2 ≤ N) (i : Fin N) : 0 < ww X i := by
  have := Fin.nontrivial_iff_two_le.2 hN
  --> this : Nontrivial (Fin N)
  obtain ⟨j, hj⟩ := exists_ne i
  --> j : Fin N;  hj : j ≠ i
  exact (inv_pos.2 (dist_pos.2 (hX.ne hj.symm))).trans_le (le_ww X i j)

lemma RR_pos {X : Conf N} (hX : Injective X) (hN : 2 ≤ N) : 0 < RR X :=
  Finset.sum_pos (fun i _ => ww_pos hX hN i) ⟨⟨0, by omega⟩, Finset.mem_univ _⟩

lemma short {X : Conf N} (hX : Injective X) (hN : 2 ≤ N) {u e : ℝ} (u0 : 0 < u) (hu : N = u ^ 3) (e0 : 0 < e) :
    ∑ i, ∑ j, (if dist (X i) (X j) < e ^ 6 * u ^ 4 / RR X then (dist (X i) (X j))⁻¹ else 0) ≤
      u ^ 2 * (144 * e ^ 3 + 146 * e ^ 2) * RR X := by
  have R0 := RR_pos hX hN
  --> R0 : 0 < RR X
  have w0 := ww_pos hX hN
  --> w0 : ∀ (i : Fin N), 0 < ww X i
  suffices ∀ a s β : ℝ, 0 < s → 0 < β → ∑ i, ∑ j, (if dist (X i) (X j) < a then (dist (X i) (X j))⁻¹ else 0) ≤
      2 * ∑ i, (72 * a ^ 2 * s ^ 3 + (72 * β ^ 2 + RR X / s / β) * ww X i) by
    --> this : ∀ (a s β : ℝ), 0 < s → 0 < β → (∑ i, ∑ j, if dist (X i) (X j) < a then (dist (X i) (X j))⁻¹ else 0) ≤ 2 * ∑ i, (72 * a ^ 2 * s ^ 3 + (72 * β ^ 2 + RR X / s / β) * ww X i)
    refine (this _ (RR X / (e * u) ^ 3) (e * u) (by positivity) (by positivity)).trans_eq ?_
    --> ⊢ 2 * ∑ i, (72 * (e ^ 6 * u ^ 4 / RR X) ^ 2 * (RR X / (e * u) ^ 3) ^ 3 + (72 * (e * u) ^ 2 + RR X / (RR X / (e * u) ^ 3) / (e * u)) * ww X i) = …
    rw [Finset.sum_add_distrib, Finset.sum_const, ← Finset.mul_sum, ← RR, Finset.card_fin, nsmul_eq_mul, hu]
    --> ⊢ 2 * (u ^ 3 * (72 * (e ^ 6 * u ^ 4 / RR X) ^ 2 * (RR X / (e * u) ^ 3) ^ 3) + … * RR X) = …
    field_simp; /-> ⊢ 2 * (72 * e + (72 + 1)) = e * 144 + 146 -/ ring
  intro a s β hs hβ
  --> a s β : ℝ;  hs : 0 < s;  hβ : 0 < β
  let f : Fin N → Fin N → ℝ → ℝ → ℝ := fun i j s b => if ww X j ≤ s ∧ dist (X i) (X j) < b then (dist (X i) (X j))⁻¹ else 0
  have f0 : ∀ i j s b, 0 ≤ f i j s b := fun _ _ _ _ => by positivity
  have f1 : ∀ {i j s b}, ww X j ≤ s → dist (X i) (X j) < b → f i j s b = (dist (X i) (X j))⁻¹ := fun a b => if_pos ⟨a, b⟩
  trans 2 * ∑ i, ∑ j, f i j (ww X i) a
  --> ⊢ (∑ i, ∑ j, if dist (X i) (X j) < a then (dist (X i) (X j))⁻¹ else 0) ≤ 2 * ∑ i, ∑ j, f i j (ww X i) a
  · rw [two_mul]; nth_rw 3 [Finset.sum_comm]
    --> ⊢ … ≤ ∑ i, ∑ j, f i j (ww X i) a + ∑ y, ∑ x, f x y (ww X x) a
    simp only [← Finset.sum_add_distrib]
    --> ⊢ … ≤ ∑ x, ∑ x_1, (f x x_1 (ww X x) a + f x_1 x (ww X x_1) a)
    gcongr with i _ j _
    --> i : Fin N;  a✝¹ : i ∈ Finset.univ;  j : Fin N;  a✝ : j ∈ Finset.univ
    --> ⊢ (if dist (X i) (X j) < a then (dist (X i) (X j))⁻¹ else 0) ≤ f i j (ww X i) a + f j i (ww X j) a
    have := f0 i j (ww X i) a; have := f0 j i (ww X j) a
    --> this✝ : 0 ≤ f i j (ww X i) a;  this : 0 ≤ f j i (ww X j) a
    split_ifs with h
    --> h : dist (X i) (X j) < a  ⊢ (dist (X i) (X j))⁻¹ ≤ f i j (ww X i) a + f j i (ww X j) a
    · rcases le_total (ww X j) (ww X i) with g | g
      --> g : ww X j ≤ ww X i
      · linarith [f1 g h]
      --> g : ww X i ≤ ww X j
      · rw [dist_comm] at h ⊢; /-> h : dist (X j) (X i) < a  ⊢ (dist (X j) (X i))⁻¹ ≤ f i j (ww X i) a + f j i (ww X j) a -/ linarith [f1 g h]
    --> h : ¬dist (X i) (X j) < a  ⊢ 0 ≤ f i j (ww X i) a + f j i (ww X j) a
    · linarith
  --> ⊢ 2 * ∑ i, ∑ j, f i j (ww X i) a ≤ 2 * ∑ i, (72 * a ^ 2 * s ^ 3 + (72 * β ^ 2 + RR X / s / β) * ww X i)
  gcongr with i
  --> i : Fin N;  a✝ : i ∈ Finset.univ
  --> ⊢ ∑ j, f i j (ww X i) a ≤ 72 * a ^ 2 * s ^ 3 + (72 * β ^ 2 + RR X / s / β) * ww X i
  have wi := w0 i
  --> wi : 0 < ww X i
  trans ∑ j, (f i j s a + f i j (ww X i) (β / ww X i) + ww X j / s * (ww X i / β))
  --> ⊢ ∑ j, f i j (ww X i) a ≤ ∑ j, (f i j s a + f i j (ww X i) (β / ww X i) + ww X j / s * (ww X i / β))
  · refine Finset.sum_le_sum fun j _ => ?_
    --> j : Fin N;  x✝ : j ∈ Finset.univ
    --> ⊢ f i j (ww X i) a ≤ f i j s a + f i j (ww X i) (β / ww X i) + ww X j / s * (ww X i / β)
    have := f0 i j s a; have := f0 i j (ww X i) (β / ww X i)
    --> this✝ : 0 ≤ f i j s a;  this : 0 ≤ f i j (ww X i) (β / ww X i)
    have : 0 ≤ ww X j / s * (ww X i / β) := by have := w0 j; /-> this : 0 < ww X j -/ positivity
    by_cases h : ww X j ≤ ww X i ∧ dist (X i) (X j) < a
    swap; /-> h : ¬(ww X j ≤ ww X i ∧ dist (X i) (X j) < a) -/ · rw [show f i j (ww X i) a = 0 from if_neg h]; /-> ⊢ 0 ≤ f i j s a + f i j (ww X i) (β / ww X i) + ww X j / s * (ww X i / β) -/ linarith
    --> h : ww X j ≤ ww X i ∧ dist (X i) (X j) < a
    rw [f1 h.1 h.2]
    --> ⊢ (dist (X i) (X j))⁻¹ ≤ f i j s a + f i j (ww X i) (β / ww X i) + ww X j / s * (ww X i / β)
    rcases le_or_gt (ww X j) s with g | g
    --> g : ww X j ≤ s
    · linarith [f1 g h.2]
    --> g : s < ww X j
    rcases lt_or_ge (dist (X i) (X j)) (β / ww X i) with k | k
    --> k : dist (X i) (X j) < β / ww X i
    · linarith [f1 h.1 k]
    --> k : β / ww X i ≤ dist (X i) (X j)
    have := inv_anti₀ (by positivity) k
    --> this : (dist (X i) (X j))⁻¹ ≤ (β / ww X i)⁻¹
    rw [inv_div] at this
    --> this : (dist (X i) (X j))⁻¹ ≤ ww X i / β
    linarith [le_mul_of_one_le_left (div_pos wi hβ).le ((one_le_div hs).2 g.le)]
  --> ⊢ ∑ j, (f i j s a + f i j (ww X i) (β / ww X i) + ww X j / s * (ww X i / β)) ≤ …
  simp only [Finset.sum_add_distrib, f]
  --> ⊢ ((∑ x, if ww X x ≤ s ∧ dist (X i) (X x) < a then (dist (X i) (X x))⁻¹ else 0) + ∑ x, if ww X x ≤ ww X i ∧ dist (X i) (X x) < β / ww X i then (dist (X i) (X x))⁻¹ else 0) + ∑ x, ww X x / s * (ww X i / β) ≤ …
  grw [near_sum hX i hs, near_sum hX i wi, ← Finset.sum_mul, ← Finset.sum_div]
  --> ⊢ 72 * a ^ 2 * s ^ 3 + 72 * (β / ww X i) ^ 2 * ww X i ^ 3 + (∑ i, ww X i) / s * (ww X i / β) ≤ …
  rw [← RR]; apply le_of_eq; field_simp; /-> ⊢ 72 * s * β * (a ^ 2 * s ^ 3 + β ^ 2 * ww X i) + ww X i * RR X = 72 * a ^ 2 * s ^ 4 * β + ww X i * (72 * s * β ^ 3 + RR X) -/ ring

lemma jensen {G : Space → ℝ} (cG : Continuous G) (G0 : ∀ x, 0 ≤ G x) {l A r k c : ℝ} (hl : 1 < l) (hr : 0 < r) (hk : 0 < k)
    (hc : 0 ≤ c) (hA : oR l⁻¹ ≤ ∫⁻ x in ball 0 A, oR (G x)) (kA : A ≤ k * ((l - 1) * r)) (X : Conf N) {ρ : Space → ℝ}
    (hρ : ∀ x, ρ x ≤ ∑ i, if dist x (X i) < l * r then (V3 * l ^ 7 * r ^ 3)⁻¹ else 0) :
    ∫⁻ x, oR (ρ x - c) ≤ ∫⁻ z, oR (∑ i, k ^ 3 * G (k • (X i - z)) - c) := by
  have V := V3_pos
  --> V : 0 < V3
  have l0 : 0 < l := by linarith
  have r2 : 0 ≤ l ^ 2 * r := by positivity
  rw [← ENNReal.mul_le_mul_iff_left (c := oR (V3 * (l ^ 2 * r) ^ 3)) (by positivity) (by finiteness)]
  --> ⊢ (∫⁻ (x : Space), oR (ρ x - c)) * oR (V3 * (l ^ 2 * r) ^ 3) ≤ (∫⁻ (z : Space), …) * oR (V3 * (l ^ 2 * r) ^ 3)
  simp only [← lintegral_mul_const' _ _ ENNReal.ofReal_ne_top]
  --> ⊢ ∫⁻ (a : Space), oR (ρ a - c) * oR (V3 * (l ^ 2 * r) ^ 3) ≤ ∫⁻ (a : Space), oR (∑ i, k ^ 3 * G (k • (X i - a)) - c) * oR (V3 * (l ^ 2 * r) ^ 3)
  refine le_trans ?_ (lintegral_congr fun z => lint_ball z r2 _).le
  --> ⊢ … ≤ ∫⁻ (a : Space) (y : Space), if dist y a < l ^ 2 * r then … else 0
  rw [lint_swap (by fun_prop)]
  --> ⊢ … ≤ ∫⁻ (y : Space) (x : Space), if dist y x < l ^ 2 * r then oR (∑ i, k ^ 3 * G (k • (X i - x)) - c) else 0
  refine lintegral_mono fun x => ?_
  --> x : Space
  --> ⊢ oR (ρ x - c) * oR (V3 * (l ^ 2 * r) ^ 3) ≤ ∫⁻ (x_1 : Space), if dist x x_1 < l ^ 2 * r then oR (∑ i, k ^ 3 * G (k • (X i - x_1)) - c) else 0
  simp only [dist_comm x]
  --> ⊢ … ≤ ∫⁻ (x_1 : Space), if dist x_1 x < l ^ 2 * r then … else 0
  rw [ENNReal.ofReal_sub _ hc, ENNReal.sub_mul (by simp), tsub_le_iff_right, ← lint_ball x r2 (oR c), ← lintegral_add_left (by fun_prop)]
  --> ⊢ oR (ρ x) * oR (V3 * (l ^ 2 * r) ^ 3) ≤ ∫⁻ (a : Space), (if dist a x < l ^ 2 * r then oR (∑ i, k ^ 3 * G (k • (X i - a)) - c) else 0) + if dist a x < l ^ 2 * r then oR c else 0
  trans ∫⁻ z, ∑ i, if dist z x < l ^ 2 * r then oR (k ^ 3 * G (k • (X i - z))) else 0
  swap
  --> ⊢ (∫⁻ (z : Space), ∑ i, if dist z x < l ^ 2 * r then oR (k ^ 3 * G (k • (X i - z))) else 0) ≤ …
  · refine lintegral_mono fun z => ?_
    --> z : Space
    --> ⊢ (∑ i, …) ≤ (if dist z x < l ^ 2 * r then oR (∑ i, k ^ 3 * G (k • (X i - z)) - c) else 0) + if dist z x < l ^ 2 * r then oR c else 0
    split_ifs
    --> h✝ : dist z x < l ^ 2 * r
    --> ⊢ ∑ x, oR (k ^ 3 * G (k • (X x - z))) ≤ oR (∑ i, k ^ 3 * G (k • (X i - z)) - c) + oR c
    · rw [← ENNReal.ofReal_sum_of_nonneg fun i _ => mul_nonneg (by positivity) (G0 _), ENNReal.ofReal_sub _ hc]
      --> ⊢ oR (∑ i, k ^ 3 * G (k • (X i - z))) ≤ oR (∑ i, k ^ 3 * G (k • (X i - z))) - oR c + oR c
      exact le_tsub_add
    --> h✝ : ¬dist z x < l ^ 2 * r  ⊢ ∑ x, 0 ≤ 0 + 0
    · simp
  --> ⊢ … ≤ ∫⁻ (z : Space), ∑ i, if dist z x < l ^ 2 * r then oR (k ^ 3 * G (k • (X i - z))) else 0
  grw [hρ x]
  --> ⊢ oR (∑ i, if dist x (X i) < l * r then (V3 * l ^ 7 * r ^ 3)⁻¹ else 0) * oR (V3 * (l ^ 2 * r) ^ 3) ≤ …
  rw [lintegral_finsetSum _ fun _ _ => by fun_prop, ENNReal.ofReal_sum_of_nonneg fun _ _ => by positivity, Finset.sum_mul]
  --> ⊢ ∑ i, oR (if dist x (X i) < l * r then (V3 * l ^ 7 * r ^ 3)⁻¹ else 0) * oR (V3 * (l ^ 2 * r) ^ 3) ≤ ∑ b, ∫⁻ (a : Space), if dist a x < l ^ 2 * r then oR (k ^ 3 * G (k • (X b - a))) else 0
  refine Finset.sum_le_sum fun i _ => ?_
  --> i : Fin N;  x✝ : i ∈ Finset.univ
  --> ⊢ … ≤ ∫⁻ (a : Space), if dist a x < l ^ 2 * r then oR (k ^ 3 * G (k • (X i - a))) else 0
  split_ifs with hi
  swap; /-> hi : ¬dist x (X i) < l * r  ⊢ oR 0 * oR (V3 * (l ^ 2 * r) ^ 3) ≤ … -/ · simp
  --> hi : dist x (X i) < l * r  ⊢ oR (V3 * l ^ 7 * r ^ 3)⁻¹ * oR (V3 * (l ^ 2 * r) ^ 3) ≤ …
  rw [← ENNReal.ofReal_mul (by positivity), show (V3 * l ^ 7 * r ^ 3)⁻¹ * (V3 * (l ^ 2 * r) ^ 3) = l⁻¹ by field_simp]
  --> ⊢ oR l⁻¹ ≤ ∫⁻ (a : Space), if dist a x < l ^ 2 * r then oR (k ^ 3 * G (k • (X i - a))) else 0
  refine hA.trans ?_
  --> ⊢ ∫⁻ (x : Space) in ball 0 A, oR (G x) ≤ …
  rw [← lintegral_indicator measurableSet_ball, ← lint_scale hk _ (Measurable.indicator (by fun_prop) measurableSet_ball),
    ← lintegral_sub_left_eq_self _ (X i)]
  --> ⊢ ∫⁻ (x : Space), oR (k ^ 3) * (ball 0 A).indicator (fun x => oR (G x)) (k • (X i - x)) ∂volume ≤ …
  refine lintegral_mono fun z => ?_
  --> z : Space
  --> ⊢ oR (k ^ 3) * (ball 0 A).indicator (fun x => oR (G x)) (k • (X i - z)) ≤ if dist z x < l ^ 2 * r then oR (k ^ 3 * G (k • (X i - z))) else 0
  by_cases hz : k • (X i - z) ∈ ball 0 A
  swap; /-> hz : k • (X i - z) ∉ ball 0 A -/ · rw [indicator_of_notMem hz]; /-> ⊢ oR (k ^ 3) * 0 ≤ if dist z x < l ^ 2 * r then oR (k ^ 3 * G (k • (X i - z))) else 0 -/ simp
  --> hz : k • (X i - z) ∈ ball 0 A
  rw [indicator_of_mem hz, if_pos, ENNReal.ofReal_mul (by positivity)]
  --> ⊢ dist z x < l ^ 2 * r
  rw [mem_ball_zero_iff, norm_smul, norm_of_nonneg hk.le, ← dist_eq_norm'] at hz
  --> hz : k * dist z (X i) < A
  have := lt_of_mul_lt_mul_left (hz.trans_le kA) hk.le
  --> this : dist z (X i) < (l - 1) * r
  nlinarith [dist_triangle_right z x (X i), mul_nonneg (sq_nonneg (l - 1)) hr.le]

lemma fermi_int {ρ γ : ℝ} (h : 0 ≤ ρ) (hγ : 0 < γ) :
    oR (ρ ^ (4 / 3 : ℝ)) ≤ oR (4 * γ / 3) * ∫⁻ k in Ioi 0, oR (ρ - γ ^ 3 * k ^ 3) := by
  obtain ⟨t, t0, rfl⟩ : ∃ t, 0 ≤ t ∧ (γ * t) ^ 3 = ρ :=
    ⟨ρ ^ ((3 : ℕ)⁻¹ : ℝ) / γ, by positivity, by rw [mul_div_cancel₀ _ hγ.ne', rpow_inv_natCast_pow h (by simp)]⟩
  --> ⊢ oR (((γ * t) ^ 3) ^ (4 / 3)) ≤ oR (4 * γ / 3) * ∫⁻ (k : ℝ) in Ioi 0, oR ((γ * t) ^ 3 - γ ^ 3 * k ^ 3)
  grw [← lintegral_mono_set (show Ioo 0 t ⊆ Ioi 0 from Ioo_subset_Ioi_self)]
  --> ⊢ oR (((γ * t) ^ 3) ^ (4 / 3)) ≤ oR (4 * γ / 3) * ∫⁻ (x : ℝ) in Ioo 0 t, oR ((γ * t) ^ 3 - γ ^ 3 * x ^ 3)
  rw [lint_Ioo t0 (by fun_prop) (fun k hk => by rw [sub_nonneg, mul_pow]; gcongr; /-> k : ℝ;  hk : k ∈ Ioo 0 t  ⊢ 0 ≤ k -/ exacts [hk.1.le, hk.2.le]),
    ← ENNReal.ofReal_mul (by positivity), ← rpow_natCast_mul (by positivity)]
  --> ⊢ oR ((γ * t) ^ (↑3 * (4 / 3))) ≤ oR (4 * γ / 3 * ∫ (x : ℝ) in 0..t, (γ * t) ^ 3 - γ ^ 3 * x ^ 3)
  apply ENNReal.ofReal_le_ofReal; norm_num; apply le_of_eq; /-> ⊢ (γ * t) ^ 4 = 4 * γ / 3 * (t * (γ * t) ^ 3 - γ ^ 3 * (t ^ 4 / 4)) -/ ring

lemma long {G : Space → ℝ} (cG : Continuous G) (G0 : ∀ x, 0 ≤ G x) (G1 : ∫⁻ x, oR (G x) = 1) {l γ m ω : ℝ}
    (hl : 1 < l) (hγ : 0 < γ) (m0 : 0 < m) (hm : 4 * π * ω = m ^ 3) (hω : RadIneq ω) (ω0 : 0 ≤ ω) :
    ∃ A > 0, ∀ N (X : Conf N) (u a : ℝ), 0 < u → N = u ^ 3 → 0 < a →
      oR (∑ i, ∑ j, if dist (X i) (X j) < a then 0 else (dist (X i) (X j))⁻¹) ≤
        oR (u ^ 2 * (l ^ 15 * 8 * π * γ / m ^ 2)) * (KK G (γ ^ 3) X + oR (u ^ 3 * (A / a))) := by
  have V := V3_pos
  --> V : 0 < V3
  have l0 : 0 < l := by linarith
  have l1 : 0 < l - 1 := by linarith
  obtain ⟨A, A0, hA⟩ : ∃ A : ℝ, 0 < A ∧ oR l⁻¹ ≤ ∫⁻ x in ball 0 A, oR (G x) := by
    have := (aecover_ball (μ := volume) (x := (0 : Space)) tendsto_id).lintegral_tendsto_of_countably_generated
      (f := fun x => oR (G x)) (by fun_prop)
    --> this : Tendsto (fun i => ∫⁻ (x : Space) in ball 0 (id i), oR (G x)) atTop (𝓝 (∫⁻ (x : Space), oR (G x)))
    exact ((eventually_gt_atTop 0).and (this.eventually_const_le (by rw [G1]; exact ENNReal.ofReal_lt_one.2 (inv_lt_one_of_one_lt₀ hl)))).exists
  refine ⟨2 * A / (l - 1) ^ 2, by positivity, fun N X u a u0 hu a0 => ?_⟩
  --> N : ℕ;  X : Conf N;  u a : ℝ;  u0 : 0 < u;  hu : ↑N = u ^ 3;  a0 : 0 < a
  --> ⊢ … ≤ … * (KK G (γ ^ 3) X + oR (u ^ 3 * (2 * A / (l - 1) ^ 2 / a)))
  obtain ⟨r, hr⟩ : ∃ r, r = (l - 1) * a / 2 := ⟨_, rfl⟩
  have r0 : 0 < r := by rw [hr]; /-> ⊢ 0 < (l - 1) * a / 2 -/ positivity
  obtain ⟨h, hh⟩ : ∃ h, h = (V3 * l ^ 7 * r ^ 3)⁻¹ := ⟨_, rfl⟩
  have h0 : 0 < h := by rw [hh]; /-> ⊢ 0 < (V3 * l ^ 7 * r ^ 3)⁻¹ -/ positivity
  obtain ⟨ρ, tρ, lo, up⟩ : ∃ ρ : Space → ℝ, Test ρ ∧ (∀ x, ∑ i, (if dist x (X i) < r then h else 0) ≤ ρ x) ∧
      ∀ x, ρ x ≤ ∑ i, if dist x (X i) < l * r then h else 0 := by
    let f : ∀ i, ContDiffBump (X i) := fun i => ⟨r, l * r, r0, by nlinarith⟩
    refine ⟨fun x => ∑ i, h * f i x, ⟨ContDiff.sum fun i _ => contDiff_const.mul (f i).contDiff, ?_⟩,
      fun x => Finset.sum_le_sum fun i _ => ?_, fun x => Finset.sum_le_sum fun i _ => ?_⟩
    --> ⊢ HasCompactSupport fun x => ∑ i, h * ↑(f i) x
    · rw [← Finset.sum_fn]
      --> ⊢ HasCompactSupport (∑ c, fun x => h * ↑(f c) x)
      exact Finset.sum_induction _ HasCompactSupport (fun _ _ => .add) .zero fun i _ => (f i).hasCompactSupport.mul_left
    --> x : Space;  i : Fin N;  x✝ : i ∈ Finset.univ  ⊢ (if dist x (X i) < r then h else 0) ≤ h * ↑(f i) x
    · split_ifs with g
      --> g : dist x (X i) < r  ⊢ h ≤ h * ↑(f i) x
      · rw [(f i).one_of_mem_closedBall g.le, mul_one]
      --> g : ¬dist x (X i) < r  ⊢ 0 ≤ h * ↑(f i) x
      · exact mul_nonneg h0.le (f i).nonneg
    --> x : Space;  i : Fin N;  x✝ : i ∈ Finset.univ  ⊢ h * ↑(f i) x ≤ if dist x (X i) < l * r then h else 0
    · split_ifs with g
      --> g : dist x (X i) < l * r  ⊢ h * ↑(f i) x ≤ h
      · exact mul_le_of_le_one_right h0.le (f i).le_one
      --> g : ¬dist x (X i) < l * r  ⊢ h * ↑(f i) x ≤ 0
      · rw [(f i).zero_of_le_dist (not_lt.1 g), mul_zero]
  have ρ0 : ∀ x, 0 ≤ ρ x := fun x => le_trans (by positivity) (lo x)
  have cρ := tρ.sm.continuous
  --> cρ : Continuous ρ
  have es : ∀ x r, oR (∑ i, if dist x (X i) < r then h else 0) = ∑ i, if dist x (X i) < r then oR h else 0 := fun x r => by
    --> hr : r✝ = (l - 1) * a / 2;  r0 : 0 < r✝;  hh : h = (V3 * l ^ 7 * r✝ ^ 3)⁻¹
    --> lo : ∀ (x : Space), (∑ i, if dist x (X i) < r✝ then h else 0) ≤ ρ x
    --> up : ∀ (x : Space), ρ x ≤ ∑ i, if dist x (X i) < l * r✝ then h else 0;  x : Space
    --> ⊢ oR (∑ i, if dist x (X i) < r then h else 0) = ∑ i, if dist x (X i) < r then oR h else 0
    rw [ENNReal.ofReal_sum_of_nonneg fun _ _ => by positivity]; /-> ⊢ ∑ i, oR (if dist x (X i) < r then h else 0) = ∑ i, if dist x (X i) < r then oR h else 0 -/ simp only [apply_ite oR, ENNReal.ofReal_zero]
  have ms : ∫⁻ x, oR (ρ x) ≤ oR (u ^ 3) := by
    refine (lintegral_mono fun x => (ENNReal.ofReal_le_ofReal (up x)).trans_eq (es _ _)).trans ?_
    --> ⊢ (∫⁻ (a : Space), ∑ i, if dist a (X i) < l * r then oR h else 0) ≤ oR (u ^ 3)
    rw [lintegral_finsetSum _ fun _ _ => by fun_prop]
    --> ⊢ (∑ b, ∫⁻ (a : Space), if dist a (X b) < l * r then oR h else 0) ≤ oR (u ^ 3)
    simp only [lint_ball _ (mul_pos l0 r0).le, ← ENNReal.ofReal_mul h0.le, Finset.sum_const, ← ENNReal.ofReal_nsmul]
    --> ⊢ oR (Finset.univ.card • (h * (V3 * (l * r) ^ 3))) ≤ oR (u ^ 3)
    apply ENNReal.ofReal_le_ofReal
    --> ⊢ Finset.univ.card • (h * (V3 * (l * r) ^ 3)) ≤ u ^ 3
    rw [Finset.card_fin, nsmul_eq_mul, hu, hh]; field_simp; /-> ⊢ 1 ≤ l ^ 4 -/ exact one_le_pow₀ hl.le
  have s1 : oR (∑ i, ∑ j, if dist (X i) (X j) < a then 0 else (dist (X i) (X j))⁻¹) ≤ oR (l ^ 15) * DD ρ := by
    trans oR (l ^ 15) * ∫⁻ x, ∑ p : Fin N × Fin N, ∫⁻ y, (if dist x (X p.1) < r then oR h else 0) *
      (if dist y (X p.2) < r then oR h else 0) * oR ‖x - y‖⁻¹
    swap
    --> ⊢ oR (l ^ 15) * ∫⁻ (x : Space), ∑ p, ∫⁻ (y : Space), ((if dist x (X p.1) < r then oR h else 0) * if dist y (X p.2) < r then oR h else 0) * oR ‖x - y‖⁻¹ ≤ oR (l ^ 15) * DD ρ
    · refine mul_le_mul_right (lintegral_mono fun x => ?_) _
      --> x : Space  ⊢ … ≤ ∫⁻ (y : Space), oR (ρ x * ρ y * ‖x - y‖⁻¹)
      rw [← lintegral_finsetSum _ fun _ _ => by fun_prop]
      --> ⊢ ∫⁻ (a : Space), ∑ b, ((if dist x (X b.1) < r then oR h else 0) * if dist a (X b.2) < r then oR h else 0) * oR ‖x - a‖⁻¹ ≤ …
      refine lintegral_mono fun y => ?_
      --> y : Space
      --> ⊢ ∑ b, (… * if dist y (X b.2) < r then oR h else 0) * oR ‖x - y‖⁻¹ ≤ oR (ρ x * ρ y * ‖x - y‖⁻¹)
      rw [ENNReal.ofReal_mul' (by positivity), ENNReal.ofReal_mul (ρ0 x)]
      --> ⊢ … ≤ oR (ρ x) * oR (ρ y) * oR ‖x - y‖⁻¹
      grw [← lo x, ← lo y]
      --> ⊢ … ≤ oR (∑ i, if dist x (X i) < r then h else 0) * oR (∑ i, if dist y (X i) < r then h else 0) * oR ‖x - y‖⁻¹
      rw [es, es, ← Finset.sum_mul, Finset.sum_mul_sum, Fintype.sum_prod_type]
    --> ⊢ … ≤ oR (l ^ 15) * ∫⁻ (x : Space), ∑ p, ∫⁻ (y : Space), ((if dist x (X p.1) < r then oR h else 0) * if dist y (X p.2) < r then oR h else 0) * oR ‖x - y‖⁻¹
    rw [lintegral_finsetSum _ fun _ _ => by fun_prop, ← Fintype.sum_prod_type',
      ENNReal.ofReal_sum_of_nonneg fun _ _ => by positivity, Finset.mul_sum]
    --> ⊢ ∑ i, oR (if dist (X i.1) (X i.2) < a then 0 else (dist (X i.1) (X i.2))⁻¹) ≤ ∑ i, oR (l ^ 15) * ∫⁻ (a : Space) (y : Space), ((if dist a (X i.1) < r then oR h else 0) * if dist y (X i.2) < r then oR h else 0) * oR ‖a - y‖⁻¹
    refine Finset.sum_le_sum fun ⟨i, j⟩ _ => ?_
    --> x✝¹ : Fin N × Fin N;  i j : Fin N;  x✝ : (i, j) ∈ Finset.univ
    --> ⊢ oR (if dist (X (i, j).1) (X (i, j).2) < a then 0 else (dist (X (i, j).1) (X (i, j).2))⁻¹) ≤ oR (l ^ 15) * ∫⁻ (a : Space) (y : Space), ((if dist a (X (i, j).1) < r then oR h else 0) * if dist y (X (i, j).2) < r then oR h else 0) * oR ‖a - y‖⁻¹
    dsimp only
    --> ⊢ oR (if dist (X i) (X j) < a then 0 else (dist (X i) (X j))⁻¹) ≤ oR (l ^ 15) * ∫⁻ (a : Space) (y : Space), ((if dist a (X i) < r then oR h else 0) * if dist y (X j) < r then oR h else 0) * oR ‖a - y‖⁻¹
    split_ifs with g
    --> g : dist (X i) (X j) < a
    --> ⊢ oR 0 ≤ oR (l ^ 15) * ∫⁻ (a : Space) (y : Space), ((if dist a (X i) < r then oR h else 0) * if dist y (X j) < r then oR h else 0) * oR ‖a - y‖⁻¹
    · simp
    --> g : ¬dist (X i) (X j) < a  ⊢ oR (dist (X i) (X j))⁻¹ ≤ …
    rw [not_lt] at g
    --> g : a ≤ dist (X i) (X j)
    have d0 := a0.trans_le g
    --> d0 : 0 < dist (X i) (X j)
    trans oR (l ^ 15) * ∫⁻ x, ∫⁻ y, (if dist x (X i) < r then oR h else 0) *
      (if dist y (X j) < r then oR h else 0) * oR (l * dist (X i) (X j))⁻¹
    --> ⊢ oR (dist (X i) (X j))⁻¹ ≤ oR (l ^ 15) * ∫⁻ (x : Space) (y : Space), ((if dist x (X i) < r then oR h else 0) * …) * oR (l * dist (X i) (X j))⁻¹
    · simp only [lintegral_mul_const' _ _ ENNReal.ofReal_ne_top]
      --> ⊢ oR (dist (X i) (X j))⁻¹ ≤ oR (l ^ 15) * ((∫⁻ (a : Space) (a_1 : Space), (if dist a (X i) < r then oR h else 0) * if dist a_1 (X j) < r then oR h else 0) * oR (l * dist (X i) (X j))⁻¹)
      rw [lintegral_lintegral_mul (Measurable.aemeasurable (by fun_prop)) (Measurable.aemeasurable (by fun_prop)),
        lint_ball _ r0.le, lint_ball _ r0.le]
      --> ⊢ oR (dist (X i) (X j))⁻¹ ≤ oR (l ^ 15) * (oR h * oR (V3 * r ^ 3) * (oR h * oR (V3 * r ^ 3)) * oR (l * dist (X i) (X j))⁻¹)
      simp (disch := positivity) only [← ENNReal.ofReal_mul]
      --> ⊢ oR (dist (X i) (X j))⁻¹ ≤ oR (l ^ 15 * (h * (V3 * r ^ 3) * (h * (V3 * r ^ 3)) * (l * dist (X i) (X j))⁻¹))
      apply le_of_eq; congr 1; rw [hh]; /-> ⊢ (dist (X i) (X j))⁻¹ = l ^ 15 * ((V3 * l ^ 7 * r ^ 3)⁻¹ * (V3 * r ^ 3) * ((V3 * l ^ 7 * r ^ 3)⁻¹ * (V3 * r ^ 3)) * (l * dist (X i) (X j))⁻¹) -/ field_simp
    --> ⊢ oR (l ^ 15) * ∫⁻ (x : Space) (y : Space), ((if dist x (X i) < r then oR h else 0) * …) * oR (l * dist (X i) (X j))⁻¹ ≤ oR (l ^ 15) * ∫⁻ (a : Space) (y : Space), ((if dist a (X i) < r then oR h else 0) * if dist y (X j) < r then oR h else 0) * oR ‖a - y‖⁻¹
    refine mul_le_mul_right (lintegral_mono fun x => lintegral_mono_ae ((Measure.ae_ne volume x).mono fun y hy => ?_)) _
    --> x y : Space;  hy : y ≠ x  ⊢ … ≤ ((if dist x (X i) < r then oR h else 0) * …) * oR ‖x - y‖⁻¹
    split_ifs with g1 g2
    --> g1 : dist x (X i) < r;  g2 : dist y (X j) < r
    --> ⊢ oR h * oR h * oR (l * dist (X i) (X j))⁻¹ ≤ oR h * oR h * oR ‖x - y‖⁻¹
    · rw [← dist_eq_norm]
      --> ⊢ oR h * oR h * oR (l * dist (X i) (X j))⁻¹ ≤ oR h * oR h * oR (dist x y)⁻¹
      refine mul_le_mul_right (ENNReal.ofReal_le_ofReal (inv_anti₀ (dist_pos.2 hy.symm) ?_)) _
      --> ⊢ dist x y ≤ l * dist (X i) (X j)
      nlinarith [dist_triangle4_right x y (X i) (X j)]
    --> g1 : dist x (X i) < r;  g2 : ¬dist y (X j) < r
    --> ⊢ oR h * 0 * oR (l * dist (X i) (X j))⁻¹ ≤ oR h * 0 * oR ‖x - y‖⁻¹
    all_goals simp
  have s2 : ∫⁻ x, oR (ρ x ^ (4 / 3 : ℝ)) ≤ oR (4 * γ / 3) * (KK G (γ ^ 3) X + oR (u ^ 3 * (2 * A / (l - 1) ^ 2 / a))) := by
    refine (lintegral_mono fun x => fermi_int (ρ0 x) hγ).trans ?_
    --> ⊢ ∫⁻ (a : Space), oR (4 * γ / 3) * ∫⁻ (k : ℝ) in Ioi 0, oR (ρ a - γ ^ 3 * k ^ 3) ≤ …
    have : oR (u ^ 3 * (2 * A / (l - 1) ^ 2 / a)) = ∫⁻ k in Ioi 0, if k < 2 * A / (l - 1) ^ 2 / a then oR (u ^ 3) else 0 := by
      rw [lint_cut, setLIntegral_const, volume_Ioo, sub_zero, ENNReal.ofReal_mul (by positivity)]
    rw [lintegral_const_mul' _ _ (by finiteness), lint_swap (by fun_prop), this, KK, ← lintegral_add_right _ (by fun_prop)]
    --> ⊢ oR (4 * γ / 3) * ∫⁻ (y : ℝ) in Ioi 0, ∫⁻ (x : Space), oR (ρ x - γ ^ 3 * y ^ 3) ≤ oR (4 * γ / 3) * ∫⁻ (a_1 : ℝ) in Ioi 0, (∫⁻ (z : Space), oR (∑ i, a_1 ^ 3 * G (a_1 • (X i - z)) - γ ^ 3 * a_1 ^ 3)) + if a_1 < 2 * A / (l - 1) ^ 2 / a then oR (u ^ 3) else 0
    refine mul_le_mul_right (setLIntegral_mono' measurableSet_Ioi fun k (hk : 0 < k) => ?_) _
    --> k : ℝ;  hk : 0 < k
    --> ⊢ ∫⁻ (x : Space), oR (ρ x - γ ^ 3 * k ^ 3) ≤ (∫⁻ (z : Space), oR (∑ i, k ^ 3 * G (k • (X i - z)) - γ ^ 3 * k ^ 3)) + if k < 2 * A / (l - 1) ^ 2 / a then oR (u ^ 3) else 0
    split_ifs with g
    --> g : k < 2 * A / (l - 1) ^ 2 / a  ⊢ … ≤ … + oR (u ^ 3)
    · exact le_add_left ((lintegral_mono fun x => ENNReal.ofReal_le_ofReal (sub_le_self _ (by positivity))).trans ms)
    --> g : ¬k < 2 * A / (l - 1) ^ 2 / a
    --> ⊢ ∫⁻ (x : Space), oR (ρ x - γ ^ 3 * k ^ 3) ≤ (∫⁻ (z : Space), oR (∑ i, k ^ 3 * G (k • (X i - z)) - γ ^ 3 * k ^ 3)) + 0
    refine le_add_right (jensen cG G0 hl r0 hk (by positivity) hA ?_ X (hh ▸ up))
    --> ⊢ A ≤ k * ((l - 1) * r)
    grw [← not_lt.1 g]; rw [hr]; apply le_of_eq; /-> ⊢ A = 2 * A / (l - 1) ^ 2 / a * ((l - 1) * ((l - 1) * a / 2)) -/ field_simp
  grw [s1, hls hω ω0 (div_pos u0 m0) tρ.sm tρ.cs ρ0 (ms.trans_eq (by rw [hm]; congr 1; field_simp)), s2]
  --> ⊢ oR (l ^ 15) * (oR (6 * π * (u / m) ^ 2) * (oR (4 * γ / 3) * …)) ≤ oR (u ^ 2 * (l ^ 15 * 8 * π * γ / m ^ 2)) * (KK G (γ ^ 3) X + oR (u ^ 3 * (2 * A / (l - 1) ^ 2 / a)))
  rw [← mul_assoc, ← mul_assoc, ← ENNReal.ofReal_mul (by positivity), ← ENNReal.ofReal_mul (by positivity)]
  --> ⊢ oR (l ^ 15 * (6 * π * (u / m) ^ 2) * (4 * γ / 3)) * … ≤ …
  apply le_of_eq; congr 2; /-> ⊢ l ^ 15 * (6 * π * (u / m) ^ 2) * (4 * γ / 3) = u ^ 2 * (l ^ 15 * 8 * π * γ / m ^ 2) -/ ring

lemma cube_root {x : ℝ} (h : 0 < x) : ∃ t : ℝ, 0 < t ∧ x = t ^ 3 :=
  ⟨x ^ ((3 : ℕ)⁻¹ : ℝ), by positivity, (rpow_inv_natCast_pow h.le (by simp)).symm⟩

theorem lower {ω b : ℝ} (hω : RadIneq ω) (ω0 : 0 < ω) (b0 : 0 < b) (hb : 2 * spins * b ^ 3 < 3 * π * ω ^ 2) : Claim b := by
  have V := V3_pos
  --> V : 0 < V3
  have q0 : (0 : ℝ) < spins := Nat.cast_pos.2 spins_pos
  obtain ⟨m, m0, hm⟩ := cube_root (x := 4 * π * ω) (by positivity)
  --> m : ℝ;  m0 : 0 < m;  hm : 4 * π * ω = m ^ 3
  obtain ⟨γ, γ0, hγ⟩ := cube_root (mul_pos q0 V)
  --> γ : ℝ;  γ0 : 0 < γ;  hγ : ↑spins * V3 = γ ^ 3
  have hb' : 2 * b * γ < m ^ 2 := by
    refine lt_of_pow_lt_pow_left₀ 3 (by positivity) ?_
    --> ⊢ (2 * b * γ) ^ 3 < (m ^ 2) ^ 3
    rw [mul_pow, ← hγ, pow_right_comm, ← hm, V3]
    --> ⊢ (2 * b) ^ 3 * (↑spins * (4 * π / 3)) < (4 * π * ω) ^ 2
    calc _ = 16 * π / 3 * (2 * spins * b ^ 3) := by ring
      _ < 16 * π / 3 * (3 * π * ω ^ 2) := by gcongr
      _ = _ := by ring
  obtain ⟨D, D0, hD⟩ := rough
  --> D : ℝ;  D0 : D > 0;  hD : ∀ (N : ℕ) (ψ : Conf N → ℝ), IsState N ψ → RE ψ ≤ oR D * TT ψ
  obtain ⟨C, hC⟩ : ∃ C : ℝ → ℝ, ∀ e, (1 + e) ^ 15 * 8 * π * ((1 + e) * γ) / m ^ 2 = C e := ⟨_, fun _ => rfl⟩
  obtain ⟨e, e0, he⟩ : ∃ e > 0, b * (C e * ((2 * π)⁻¹ + e * D) + (144 * e ^ 3 + 146 * e ^ 2 + C e * e) * D) < 2 := by
    refine Eventually.exists_gt (ContinuousAt.eventually_lt (by simp only [← hC]; fun_prop) (by fun_prop) ?_)
    --> ⊢ b * (C 0 * ((2 * π)⁻¹ + 0 * D) + (144 * 0 ^ 3 + 146 * 0 ^ 2 + C 0 * 0) * D) < 2
    simp [← hC]; field_simp; /-> ⊢ b * 8 * γ < m ^ 2 * 2 ^ 2 -/ linarith
  have C0 : 0 < C e := by rw [← hC]; /-> ⊢ 0 < (1 + e) ^ 15 * 8 * π * ((1 + e) * γ) / m ^ 2 -/ positivity
  obtain ⟨G, cG, G0, G1, hG⟩ := semi (c := ((1 + e) * γ) ^ 3) (by rw [hγ]; gcongr; nlinarith) e0
  --> G : Space → ℝ;  cG : Continuous G;  G0 : ∀ (x : Space), 0 ≤ G x;  G1 : ∫⁻ (x : Space), oR (G x) = 1
  --> hG : ∀ (N : ℕ) (ψ : Conf N → ℝ), IsState N ψ → ∫⁻ (X : Conf N), KK G (((1 + e) * γ) ^ 3) X * oR (ψ X ^ 2) ≤ oR (2 * π)⁻¹ * TT ψ + oR e * RE ψ
  obtain ⟨A, A0, hA⟩ := long cG G0 G1 (l := 1 + e) (γ := (1 + e) * γ) (by linarith) (by positivity) m0 hm hω ω0.le
  --> A : ℝ;  A0 : A > 0
  --> hA : ∀ (N : ℕ) (X : Conf N) (u a : ℝ), 0 < u → ↑N = u ^ 3 → 0 < a → oR (∑ i, ∑ j, if dist (X i) (X j) < a then 0 else (dist (X i) (X j))⁻¹) ≤ oR (u ^ 2 * ((1 + e) ^ 15 * 8 * π * ((1 + e) * γ) / m ^ 2)) * (KK G (((1 + e) * γ) ^ 3) X + oR (u ^ 3 * (A / a)))
  rw [hC] at hA
  --> hA : ∀ (N : ℕ) (X : Conf N) (u a : ℝ), 0 < u → ↑N = u ^ 3 → 0 < a → … ≤ oR (u ^ 2 * C e) * …
  filter_upwards [eventually_ge_atTop 2, tendsto_natCast_atTop_atTop.eventually_ge_atTop ((A / e ^ 7) ^ 3)] with N hN hN' ψ hψ
  --> N : ℕ;  hN : 2 ≤ N;  hN' : (A / e ^ 7) ^ 3 ≤ ↑N;  ψ : (Fin N → Space) → ℝ;  hψ : IsState N ψ
  --> ⊢ 0 ≤ kinetic ψ + b / ↑N ^ (2 / 3) * ∫ (x : Fin N → Space), gravity x * ψ x ^ 2
  have mψ := (state_ferm hψ).meas
  --> mψ : Measurable ψ
  obtain ⟨u, u0, hu⟩ := cube_root (x := N) (by positivity)
  --> u : ℝ;  u0 : 0 < u;  hu : ↑N = u ^ 3
  have uA : A ≤ u * e ^ 7 := (div_le_iff₀ (by positivity)).1 (le_of_pow_le_pow_left₀ (by simp) u0.le (hu ▸ hN'))
  have h : GG ψ ≤ ∫⁻ X, oR (u ^ 2 * C e) * (KK G (((1 + e) * γ) ^ 3) X * oR (ψ X ^ 2)) +
      oR (u ^ 2 * (144 * e ^ 3 + 146 * e ^ 2 + C e * e)) * (oR (RR X) * oR (ψ X ^ 2)) := by
    refine lintegral_mono_ae (ae_inj.mono fun X hX => ?_)
    --> X : Conf N;  hX : Injective X  ⊢ oR (WW X) * oR (ψ X ^ 2) ≤ …
    have R0 := RR_pos hX hN
    --> R0 : 0 < RR X
    rw [← mul_assoc, ← mul_assoc, ← add_mul]
    --> ⊢ oR (WW X) * oR (ψ X ^ 2) ≤ (oR (u ^ 2 * C e) * KK G (((1 + e) * γ) ^ 3) X + … * oR (RR X)) * oR (ψ X ^ 2)
    refine mul_le_mul_left ?_ _
    --> ⊢ oR (WW X) ≤ … + …
    have := ENNReal.ofReal_add_le.trans (add_le_add (hA N X u (e ^ 6 * u ^ 4 / RR X) u0 hu (by positivity))
      (ENNReal.ofReal_le_ofReal (short hX hN u0 hu e0)))
    --> this : oR ((∑ i, ∑ j, if dist (X i) (X j) < e ^ 6 * u ^ 4 / RR X then 0 else (dist (X i) (X j))⁻¹) + ∑ i, ∑ j, if dist (X i) (X j) < e ^ 6 * u ^ 4 / RR X then (dist (X i) (X j))⁻¹ else 0) ≤ oR (u ^ 2 * C e) * (KK G (((1 + e) * γ) ^ 3) X + oR (u ^ 3 * (A / (e ^ 6 * u ^ 4 / RR X)))) + oR (u ^ 2 * (144 * e ^ 3 + 146 * e ^ 2) * RR X)
    simp only [← Finset.sum_add_distrib, ite_add_ite, zero_add, add_zero, ite_self] at this
    --> this : oR (∑ x, ∑ x_1, (dist (X x) (X x_1))⁻¹) ≤ …
    refine this.trans ?_
    --> ⊢ oR (u ^ 2 * C e) * (KK G (((1 + e) * γ) ^ 3) X + oR (u ^ 3 * (A / (e ^ 6 * u ^ 4 / RR X)))) + oR (u ^ 2 * (144 * e ^ 3 + 146 * e ^ 2) * RR X) ≤ …
    rw [mul_add, add_assoc]
    --> ⊢ … + (oR (u ^ 2 * C e) * oR (u ^ 3 * (A / (e ^ 6 * u ^ 4 / RR X))) + oR (u ^ 2 * (144 * e ^ 3 + 146 * e ^ 2) * RR X)) ≤ oR (u ^ 2 * C e) * KK G (((1 + e) * γ) ^ 3) X + …
    refine add_le_add le_rfl ?_
    --> ⊢ oR (u ^ 2 * C e) * oR (u ^ 3 * (A / (e ^ 6 * u ^ 4 / RR X))) + oR (u ^ 2 * (144 * e ^ 3 + 146 * e ^ 2) * RR X) ≤ oR (u ^ 2 * (144 * e ^ 3 + 146 * e ^ 2 + C e * e)) * oR (RR X)
    simp (disch := positivity) only [← ENNReal.ofReal_mul, ← ENNReal.ofReal_add]
    --> ⊢ oR (u ^ 2 * C e * … + u ^ 2 * (144 * e ^ 3 + 146 * e ^ 2) * RR X) ≤ oR (u ^ 2 * … * RR X)
    grw [uA]; apply le_of_eq; congr 1; field_simp; /-> ⊢ C e + e * (e * 144 + 146) = e * (e * 144 + 146) + C e -/ ring
  rw [lintegral_add_right _ (by fun_prop), lintegral_const_mul' _ _ (by finiteness), lintegral_const_mul' _ _ (by finiteness), ← RE] at h
  --> h : GG ψ ≤ (oR (u ^ 2 * C e) * ∫⁻ (a : Conf N), KK G (((1 + e) * γ) ^ 3) a * oR (ψ a ^ 2)) + … * RE ψ
  grw [hG N ψ hψ, hD N ψ hψ] at h
  --> h : GG ψ ≤ oR (u ^ 2 * C e) * (oR (2 * π)⁻¹ * TT ψ + oR e * (oR D * TT ψ)) + … * (oR D * TT ψ)
  rw [← ENNReal.ofReal_toReal (TT_fin hψ)] at h
  --> h : GG ψ ≤ oR (u ^ 2 * C e) * (oR (2 * π)⁻¹ * oR (TT ψ).toReal + oR e * (oR D * oR (TT ψ).toReal)) + … * (oR D * oR (TT ψ).toReal)
  simp (disch := positivity) only [← ENNReal.ofReal_mul, ← ENNReal.ofReal_add] at h
  --> h : GG ψ ≤ oR (u ^ 2 * C e * ((2 * π)⁻¹ * (TT ψ).toReal + e * (D * (TT ψ).toReal)) + u ^ 2 * … * (D * (TT ψ).toReal))
  replace h := ENNReal.toReal_le_of_le_ofReal (by positivity) h
  --> h : (GG ψ).toReal ≤ … + …
  rw [kinetic_eq hψ, grav_int mψ, hu, ← rpow_natCast_mul u0.le]
  --> ⊢ 0 ≤ (TT ψ).toReal + b / u ^ (↑3 * (2 / 3)) * (-(1 / 2) * (GG ψ).toReal)
  have T0 := ENNReal.toReal_nonneg (a := TT ψ)
  --> T0 : 0 ≤ (TT ψ).toReal
  norm_num
  --> ⊢ b / u ^ 2 * (1 / 2 * (GG ψ).toReal) ≤ (TT ψ).toReal
  grw [h]
  --> ⊢ b / u ^ 2 * (1 / 2 * (u ^ 2 * C e * ((2 * π)⁻¹ * (TT ψ).toReal + e * (D * (TT ψ).toReal)) + u ^ 2 * (144 * e ^ 3 + 146 * e ^ 2 + C e * e) * (D * (TT ψ).toReal))) ≤ (TT ψ).toReal
  rw [div_mul_eq_mul_div, div_le_iff₀ (by positivity)]
  --> ⊢ b * … ≤ (TT ψ).toReal * u ^ 2
  linarith [mul_le_mul_of_nonneg_left he.le (mul_nonneg T0 (sq_nonneg u))]

end Star3
end

noncomputable section
open MeasureTheory Set Function Filter Metric Real
open scoped ENNReal Topology RealInnerProductSpace
namespace Star3

/-! ## Slater determinants and their orbitals -/

variable {N : ℕ}

lemma Test.l2 {u : Space → ℝ} (h : Test u) : MemLp u 2 := h.sm.continuous.memLp_of_hasCompactSupport h.cs
lemma Test.shift {u : Space → ℝ} (hu : Test u) (h : Space) : Test fun x => u (x + h) :=
  ⟨hu.sm.comp (by fun_prop), hu.cs.comp_homeomorph (Homeomorph.addRight h)⟩
lemma Test.diff {u : Space → ℝ} (hu : Test u) (h : Space) : Test fun x => u x - u (x + h) :=
  ⟨hu.sm.sub (hu.shift h).sm, hu.cs.sub (hu.shift h).cs⟩

lemma prod_test {F : Fin N → Space → ℝ} (h : ∀ j, Test (F j)) : Test fun X : Conf N => ∏ j, F j (X j) :=
  ⟨contDiff_prod fun j _ => (h j).sm.comp (by fun_prop), .intro (isCompact_univ_pi fun j => (h j).cs) fun X hX => by
    --> ⊢ ∏ j, F j (X j) = 0
    obtain ⟨j, hj⟩ := not_forall.1 (mt mem_univ_pi.2 hX)
    --> j : Fin N;  hj : X j ∉ tsupport (F j)
    exact Finset.prod_eq_zero (Finset.mem_univ j) (image_eq_zero_of_notMem_tsupport hj)⟩

lemma sum_prod_test {ι : Type*} (H : Finset ι) (c : ι → ℝ) {F : ι → Fin N → Space → ℝ} (h : ∀ σ j, Test (F σ j)) :
    Test fun X : Conf N => ∑ σ ∈ H, c σ * ∏ j, F σ j (X j) := by
  refine ⟨ContDiff.sum fun σ _ => contDiff_const.mul (prod_test (h σ)).sm, ?_⟩
  --> ⊢ HasCompactSupport fun X => ∑ σ ∈ H, c σ * ∏ j, F σ j (X j)
  rw [← Finset.sum_fn]
  --> ⊢ HasCompactSupport (∑ c_1 ∈ H, fun X => c c_1 * ∏ j, F c_1 j (X j))
  exact Finset.sum_induction _ HasCompactSupport (fun _ _ => .add) .zero fun σ _ => (prod_test (h σ)).cs.mul_left

lemma sum_prod_sq {ι : Type*} (H : Finset ι) (c : ι → ℝ) {F : ι → Fin N → Space → ℝ} (h : ∀ σ j, Test (F σ j))
    (ho : ∀ σ ∈ H, ∀ τ ∈ H, τ ≠ σ → ∃ j, ∫ x, F σ j x * F τ j x = 0) :
    ∫ X : Conf N, (∑ σ ∈ H, c σ * ∏ j, F σ j (X j)) ^ 2 = ∑ σ ∈ H, c σ * c σ * ∏ j, ∫ x, F σ j x * F σ j x := by
  have I : ∀ σ τ, Integrable fun X : Conf N => c σ * c τ * ∏ j, F σ j (X j) * F τ j (X j) := fun σ τ =>
    (Integrable.fintype_prod (f := fun j x => F σ j x * F τ j x) fun j => (h σ j).l2.integrable_mul (h τ j).l2).const_mul _
  simp only [sq, Finset.sum_mul_sum, mul_mul_mul_comm (c _) (Finset.prod _ _), ← Finset.prod_mul_distrib]
  --> ⊢ ∫ (X : Conf N), ∑ x ∈ H, ∑ x_1 ∈ H, c x * c x_1 * ∏ x_2, F x x_2 (X x_2) * F x_1 x_2 (X x_2) = …
  rw [integral_finsetSum _ fun σ _ => integrable_finsetSum _ fun τ _ => I σ τ]
  --> ⊢ ∑ i ∈ H, ∫ (a : Conf N), ∑ i_1 ∈ H, c i * c i_1 * ∏ j, F i j (a j) * F i_1 j (a j) ∂volume = …
  refine Finset.sum_congr rfl fun σ hσ => ?_
  --> σ : ι;  hσ : σ ∈ H  ⊢ ∫ (a : Conf N), ∑ i ∈ H, c σ * c i * ∏ j, F σ j (a j) * F i j (a j) ∂volume = …
  rw [integral_finsetSum _ fun τ _ => I σ τ]
  --> ⊢ ∑ i ∈ H, ∫ (a : Conf N), … ∂volume = …
  simp only [integral_const_mul, fun τ => integral_fintype_prod_volume_eq_prod fun j x => F σ j x * F τ j x]
  --> ⊢ ∑ x ∈ H, c σ * c x * ∏ i, ∫ (x_1 : Space), F σ i x_1 * F x i x_1 = …
  refine Finset.sum_eq_single_of_mem σ hσ fun τ hτ ne => ?_
  --> τ : ι;  hτ : τ ∈ H;  ne : τ ≠ σ  ⊢ c σ * c τ * ∏ i, ∫ (x : Space), F σ i x * F τ i x = 0
  obtain ⟨j, hj⟩ := ho σ hσ τ hτ ne
  --> j : Fin N;  hj : ∫ (x : Space), F σ j x * F τ j x = 0
  rw [Finset.prod_eq_zero (Finset.mem_univ j) hj, mul_zero]

lemma slater (φ : Fin N → Space → ℝ) (hφ : ∀ i, Test (φ i))
    (ho : ∀ i j : Fin N, i.val % spins = j.val % spins → ∫ x, φ i x * φ j x = if i = j then 1 else 0) :
    ∃ ψ, IsState N ψ ∧ TT ψ = ∑ i, T1 (φ i) ∧ ∀ X, ψ X ≠ 0 → ∃ σ : Equiv.Perm (Fin N), ∀ i, φ (σ i) (X i) ≠ 0 := by
  obtain ⟨H, hH⟩ : ∃ H : Finset (Equiv.Perm (Fin N)), ∀ σ, σ ∈ H ↔ ∀ i, (σ i).val % spins = i.val % spins :=
    ⟨Finset.univ.filter fun σ => ∀ i, (σ i).val % spins = i.val % spins, by simp⟩
  have H0 : (0 : ℝ) < H.card := Nat.cast_pos.2 (Finset.card_pos.2 ⟨1, (hH 1).2 fun _ => rfl⟩)
  let c : Equiv.Perm (Fin N) → ℝ := fun σ => (σ.sign : ℤ) / √H.card
  have cc : ∀ σ, c σ * c σ = (H.card : ℝ)⁻¹ := fun σ => by
    --> σ : Equiv.Perm (Fin N)  ⊢ c σ * c σ = (↑H.card)⁻¹
    simp only [c]; rw [div_mul_div_comm, mul_self_sqrt H0.le, ← Int.cast_mul, Int.units_coe_mul_self]; /-> ⊢ ↑1 / ↑H.card = (↑H.card)⁻¹ -/ simp
  have o1 : ∀ i, ∫ x, φ i x * φ i x = 1 := fun i => by simpa using ho i i rfl
  have o2 : ∀ σ ∈ H, ∀ τ ∈ H, ∀ j, τ j ≠ σ j → ∫ x, φ (σ j) x * φ (τ j) x = 0 := fun σ hσ τ hτ j hj => by
    --> σ : Equiv.Perm (Fin N);  hσ : σ ∈ H;  τ : Equiv.Perm (Fin N);  hτ : τ ∈ H;  j : Fin N;  hj : τ j ≠ σ j
    --> ⊢ ∫ (x : Space), φ (σ j) x * φ (τ j) x = 0
    rw [ho _ _ (((hH σ).1 hσ j).trans ((hH τ).1 hτ j).symm), if_neg hj.symm]
  have t := sum_prod_test H c fun σ j => hφ (σ j)
  --> t : Test fun X => ∑ σ ∈ H, c σ * ∏ j, φ (σ j) (X j)
  refine ⟨_, ⟨t.sm, t.cs, fun i j hij hs X => ?_, ?_⟩, ?_, fun X hX => ?_⟩
  --> i j : Fin N;  hij : i ≠ j;  hs : ↑i % spins = ↑j % spins;  X : Fin N → Space
  --> ⊢ ∑ σ ∈ H, c σ * ∏ j_1, φ (σ j_1) ((X ∘ ⇑(Equiv.swap i j)) j_1) = -∑ σ ∈ H, c σ * ∏ j, φ (σ j) (X j)
  · rw [← Finset.sum_neg_distrib]
    --> ⊢ ∑ σ ∈ H, c σ * ∏ j_1, φ (σ j_1) ((X ∘ ⇑(Equiv.swap i j)) j_1) = ∑ x ∈ H, -(c x * ∏ j, φ (x j) (X j))
    have sw : ∀ k, (Equiv.swap i j k).val % spins = k.val % spins := fun k => by
      --> k : Fin N  ⊢ ↑((Equiv.swap i j) k) % spins = ↑k % spins
      rw [Equiv.swap_apply_def]; split_ifs with a b; /-> a : k = i  ⊢ ↑j % spins = ↑k % spins -/ exacts [a ▸ hs.symm, b ▸ hs, rfl]
    refine Finset.sum_equiv (Equiv.mulRight (Equiv.swap i j)) (fun σ => ?_) fun σ _ => ?_
    --> σ : Equiv.Perm (Fin N)  ⊢ σ ∈ H ↔ (Equiv.mulRight (Equiv.swap i j)) σ ∈ H
    · rw [hH, hH, ← (Equiv.swap i j).forall_congr_right]; simp only [sw]; /-> ⊢ (∀ (a : Fin N), ↑(σ ((Equiv.swap i j) a)) % spins = ↑a % spins) ↔ ∀ (i_1 : Fin N), ↑(((Equiv.mulRight (Equiv.swap i j)) σ) i_1) % spins = ↑i_1 % spins -/ rfl
    --> σ : Equiv.Perm (Fin N);  x✝ : σ ∈ H
    --> ⊢ … = -(c ((Equiv.mulRight (Equiv.swap i j)) σ) * ∏ j_1, φ (((Equiv.mulRight (Equiv.swap i j)) σ) j_1) (X j_1))
    · rw [← Equiv.prod_comp (Equiv.swap i j)]; /-> ⊢ c σ * ∏ i_1, φ (σ ((Equiv.swap i j) i_1)) ((X ∘ ⇑(Equiv.swap i j)) ((Equiv.swap i j) i_1)) = … -/ simp [c, hij, neg_div]
  --> ⊢ ∫ (x : Fin N → Space), (∑ σ ∈ H, c σ * ∏ j, φ (σ j) (x j)) ^ 2 = 1
  · rw [sum_prod_sq H c (fun σ j => hφ (σ j)) fun σ hσ τ hτ ne => (DFunLike.ne_iff.1 ne).imp (o2 σ hσ τ hτ)]
    --> ⊢ ∑ σ ∈ H, c σ * c σ * ∏ j, ∫ (x : Space), φ (σ j) x * φ (σ j) x = 1
    simp [cc, o1, H0.ne']
  --> ⊢ (TT fun X => ∑ σ ∈ H, c σ * ∏ j, φ (σ j) (X j)) = ∑ i, T1 (φ i)
  · have ms := fun i => (hφ i).sm.continuous
    --> ms : ∀ (i : Fin N), Continuous (φ i)
    unfold TT Ti T1
    --> ⊢ ∑ i, ∫⁻ (h : Space), ker h * ∫⁻ (X : Conf N), oR (((fun X => ∑ σ ∈ H, c σ * ∏ j, φ (σ j) (X j)) X - (fun X => ∑ σ ∈ H, c σ * ∏ j, φ (σ j) (X j)) (update X i (X i + h))) ^ 2) = ∑ i, ∫⁻ (h : Space), ker h * ∫⁻ (x : Space), oR ((φ i x - φ i (x + h)) ^ 2)
    rw [← lintegral_finsetSum _ fun _ _ => by fun_prop, ← lintegral_finsetSum _ fun _ _ => by fun_prop]
    --> ⊢ ∫⁻ (a : Space), ∑ b, ker a * ∫⁻ (X : Conf N), oR ((… - … (update X b (X b + a))) ^ 2) = ∫⁻ (a : Space), ∑ b, ker a * ∫⁻ (x : Space), oR ((φ b x - φ b (x + a)) ^ 2)
    refine lintegral_congr fun h => ?_
    --> h : Space
    --> ⊢ ∑ b, ker h * ∫⁻ (X : Conf N), oR ((… - … (update X b (X b + h))) ^ 2) = ∑ b, ker h * ∫⁻ (x : Space), oR ((φ b x - φ b (x + h)) ^ 2)
    simp only [← Finset.mul_sum, fun i => oR_int_sq ((hφ i).diff h).l2]
    --> ⊢ ker h * ∑ i, ∫⁻ (X : Conf N), oR ((∑ σ ∈ H, c σ * ∏ j, φ (σ j) (X j) - ∑ σ ∈ H, c σ * ∏ j, φ (σ j) (update X i (X i + h) j)) ^ 2) = ker h * ∑ i, oR (∫ (x : Space), (φ i x - φ i (x + h)) ^ 2)
    congr 1
    --> ⊢ ∑ i, ∫⁻ (X : Conf N), oR ((∑ σ ∈ H, c σ * ∏ j, φ (σ j) (X j) - ∑ σ ∈ H, c σ * ∏ j, φ (σ j) (update X i (X i + h) j)) ^ 2) = ∑ i, oR (∫ (x : Space), (φ i x - φ i (x + h)) ^ 2)
    trans ∑ i, oR (∑ σ ∈ H, (H.card : ℝ)⁻¹ * ∫ x, (φ (σ i) x - φ (σ i) (x + h)) ^ 2)
    swap
    --> ⊢ ∑ i, oR (∑ σ ∈ H, (↑H.card)⁻¹ * ∫ (x : Space), (φ (σ i) x - φ (σ i) (x + h)) ^ 2) = …
    · rw [← ENNReal.ofReal_sum_of_nonneg fun _ _ => by positivity, ← ENNReal.ofReal_sum_of_nonneg fun _ _ => by positivity,
        Finset.sum_comm]
      --> ⊢ oR (∑ y ∈ H, ∑ x, (↑H.card)⁻¹ * ∫ (x_1 : Space), (φ (y x) x_1 - φ (y x) (x_1 + h)) ^ 2) = oR (∑ i, ∫ (x : Space), (φ i x - φ i (x + h)) ^ 2)
      simp [← Finset.mul_sum, fun σ : Equiv.Perm (Fin N) => Equiv.sum_comp σ fun i => ∫ x, (φ i x - φ i (x + h)) ^ 2, H0.ne']
    --> ⊢ … = ∑ i, oR (∑ σ ∈ H, (↑H.card)⁻¹ * ∫ (x : Space), (φ (σ i) x - φ (σ i) (x + h)) ^ 2)
    refine Finset.sum_congr rfl fun i _ => ?_
    --> i : Fin N;  x✝ : i ∈ Finset.univ
    --> ⊢ ∫⁻ (X : Conf N), oR ((∑ σ ∈ H, c σ * ∏ j, φ (σ j) (X j) - ∑ σ ∈ H, c σ * ∏ j, φ (σ j) (update X i (X i + h) j)) ^ 2) = oR (∑ σ ∈ H, (↑H.card)⁻¹ * ∫ (x : Space), (φ (σ i) x - φ (σ i) (x + h)) ^ 2)
    let F : Equiv.Perm (Fin N) → Fin N → Space → ℝ := fun σ j => if j = i then fun x => φ (σ i) x - φ (σ i) (x + h) else φ (σ j)
    have tF : ∀ σ j, Test (F σ j) := fun σ j => by simp only [F]; split_ifs; /-> σ : Equiv.Perm (Fin N);  j : Fin N;  h✝ : j = i  ⊢ Test fun x => φ (σ i) x - φ (σ i) (x + h) -/ exacts [(hφ _).diff h, hφ _]
    have F1 : ∀ σ, F σ i = fun x => φ (σ i) x - φ (σ i) (x + h) := fun σ => if_pos rfl
    have F2 : ∀ σ j, j ≠ i → F σ j = φ (σ j) := fun σ j h => if_neg h
    clear_value F
    have t := sum_prod_test H c tF
    --> t : Test fun X => ∑ σ ∈ H, c σ * ∏ j, F σ j (X j)
    refine Eq.trans (lintegral_congr fun X => ?_) ((oR_int_sq (t.sm.continuous.memLp_of_hasCompactSupport t.cs)).trans ?_)
    --> X : Conf N  ⊢ … = oR ((∑ σ ∈ H, c σ * ∏ j, F σ j (X j)) ^ 2)
    · rw [← Finset.sum_sub_distrib]; congr 2
      --> ⊢ ∑ x ∈ H, (c x * ∏ j, φ (x j) (X j) - c x * ∏ j, φ (x j) (update X i (X i + h) j)) = ∑ σ ∈ H, c σ * ∏ j, F σ j (X j)
      refine Finset.sum_congr rfl fun σ _ => ?_
      --> σ : Equiv.Perm (Fin N);  x✝ : σ ∈ H
      --> ⊢ c σ * ∏ j, φ (σ j) (X j) - c σ * ∏ j, φ (σ j) (update X i (X i + h) j) = c σ * ∏ j, F σ j (X j)
      simp only [← Finset.mul_prod_erase _ _ (Finset.mem_univ i)]
      --> ⊢ c σ * (φ (σ i) (X i) * ∏ j ∈ Finset.univ.erase i, φ (σ j) (X j)) - c σ * (φ (σ i) (update X i (X i + h) i) * ∏ j ∈ Finset.univ.erase i, φ (σ j) (update X i (X i + h) j)) = c σ * (F σ i (X i) * ∏ j ∈ Finset.univ.erase i, F σ j (X j))
      rw [Finset.prod_congr rfl (f := fun j => F σ j (X j)) (g := fun j => φ (σ j) (X j)) fun j hj => by rw [F2 σ j (Finset.ne_of_mem_erase hj)],
        Finset.prod_congr rfl (f := fun j => φ (σ j) (update X i (X i + h) j)) (g := fun j => φ (σ j) (X j))
        fun j hj => by rw [update_of_ne (Finset.ne_of_mem_erase hj)], F1, update_self]
      --> ⊢ … - c σ * (φ (σ i) (X i + h) * ∏ j ∈ Finset.univ.erase i, φ (σ j) (X j)) = c σ * ((fun x => φ (σ i) x - φ (σ i) (x + h)) (X i) * ∏ j ∈ Finset.univ.erase i, φ (σ j) (X j))
      ring
    --> ⊢ oR (∫ (x : Conf N), (∑ σ ∈ H, c σ * ∏ j, F σ j (x j)) ^ 2 ∂volume) = …
    rw [sum_prod_sq H c tF]
    --> ⊢ oR (∑ σ ∈ H, c σ * c σ * ∏ j, ∫ (x : Space), F σ j x * F σ j x) = …
    · congr 1; refine Finset.sum_congr rfl fun σ _ => ?_
      --> σ : Equiv.Perm (Fin N);  x✝ : σ ∈ H
      --> ⊢ c σ * c σ * ∏ j, ∫ (x : Space), F σ j x * F σ j x = (↑H.card)⁻¹ * ∫ (x : Space), (φ (σ i) x - φ (σ i) (x + h)) ^ 2
      rw [cc, Fintype.prod_eq_single i fun j hj => by rw [F2 σ j hj, o1]]; /-> ⊢ (↑H.card)⁻¹ * ∫ (x : Space), F σ i x * F σ i x = … -/ simp only [F1, sq]
    --> ⊢ ∀ σ ∈ H, ∀ τ ∈ H, τ ≠ σ → ∃ j, ∫ (x : Space), F σ j x * F τ j x = 0
    intro σ hσ τ hτ ne
    --> σ : Equiv.Perm (Fin N);  hσ : σ ∈ H;  τ : Equiv.Perm (Fin N);  hτ : τ ∈ H;  ne : τ ≠ σ
    obtain ⟨j, h1, h2⟩ : ∃ j, j ≠ i ∧ τ j ≠ σ j := by
      obtain ⟨j, hj⟩ := DFunLike.ne_iff.1 ne
      --> j : Fin N;  hj : τ j ≠ σ j
      obtain ⟨k, hk⟩ := τ.surjective (σ j)
      --> k : Fin N;  hk : τ k = σ j
      have kj : k ≠ j := by rintro rfl; /-> hj : τ k ≠ σ k;  hk : τ k = σ k  ⊢ False -/ exact hj hk
      by_cases e : j = i
      --> e : j = i
      · exact ⟨k, e ▸ kj, fun g => kj (σ.injective (g.symm.trans hk))⟩
      --> e : ¬j = i
      · exact ⟨j, e, hj⟩
    exact ⟨j, by rw [F2 σ j h1, F2 τ j h1, o2 σ hσ τ hτ j h2]⟩
  --> X : Fin N → Space;  hX : ∑ σ ∈ H, c σ * ∏ j, φ (σ j) (X j) ≠ 0
  · obtain ⟨σ, _, h⟩ := Finset.exists_ne_zero_of_sum_ne_zero hX
    --> σ : Equiv.Perm (Fin N);  left✝ : σ ∈ H;  h : c σ * ∏ j, φ (σ j) (X j) ≠ 0
    exact ⟨σ, fun i => Finset.prod_ne_zero_iff.1 (right_ne_zero_of_mul h) i (Finset.mem_univ i)⟩

lemma slater_fill {ι : Type*} [Fintype ι] [DecidableEq ι] (φ : ι → Space → ℝ) (hφ : ∀ i, Test (φ i))
    (ho : ∀ i j, ∫ x, φ i x * φ j x = if i = j then 1 else 0) (d : ι → ι → ℝ) (d1 : ∀ a b, 1 ≤ d a b)
    (hd : ∀ a b x y, φ a x ≠ 0 → φ b y ≠ 0 → dist x y ≤ d a b) :
    ∃ ψ, IsState (Fintype.card ι * spins) ψ ∧ TT ψ = spins * ∑ a, T1 (φ a) ∧
      oR (spins ^ 2 * ∑ a, ∑ b, (d a b)⁻¹ - (Fintype.card ι * spins : ℕ)) ≤ GG ψ := by
  let E : Fin (Fintype.card ι * spins) ≃ ι × Fin spins := finProdFinEquiv.symm.trans ((Fintype.equivFin ι).symm.prodCongr (.refl _))
  have sE : ∀ {M : Type} [AddCommMonoid M] (f : ι → M), ∑ i, f (E i).1 = spins • ∑ a, f a := fun f => by
    --> M✝ : Type;  f : ι → M✝  ⊢ ∑ i, f (E i).1 = spins • ∑ a, f a
    rw [E.sum_comp fun p => f p.1, Fintype.sum_prod_type_right]; dsimp only; /-> ⊢ ∑ y, ∑ x, f x = spins • ∑ a, f a -/ rw [Finset.sum_const, Finset.card_fin]
  obtain ⟨ψ, hψ, hT, hs⟩ := slater (fun i => φ (E i).1) (fun i => hφ _) fun i j h => by
    --> i j : Fin (Fintype.card ι * spins);  h : ↑i % spins = ↑j % spins
    --> ⊢ ∫ (x : Space), φ (E i).1 x * φ (E j).1 x = if i = j then 1 else 0
    rw [ho]; /-> ⊢ (if (E i).1 = (E j).1 then 1 else 0) = if i = j then 1 else 0 -/ exact if_congr ⟨fun g => E.injective (Prod.ext g (Fin.ext h)), fun g => g ▸ rfl⟩ rfl rfl
  --> ψ : (Fin (Fintype.card ι * spins) → Space) → ℝ;  hψ : IsState (Fintype.card ι * spins) ψ
  --> hT : TT ψ = ∑ i, T1 (φ (E i).1)
  --> hs : ∀ (X : Fin (Fintype.card ι * spins) → Space), ψ X ≠ 0 → ∃ σ, ∀ (i : Fin (Fintype.card ι * spins)), φ (E (σ i)).1 (X i) ≠ 0
  refine ⟨ψ, hψ, by rw [hT, sE fun a => T1 (φ a), nsmul_eq_mul], ?_⟩
  --> ⊢ oR (↑spins ^ 2 * ∑ a, ∑ b, (d a b)⁻¹ - ↑(Fintype.card ι * spins)) ≤ GG ψ
  have n1 : ∫⁻ X, oR (ψ X ^ 2) = 1 := by
    rw [oR_int_sq (hψ.1.continuous.memLp_of_hasCompactSupport hψ.2.1), hψ.2.2.2, ENNReal.ofReal_one]
  rw [← mul_one (oR _), ← n1, ← lintegral_const_mul' _ _ (by finiteness)]
  --> ⊢ ∫⁻ (a : Fin (Fintype.card ι * spins) → Space), … * oR (ψ a ^ 2) ≤ GG ψ
  refine lintegral_mono_ae (ae_inj.mono fun X hX => ?_)
  --> X : Conf (Fintype.card ι * spins);  hX : Injective X
  --> ⊢ oR (↑spins ^ 2 * ∑ a, ∑ b, (d a b)⁻¹ - ↑(Fintype.card ι * spins)) * oR (ψ X ^ 2) ≤ oR (WW X) * oR (ψ X ^ 2)
  by_cases h0 : ψ X = 0
  --> h0 : ψ X = 0
  · simp [h0]
  --> h0 : ¬ψ X = 0
  obtain ⟨σ, hσ⟩ := hs X h0
  --> σ : Equiv.Perm (Fin (Fintype.card ι * spins))
  --> hσ : ∀ (i : Fin (Fintype.card ι * spins)), φ (E (σ i)).1 (X i) ≠ 0
  gcongr
  --> ⊢ ↑spins ^ 2 * ∑ a, ∑ b, (d a b)⁻¹ - ↑(Fintype.card ι * spins) ≤ WW X
  have sE' : ∀ f : ι → ℝ, ∑ i, f (E (σ i)).1 = spins * ∑ a, f a := fun f => by
    --> f : ι → ℝ  ⊢ ∑ i, f (E (σ i)).1 = ↑spins * ∑ a, f a
    rw [Equiv.sum_comp σ fun i => f (E i).1, sE, nsmul_eq_mul]
  trans ∑ i, ∑ j, ((d (E (σ i)).1 (E (σ j)).1)⁻¹ - if i = j then 1 else 0)
  --> ⊢ … ≤ ∑ i, ∑ j, ((d (E (σ i)).1 (E (σ j)).1)⁻¹ - if i = j then 1 else 0)
  · simp only [Finset.sum_sub_distrib, fun a => sE' fun b => (d a b)⁻¹, ← Finset.mul_sum, sE' fun a => ∑ b, (d a b)⁻¹]
    --> ⊢ … ≤ ↑spins * (↑spins * ∑ a, ∑ b, (d a b)⁻¹) - ∑ x, ∑ x_1, if x = x_1 then 1 else 0
    simp [sq, mul_assoc]
  --> ⊢ ∑ i, ∑ j, ((d (E (σ i)).1 (E (σ j)).1)⁻¹ - if i = j then 1 else 0) ≤ WW X
  unfold WW; gcongr with i _ j _
  --> i : Fin (Fintype.card ι * spins);  a✝¹ : i ∈ Finset.univ;  j : Fin (Fintype.card ι * spins)
  --> a✝ : j ∈ Finset.univ
  --> ⊢ ((d (E (σ i)).1 (E (σ j)).1)⁻¹ - if i = j then 1 else 0) ≤ (dist (X i) (X j))⁻¹
  split_ifs with h
  --> h : i = j  ⊢ (d (E (σ i)).1 (E (σ j)).1)⁻¹ - 1 ≤ (dist (X i) (X j))⁻¹
  · exact (sub_nonpos.2 (inv_le_one_of_one_le₀ (d1 _ _))).trans (by positivity)
  --> h : ¬i = j  ⊢ (d (E (σ i)).1 (E (σ j)).1)⁻¹ - 0 ≤ (dist (X i) (X j))⁻¹
  · rw [sub_zero]; /-> ⊢ (d (E (σ i)).1 (E (σ j)).1)⁻¹ ≤ (dist (X i) (X j))⁻¹ -/ exact inv_anti₀ (dist_pos.2 (hX.ne h)) (hd _ _ _ _ (hσ i) (hσ j))

lemma window_1d {l : ℝ} (h1 : 1 < l) (h2 : l ≤ 2) : ∃ χ : ℝ → ℝ, ContDiff ℝ (⊤ : ℕ∞) χ ∧ (∀ t, χ t ≠ 0 → t ∈ Ioo 0 l) ∧
    ∀ n : ℤ, ∫ t : ℝ, (χ t ^ 2 : ℝ) * Complex.exp (n * (2 * π * Complex.I) * t) = if n = 0 then 1 else 0 := by
  have e0 : 0 < l - 1 := by linarith
  obtain ⟨s, ss, s0, s1⟩ : ∃ s : ℝ → ℝ, ContDiff ℝ (⊤ : ℕ∞) s ∧ (∀ t ≤ 0, s t = 0) ∧ ∀ t, l - 1 ≤ t → s t = π / 2 :=
    ⟨fun t => π / 2 * smoothTransition (t / (l - 1)), contDiff_const.mul (smoothTransition.contDiff.comp (by fun_prop)),
      fun t ht => by simp [smoothTransition.zero_of_nonpos (div_nonpos_of_nonpos_of_nonneg ht e0.le)],
      fun t ht => by simp [smoothTransition.one_of_one_le ((one_le_div e0).2 ht)]⟩
  have cs := ss.continuous
  --> cs : Continuous s
  have sp : ∀ t, sin (s t) * cos (s (t - 1)) ≠ 0 → t ∈ Ioo 0 l := fun t ht => by
    --> t : ℝ;  ht : sin (s t) * cos (s (t - 1)) ≠ 0  ⊢ t ∈ Ioo 0 l
    constructor <;> by_contra! h
    --> h : t ≤ 0  ⊢ False
    · simp [s0 t h] at ht
    --> h : l ≤ t  ⊢ False
    · simp [s1 (t - 1) (by linarith)] at ht
  refine ⟨fun t => sin (s t) * cos (s (t - 1)), by fun_prop, sp, fun n => ?_⟩
  --> n : ℤ  ⊢ ∫ (t : ℝ), ↑((fun t => sin (s t) * cos (s (t - 1))) t ^ 2) * … = if n = 0 then 1 else 0
  rw [← intervalIntegral.integral_eq_integral_of_support_subset (a := 0) (b := 1 + 1),
    ← intervalIntegral.integral_add_adjacent_intervals (b := 0 + 1), ← intervalIntegral.integral_comp_add_right (b := 1) _ 1,
    zero_add, ← intervalIntegral.integral_add, intervalIntegral.integral_congr (g := fun t : ℝ => Complex.exp (n * (2 * π * Complex.I) * t))]
  --> ⊢ ∫ (x : ℝ) in 0..1, Complex.exp (↑n * (2 * ↑π * Complex.I) * ↑x) = if n = 0 then 1 else 0
  · split_ifs with hn
    --> hn : n = 0  ⊢ ∫ (x : ℝ) in 0..1, Complex.exp (↑n * (2 * ↑π * Complex.I) * ↑x) = 1
    · simp [hn]
    --> hn : ¬n = 0  ⊢ ∫ (x : ℝ) in 0..1, Complex.exp (↑n * (2 * ↑π * Complex.I) * ↑x) = 0
    · rw [integral_exp_mul_complex (by simp [hn])]; /-> ⊢ (Complex.exp (↑n * (2 * ↑π * Complex.I) * ↑1) - Complex.exp (↑n * (2 * ↑π * Complex.I) * ↑0)) / (↑n * (2 * ↑π * Complex.I)) = 0 -/ simp
  --> ⊢ EqOn (fun x => ↑(… x ^ 2) * Complex.exp (↑n * (2 * ↑π * Complex.I) * ↑x) + ↑((fun t => sin (s t) * cos (s (t - 1))) (x + 1) ^ 2) * Complex.exp (↑n * (2 * ↑π * Complex.I) * ↑(x + 1))) (fun t => …) (uIcc 0 1)
  · intro t ht
    --> t : ℝ;  ht : t ∈ uIcc 0 1
    --> ⊢ (fun x => ↑((fun t => sin (s t) * cos (s (t - 1))) x ^ 2) * Complex.exp (↑n * (2 * ↑π * Complex.I) * ↑x) + ↑((fun t => sin (s t) * cos (s (t - 1))) (x + 1) ^ 2) * Complex.exp (↑n * (2 * ↑π * Complex.I) * ↑(x + 1))) t = (fun t => Complex.exp (↑n * (2 * ↑π * Complex.I) * ↑t)) t
    rw [uIcc_of_le zero_le_one] at ht
    --> ht : t ∈ Icc 0 1
    simp only [s0 (t - 1) (by linarith [ht.2]), s1 (t + 1) (by linarith [ht.1])]
    --> ⊢ ↑((sin (s t) * cos 0) ^ 2) * … + ↑((sin (π / 2) * cos (s (t + 1 - 1))) ^ 2) * Complex.exp (↑n * (2 * ↑π * Complex.I) * ↑(t + 1)) = Complex.exp (↑n * (2 * ↑π * Complex.I) * ↑t)
    simp [mul_add, Complex.exp_add, ← add_mul]
  --> ⊢ IntervalIntegrable (fun x => ↑(… x ^ 2) * Complex.exp (↑n * (2 * ↑π * Complex.I) * ↑x)) volume 0 1
  any_goals exact Continuous.intervalIntegrable (by fun_prop) _ _
  --> ⊢ (support fun t => …) ⊆ Ioc 0 (1 + 1)
  intro t ht
  --> t : ℝ
  --> ht : t ∈ support fun t => ↑((fun t => sin (s t) * cos (s (t - 1))) t ^ 2) * Complex.exp (↑n * (2 * ↑π * Complex.I) * ↑t)
  --> ⊢ t ∈ Ioc 0 (1 + 1)
  have := sp t fun h => ht (by simp only [h]; /-> h : sin (s t) * cos (s (t - 1)) = 0  ⊢ ↑(0 ^ 2) * Complex.exp (↑n * (2 * ↑π * Complex.I) * ↑t) = 0 -/ simp)
  --> this : t ∈ Ioo 0 l
  exact ⟨this.1, by linarith [this.2]⟩

abbrev Z3 := Fin 3 → ℤ
def vec (n : Z3) : Space := WithLp.toLp 2 fun i => n i

lemma norm_le_two {x : Space} {l : ℝ} (h : ∀ i, |x i| ≤ l) : ‖x‖ ≤ 2 * l := by
  have l0 := (abs_nonneg _).trans (h 0)
  rw [EuclideanSpace.norm_eq, sqrt_le_left (by positivity), Fin.sum_univ_three]
  simp only [norm_eq_abs]
  grw [h 0, h 1, h 2]; nlinarith

lemma window_3d {l : ℝ} (h1 : 1 < l) (h2 : l ≤ 2) : ∃ χ : Space → ℝ, Test χ ∧ (∀ x, χ x ≠ 0 → ∀ i, x i ∈ Ioo 0 l) ∧
    ∀ (n : Z3) (a : ℝ), ∫ x, χ x ^ 2 * cos (2 * π * ⟪vec n, x⟫ + a) = if n = 0 then cos a else 0 := by
  obtain ⟨χ, sm, sp, ho⟩ := window_1d h1 h2
  --> χ : ℝ → ℝ;  sm : ContDiff ℝ (↑⊤) χ;  sp : ∀ (t : ℝ), χ t ≠ 0 → t ∈ Ioo 0 l
  --> ho : ∀ (n : ℤ), ∫ (t : ℝ), ↑(χ t ^ 2) * Complex.exp (↑n * (2 * ↑π * Complex.I) * ↑t) = if n = 0 then 1 else 0
  have sp' : ∀ x : Space, ∏ i, χ (x i) ≠ 0 → ∀ i, x i ∈ Ioo 0 l := fun x hx i =>
    sp _ (Finset.prod_ne_zero_iff.1 hx i (Finset.mem_univ i))
  have t : Test fun x : Space => ∏ i, χ (x i) := ⟨contDiff_prod fun i _ => by fun_prop,
    .of_support_subset_isCompact (isCompact_closedBall 0 (2 * l)) fun x hx => mem_closedBall_zero_iff.2
      (norm_le_two fun i => by rw [abs_of_pos (sp' x hx i).1]; /-> x : Space;  hx : x ∈ support fun x => ∏ i, χ (x.ofLp i);  i : Fin 3  ⊢ x.ofLp i ≤ l -/ exact (sp' x hx i).2.le)⟩
  refine ⟨_, t, sp', fun n a => ?_⟩
  --> n : Z3;  a : ℝ
  --> ⊢ ∫ (x : Space), (∏ i, χ (x.ofLp i)) ^ 2 * cos (2 * π * ⟪vec n, x⟫ + a) = if n = 0 then cos a else 0
  have e : ∫ x : Space, ((∏ i, χ (x i)) ^ 2 : ℝ) * Complex.exp ((2 * π * ⟪vec n, x⟫ + a : ℝ) * Complex.I) =
      (∏ i, if n i = 0 then 1 else 0) * Complex.exp (a * Complex.I) := by
    simp only [← ho]
    --> ⊢ ∫ (x : Space), ↑((∏ x_1, χ (x.ofLp x_1)) ^ 2) * … = (∏ x, ∫ (t : ℝ), ↑(χ t ^ 2) * Complex.exp (↑(n x) * (2 * ↑π * Complex.I) * ↑t)) * Complex.exp (↑a * Complex.I)
    rw [← integral_fintype_prod_volume_eq_prod, ← integral_mul_const,
      ← (PiLp.volume_preserving_toLp (Fin 3)).integral_comp (MeasurableEquiv.toLp 2 _).measurableEmbedding]
    --> ⊢ ∫ (x : Fin 3 → ℝ), ↑((∏ x_1, χ ((WithLp.toLp 2 x).ofLp x_1)) ^ 2) * Complex.exp (↑(2 * π * ⟪vec n, WithLp.toLp 2 x⟫ + a) * Complex.I) ∂volume = ∫ (a_1 : Fin 3 → ℝ), (∏ i, ↑(χ (a_1 i) ^ 2) * Complex.exp (↑(n i) * (2 * ↑π * Complex.I) * ↑(a_1 i))) * Complex.exp (↑a * Complex.I)
    congr 1; ext x
    --> x : Fin 3 → ℝ
    --> ⊢ … = (∏ i, ↑(χ (x i) ^ 2) * Complex.exp (↑(n i) * (2 * ↑π * Complex.I) * ↑(x i))) * Complex.exp (↑a * Complex.I)
    rw [Finset.prod_mul_distrib, ← Complex.exp_sum, mul_assoc (Finset.prod _ _), ← Complex.exp_add, ← Finset.prod_pow, Complex.ofReal_prod]
    --> ⊢ (∏ i, ↑(χ ((WithLp.toLp 2 x).ofLp i) ^ 2)) * … = (∏ x_1, ↑(χ (x x_1) ^ 2)) * Complex.exp (∑ x_1, ↑(n x_1) * (2 * ↑π * Complex.I) * ↑(x x_1) + ↑a * Complex.I)
    congr 2
    --> ⊢ … * Complex.I = … + ↑a * Complex.I
    simp [vec, PiLp.inner_apply, Fin.sum_univ_three]; /-> ⊢ (2 * ↑π * (↑(x 0) * ↑(n 0) + ↑(x 1) * ↑(n 1) + ↑(x 2) * ↑(n 2)) + ↑a) * Complex.I = ↑(n 0) * (2 * ↑π * Complex.I) * ↑(x 0) + ↑(n 1) * (2 * ↑π * Complex.I) * ↑(x 1) + ↑(n 2) * (2 * ↑π * Complex.I) * ↑(x 2) + ↑a * Complex.I -/ ring
  replace e := congrArg RCLike.re e
  --> e : RCLike.re (∫ (x : Space), …) = RCLike.re ((∏ i, if n i = 0 then 1 else 0) * Complex.exp (↑a * Complex.I))
  rw [← integral_re] at e
  swap
  --> ⊢ Integrable (fun x => ↑((∏ i, χ (x.ofLp i)) ^ 2) * Complex.exp (↑(2 * π * ⟪vec n, x⟫ + a) * Complex.I)) volume
  · exact t.l2.integrable_sq.ofReal.mul_bdd (c := 1) (by fun_prop) (.of_forall fun x => (Complex.norm_exp_ofReal_mul_I _).le)
  --> e : ∫ (x : Space), RCLike.re (↑((∏ i, χ (x.ofLp i)) ^ 2) * …) = …
  simp only [RCLike.re_to_complex, Complex.re_ofReal_mul, Complex.exp_ofReal_mul_I_re] at e
  --> e : ∫ (x : Space), (∏ x_1, χ (x.ofLp x_1)) ^ 2 * cos (2 * π * ⟪vec n, x⟫ + a) = ….re
  rw [e, Finset.prod_boole]; simp only [funext_iff, Finset.mem_univ, true_imp_iff, Pi.zero_apply]
  --> ⊢ ((if ∀ (i : Fin 3), n i = 0 then 1 else 0) * Complex.exp (↑a * Complex.I)).re = if ∀ (x : Fin 3), n x = 0 then cos a else 0
  split_ifs <;> simp

lemma orbitals {l : ℝ} (h1 : 1 < l) (h2 : l ≤ 2) : ∃ (φ : Z3 → Space → ℝ) (C : ℝ), 0 ≤ C ∧ (∀ n, Test (φ n)) ∧
    (∀ n x, φ n x ≠ 0 → ∀ i, x i ∈ Ioo 0 l) ∧ (∀ n m, ∫ x, φ n x * φ m x = if n = m then 1 else 0) ∧
    ∀ n, T1 (φ n) ≤ oR (l * (2 * π * ‖vec n‖) + C) := by
  obtain ⟨χ, t, sp, ho⟩ := window_3d h1 h2
  --> χ : Space → ℝ;  t : Test χ;  sp : ∀ (x : Space), χ x ≠ 0 → ∀ (i : Fin 3), x.ofLp i ∈ Ioo 0 l
  --> ho : ∀ (n : Z3) (a : ℝ), ∫ (x : Space), χ x ^ 2 * cos (2 * π * ⟪vec n, x⟫ + a) = if n = 0 then cos a else 0
  have cχ := t.sm.continuous
  --> cχ : Continuous χ
  have e0 : 0 < l - 1 := by linarith
  have I : ∀ n a, Integrable fun x => χ x ^ 2 * cos (2 * π * ⟪vec n, x⟫ + a) := fun n a =>
    t.l2.integrable_sq.mul_bdd (c := 1) (by fun_prop) (.of_forall fun x => abs_cos_le_one _)
  let w : Z3 → ℝ → Space → ℝ := fun n a x => χ x * (√2 * cos (2 * π * ⟪vec n, x⟫ + a + π / 4))
  have tw : ∀ n a, Test (w n a) := fun n a => by
    --> n : Z3;  a : ℝ  ⊢ Test (w n a)
    have : ContDiff ℝ (⊤ : ℕ∞) fun x => ⟪vec n, x⟫ := contDiff_const.inner ℝ contDiff_id
    exact ⟨t.sm.mul (by fun_prop), t.cs.mul_right⟩
  have ow : ∀ n m a b, ∫ x, w n a x * w m b x =
      (if n - m = 0 then cos (a - b) else 0) + if n + m = 0 then cos (a + b + π / 2) else 0 := fun n m a b => by
    --> n m : Z3;  a b : ℝ
    --> ⊢ ∫ (x : Space), w n a x * w m b x = (if n - m = 0 then cos (a - b) else 0) + if n + m = 0 then cos (a + b + π / 2) else 0
    rw [← ho, ← ho, ← integral_add (I _ _) (I _ _)]
    --> ⊢ ∫ (x : Space), w n a x * w m b x = ∫ (a_1 : Space), χ a_1 ^ 2 * cos (2 * π * ⟪vec (n - m), a_1⟫ + (a - b)) + χ a_1 ^ 2 * cos (2 * π * ⟪vec (n + m), a_1⟫ + (a + b + π / 2)) ∂volume
    congr 1; ext x
    --> x : Space
    --> ⊢ w n a x * w m b x = χ x ^ 2 * cos (2 * π * ⟪vec (n - m), x⟫ + (a - b)) + χ x ^ 2 * cos (2 * π * ⟪vec (n + m), x⟫ + (a + b + π / 2))
    have e1 : vec (n - m) = vec n - vec m := by ext i; /-> i : Fin 3  ⊢ (vec (n - m)).ofLp i = (vec n - vec m).ofLp i -/ simp [vec]
    have e2 : vec (n + m) = vec n + vec m := by ext i; /-> i : Fin 3  ⊢ (vec (n + m)).ofLp i = (vec n + vec m).ofLp i -/ simp [vec]
    simp only [w]
    --> ⊢ χ x * (√2 * cos (2 * π * ⟪vec n, x⟫ + a + π / 4)) * (χ x * (√2 * cos (2 * π * ⟪vec m, x⟫ + b + π / 4))) = …
    rw [mul_mul_mul_comm, mul_mul_mul_comm √2, mul_self_sqrt two_pos.le, ← mul_assoc 2, two_mul_cos_mul_cos, ← mul_add, sq,
      e1, e2, inner_sub_left, inner_add_left]
    --> ⊢ χ x * χ x * (cos (2 * π * ⟪vec n, x⟫ + a + π / 4 - (2 * π * ⟪vec m, x⟫ + b + π / 4)) + cos (2 * π * ⟪vec n, x⟫ + a + π / 4 + (2 * π * ⟪vec m, x⟫ + b + π / 4))) = χ x * χ x * (cos (2 * π * (⟪vec n, x⟫ - ⟪vec m, x⟫) + (a - b)) + cos (2 * π * (⟪vec n, x⟫ + ⟪vec m, x⟫) + (a + b + π / 2)))
    congr 3 <;> ring
  have fin : T1 χ < ⊤ := shift_fin volume t.sm t.cs id fun _ => rfl
  refine ⟨fun n => w n 0, 2 * l / (l - 1) * (T1 χ).toReal, by positivity, fun n => tw n 0,
    fun n x hx => sp x (left_ne_zero_of_mul hx), fun n m => by simp [ow, sub_eq_zero], fun n => ?_⟩
  --> n : Z3  ⊢ T1 ((fun n => w n 0) n) ≤ oR (l * (2 * π * ‖vec n‖) + 2 * l / (l - 1) * (T1 χ).toReal)
  have k := ker_cos ((2 * π) • vec n)
  --> k : ∫⁻ (h : Space), ker h * oR (2 - 2 * cos ⟪(2 * π) • vec n, h⟫) = oR ‖(2 * π) • vec n‖
  rw [norm_smul, norm_of_nonneg (by positivity)] at k
  --> k : ∫⁻ (h : Space), ker h * oR (2 - 2 * cos ⟪(2 * π) • vec n, h⟫) = oR (2 * π * ‖vec n‖)
  rw [ENNReal.ofReal_add (by positivity) (by positivity), ENNReal.ofReal_mul (by positivity), ← k,
    ENNReal.ofReal_mul (by positivity), ENNReal.ofReal_toReal fin.ne, T1, T1, ← lintegral_const_mul' _ _ (by finiteness),
    ← lintegral_const_mul' _ _ (by finiteness), ← lintegral_add_left (by fun_prop)]
  --> ⊢ ∫⁻ (h : Space), ker h * ∫⁻ (x : Space), oR (((fun n => w n 0) n x - (fun n => w n 0) n (x + h)) ^ 2) ≤ ∫⁻ (a : Space), oR l * (ker a * oR (2 - 2 * cos ⟪(2 * π) • vec n, a⟫)) + oR (2 * l / (l - 1)) * (ker a * ∫⁻ (x : Space), oR ((χ x - χ (x + a)) ^ 2))
  refine lintegral_mono fun h => ?_
  --> h : Space
  --> ⊢ … ≤ oR l * (ker h * oR (2 - 2 * cos ⟪(2 * π) • vec n, h⟫)) + oR (2 * l / (l - 1)) * (ker h * ∫⁻ (x : Space), oR ((χ x - χ (x + h)) ^ 2))
  rw [mul_left_comm (oR l), mul_left_comm (oR (2 * l / (l - 1))), ← mul_add, real_inner_smul_left]
  --> ⊢ … ≤ ker h * (oR l * oR (2 - 2 * cos (2 * π * ⟪vec n, h⟫)) + oR (2 * l / (l - 1)) * …)
  refine mul_le_mul_right ?_ _
  --> ⊢ ∫⁻ (x : Space), oR (((fun n => w n 0) n x - (fun n => w n 0) n (x + h)) ^ 2) ≤ oR l * oR (2 - 2 * cos (2 * π * ⟪vec n, h⟫)) + oR (2 * l / (l - 1)) * ∫⁻ (x : Space), oR ((χ x - χ (x + h)) ^ 2)
  have e : ∫⁻ x, oR ((w n 0 x - w n (2 * π * ⟪vec n, h⟫) x) ^ 2) = oR (2 - 2 * cos (2 * π * ⟪vec n, h⟫)) := by
    have J : ∀ a b, Integrable fun x => w n a x * w n b x := fun a b => (tw n a).l2.integrable_mul (tw n b).l2
    refine (oR_int_sq ((tw n _).l2.sub (tw n _).l2)).trans ?_
    --> ⊢ oR (∫ (x : Space), (w n 0 - w n (2 * π * ⟪vec n, h⟫)) x ^ 2) = oR (2 - 2 * cos (2 * π * ⟪vec n, h⟫))
    simp only [Pi.sub_apply, sq, mul_sub, sub_mul]
    --> ⊢ oR (∫ (x : Space), w n 0 x * w n 0 x - w n (2 * π * ⟪vec n, h⟫) x * w n 0 x - (w n 0 x * w n (2 * π * ⟪vec n, h⟫) x - w n (2 * π * ⟪vec n, h⟫) x * w n (2 * π * ⟪vec n, h⟫) x)) = …
    rw [integral_sub, integral_sub (J _ _) (J _ _), integral_sub (J _ _) (J _ _)]
    --> ⊢ oR (∫ (a : Space), w n 0 a * w n 0 a ∂volume - ∫ (a : Space), w n (2 * π * ⟪vec n, h⟫) a * w n 0 a ∂volume - (∫ (a : Space), w n 0 a * w n (2 * π * ⟪vec n, h⟫) a ∂volume - ∫ (a : Space), w n (2 * π * ⟪vec n, h⟫) a * w n (2 * π * ⟪vec n, h⟫) a ∂volume)) = …
    · congr 1; simp only [ow]
      by_cases hn : n + n = 0
      --> hn : n + n = 0  ⊢ (long)
      · have : vec n = 0 := by ext i; have := congrFun hn i; simp at this; /-> i : Fin 3;  this : n i = 0  ⊢ (vec n).ofLp i = WithLp.ofLp 0 i -/ simp [vec, this]
        simp [this]
      --> hn : ¬n + n = 0  ⊢ (long)
      · simp only [if_neg hn]; simp; /-> ⊢ 1 - cos (2 * π * ⟪vec n, h⟫) - (cos (2 * π * ⟪vec n, h⟫) - 1) = 2 - 2 * cos (2 * π * ⟪vec n, h⟫) -/ ring
    --> ⊢ Integrable (fun x => w n 0 x * w n 0 x - w n (2 * π * ⟪vec n, h⟫) x * w n 0 x) volume
    all_goals exact (J _ _).sub (J _ _)
  rw [← e, ← lintegral_const_mul' _ _ (by finiteness), ← lintegral_const_mul' _ _ (by finiteness), ← lintegral_add_right _ (by fun_prop)]
  --> ⊢ … ≤ ∫⁻ (a : Space), oR l * oR ((w n 0 a - w n (2 * π * ⟪vec n, h⟫) a) ^ 2) + oR (2 * l / (l - 1)) * oR ((χ a - χ (a + h)) ^ 2)
  refine lintegral_mono fun x => ?_
  --> x : Space
  --> ⊢ … ≤ oR l * oR ((w n 0 x - w n (2 * π * ⟪vec n, h⟫) x) ^ 2) + oR (2 * l / (l - 1)) * oR ((χ x - χ (x + h)) ^ 2)
  simp (disch := positivity) only [← ENNReal.ofReal_mul, ← ENNReal.ofReal_add]
  --> ⊢ oR ((w n 0 x - w n 0 (x + h)) ^ 2) ≤ oR (l * … ^ 2 + 2 * l / (l - 1) * (χ x - χ (x + h)) ^ 2)
  apply ENNReal.ofReal_le_ofReal
  --> ⊢ (w n 0 x - w n 0 (x + h)) ^ 2 ≤ … + …
  simp only [w, inner_add_right, mul_add, add_zero]
  --> ⊢ (χ x * (√2 * cos (2 * π * ⟪vec n, x⟫ + π / 4)) - χ (x + h) * (√2 * cos (2 * π * ⟪vec n, x⟫ + 2 * π * ⟪vec n, h⟫ + π / 4))) ^ 2 ≤ l * (χ x * (√2 * cos (2 * π * ⟪vec n, x⟫ + π / 4)) - χ x * (√2 * cos (2 * π * ⟪vec n, x⟫ + 2 * π * ⟪vec n, h⟫ + π / 4))) ^ 2 + …
  have b : (√2 * cos (2 * π * ⟪vec n, x⟫ + 2 * π * ⟪vec n, h⟫ + π / 4)) ^ 2 ≤ 2 := by
    grw [mul_pow, cos_sq_le_one]; /-> ⊢ √2 ^ 2 * 1 ≤ 2 -/ simp
  generalize √2 * cos (2 * π * ⟪vec n, x⟫ + 2 * π * ⟪vec n, h⟫ + π / 4) = B at b ⊢
  --> B : ℝ;  b : B ^ 2 ≤ 2  ⊢ (… - χ (x + h) * B) ^ 2 ≤ l * (… - χ x * B) ^ 2 + …
  generalize √2 * cos (2 * π * ⟪vec n, x⟫ + π / 4) = A
  --> A : ℝ
  --> ⊢ (χ x * A - χ (x + h) * B) ^ 2 ≤ l * (χ x * A - χ x * B) ^ 2 + 2 * l / (l - 1) * (χ x - χ (x + h)) ^ 2
  rw [← sub_le_iff_le_add', div_mul_eq_mul_div, le_div_iff₀ e0]
  --> ⊢ ((χ x * A - χ (x + h) * B) ^ 2 - l * (χ x * A - χ x * B) ^ 2) * (l - 1) ≤ 2 * l * (χ x - χ (x + h)) ^ 2
  nlinarith [sq_nonneg ((l - 1) * (χ x * A - χ x * B) - (χ x - χ (x + h)) * B),
    mul_le_mul_of_nonneg_left b (show 0 ≤ l * (χ x - χ (x + h)) ^ 2 by positivity)]

end Star3
end

noncomputable section
open MeasureTheory Set Function Filter Metric Real
open scoped ENNReal Topology RealInnerProductSpace
namespace Star3

/-! ## The upper bound: fill a region of phase space -/

def fl (M : ℝ) (x : Space) : Z3 := fun i => ⌊M * x i⌋

@[fun_prop] lemma fl_meas (M : ℝ) : Measurable (fl M) := measurable_pi_lambda _ fun i => Measurable.floor (by fun_prop)
@[fun_prop] lemma vec_meas : Measurable vec := measurable_of_countable _

lemma fl_near (M : ℝ) (x : Space) : dist (M • x) (vec (fl M x)) ≤ 2 := by
  rw [dist_eq_norm]
  --> ⊢ ‖M • x - vec (fl M x)‖ ≤ 2
  refine (norm_le_two (l := 1) fun i => ?_).trans (by simp)
  --> i : Fin 3  ⊢ |(M • x - vec (fl M x)).ofLp i| ≤ 1
  simp [vec, fl, Int.abs_fract, (Int.fract_lt_one _).le]

lemma fl_vol {M : ℝ} (hM : 0 < M) (n : Z3) : volume (fl M ⁻¹' {n}) = oR (M⁻¹ ^ 3) := by
  rw [← (PiLp.volume_preserving_toLp (Fin 3)).measure_preimage (fl_meas M (measurableSet_singleton n)).nullMeasurableSet]
  --> ⊢ volume (WithLp.toLp 2 ⁻¹' fl M ⁻¹' {n}) = oR (M⁻¹ ^ 3)
  have : WithLp.toLp 2 ⁻¹' (fl M ⁻¹' {n}) = univ.pi fun i => Ico (n i / M) ((n i + 1) / M) := by
    ext x; /-> x : (i : Fin 3) → (fun x => ℝ) i  ⊢ x ∈ WithLp.toLp 2 ⁻¹' fl M ⁻¹' {n} ↔ x ∈ univ.pi fun i => Ico (↑(n i) / M) ((↑(n i) + 1) / M) -/ simp [fl, funext_iff, Int.floor_eq_iff, div_le_iff₀' hM, lt_div_iff₀' hM]
  rw [this, volume_pi_Ico, ENNReal.ofReal_pow (by positivity)]
  --> ⊢ ∏ i, oR ((↑(n i) + 1) / M - ↑(n i) / M) = oR M⁻¹ ^ 3
  simp [← sub_div]

lemma cells {Ω : Set (Space × Space)} {R M : ℝ} (hR : ∀ w ∈ Ω, ‖w.1‖ ≤ R ∧ ‖w.2‖ ≤ R) (hM : 0 < M) :
    ∃ S : Finset (Z3 × Z3), (∀ w : Space × Space, (fl M w.1, fl M w.2) ∈ S → w ∈ Ω) ∧
      ∀ w, closedBall w (4 / M) ⊆ Ω → (fl M w.1, fl M w.2) ∈ S := by
  have b : ∀ x, ‖x‖ ≤ R → fl M x ∈ Icc (fun _ => ⌊M * -R⌋) fun _ => ⌊M * R⌋ := fun x hx => by
    --> x : Space;  hx : ‖x‖ ≤ R  ⊢ fl M x ∈ Icc (fun x => ⌊M * -R⌋) fun x => ⌊M * R⌋
    have := fun i => abs_le.1 ((PiLp.norm_apply_le x i).trans hx)
    --> this : ∀ (i : Fin 3), -R ≤ x.ofLp i ∧ x.ofLp i ≤ R
    constructor <;> intro i <;> simp only [fl] <;> gcongr
    --> i : Fin 3  ⊢ -R ≤ x.ofLp i
    exacts [(this i).1, (this i).2]
  --> b : ∀ (x : Space), ‖x‖ ≤ R → fl M x ∈ Icc (fun x => ⌊M * -R⌋) fun x => ⌊M * R⌋
  have fin : ((fun w : Space × Space => (fl M w.1, fl M w.2)) '' {w | closedBall w (4 / M) ⊆ Ω}).Finite :=
    ((finite_Icc _ _).prod (finite_Icc _ _)).subset (image_subset_iff.2 fun w hw =>
      (hR w (hw (mem_closedBall_self (by positivity)))).imp (b _) (b _))
  have c : ∀ x y, fl M y = fl M x → dist x y ≤ 4 / M := fun x y h => by
    --> x y : Space;  h : fl M y = fl M x  ⊢ dist x y ≤ 4 / M
    have := (dist_triangle_right _ _ _).trans (add_le_add (fl_near M x) (h ▸ fl_near M y))
    --> this : dist (M • x) (M • y) ≤ 2 + 2
    rw [dist_smul₀, norm_of_nonneg hM.le] at this
    --> this : M * dist x y ≤ 2 + 2
    rw [le_div_iff₀ hM]; /-> ⊢ dist x y * M ≤ 4 -/ linarith
  refine ⟨fin.toFinset, fun w hw => ?_, fun w hw => fin.mem_toFinset.2 ⟨w, hw, rfl⟩⟩
  --> w : Space × Space;  hw : (fl M w.1, fl M w.2) ∈ fin.toFinset  ⊢ w ∈ Ω
  obtain ⟨v, hv, e⟩ := fin.mem_toFinset.1 hw
  --> v : Space × Space;  hv : v ∈ {w | closedBall w (4 / M) ⊆ Ω}
  --> e : (fun w => (fl M w.1, fl M w.2)) v = (fl M w.1, fl M w.2)
  exact hv (max_le (c _ _ (congrArg Prod.fst e)) (c _ _ (congrArg Prod.snd e)))

lemma cell_sum {M : ℝ} (hM : 0 < M) (S : Finset (Z3 × Z3)) (F : Z3 × Z3 → ℝ≥0∞) :
    ∑ a : S, F a = ∫⁻ w : Space × Space, if (fl M w.1, fl M w.2) ∈ S then oR (M ^ 6) * F (fl M w.1, fl M w.2) else 0 := by
  have m : Measurable fun w : Space × Space => (fl M w.1, fl M w.2) := by fun_prop
  rw [← lintegral_map (f := fun a => if a ∈ S then oR (M ^ 6) * F a else 0) (measurable_of_countable _) m, lintegral_countable',
    tsum_eq_sum (s := S) fun a ha => by simp [ha], Finset.sum_coe_sort]
  --> ⊢ ∑ i ∈ S, F i = ∑ b ∈ S, (if b ∈ S then oR (M ^ 6) * F b else 0) * (Measure.map (fun w => (fl M w.1, fl M w.2)) volume) {b}
  refine Finset.sum_congr rfl fun a ha => ?_
  --> a : Z3 × Z3;  ha : a ∈ S
  --> ⊢ F a = (if a ∈ S then oR (M ^ 6) * F a else 0) * (Measure.map (fun w => (fl M w.1, fl M w.2)) volume) {a}
  have : (fun w : Space × Space => (fl M w.1, fl M w.2)) ⁻¹' {a} = (fl M ⁻¹' {a.1}) ×ˢ (fl M ⁻¹' {a.2}) := by
    ext w; /-> w : Space × Space  ⊢ w ∈ (fun w => (fl M w.1, fl M w.2)) ⁻¹' {a} ↔ w ∈ (fl M ⁻¹' {a.1}) ×ˢ (fl M ⁻¹' {a.2}) -/ simp [Prod.ext_iff]
  rw [if_pos ha, Measure.map_apply m (measurableSet_singleton a), this, Measure.volume_eq_prod, Measure.prod_prod, fl_vol hM, fl_vol hM,
    mul_right_comm, ← ENNReal.ofReal_mul (by positivity), ← ENNReal.ofReal_mul (by positivity),
    show M ^ 6 * (M⁻¹ ^ 3 * M⁻¹ ^ 3) = 1 by field_simp]
  --> ⊢ F a = oR 1 * F a
  simp

lemma lattice_state {l : ℝ} (h1 : 1 < l) (h2 : l ≤ 2) : ∃ C ≥ 0, ∀ S : Finset (Z3 × Z3), ∃ ψ,
    IsState (Fintype.card S * spins) ψ ∧ TT ψ ≤ spins * ∑ a : S, oR (l * (2 * π * ‖vec a.1.2‖) + C) ∧
    oR (spins ^ 2 * (l⁻¹ * ∑ a : S, ∑ b : S, (dist (vec a.1.1) (vec b.1.1) + 4)⁻¹) - (Fintype.card S * spins : ℕ)) ≤ GG ψ := by
  obtain ⟨φ, C, C0, t, sp, ho, hT⟩ := orbitals h1 h2
  --> φ : Z3 → Space → ℝ;  C : ℝ;  C0 : 0 ≤ C;  t : ∀ (n : Z3), Test (φ n)
  --> sp : ∀ (n : Z3) (x : Space), φ n x ≠ 0 → ∀ (i : Fin 3), x.ofLp i ∈ Ioo 0 l
  --> ho : ∀ (n m : Z3), ∫ (x : Space), φ n x * φ m x = if n = m then 1 else 0
  --> hT : ∀ (n : Z3), T1 (φ n) ≤ oR (l * (2 * π * ‖vec n‖) + C)
  have l0 : 0 < l := by linarith
  refine ⟨C, C0, fun S => ?_⟩
  --> S : Finset (Z3 × Z3)
  have near : ∀ n m x, φ n (x + -(l • vec m)) ≠ 0 → dist x (l • vec m) ≤ 2 * l := fun n m x h => by
    --> n m : Z3;  x : Space;  h : φ n (x + -(l • vec m)) ≠ 0  ⊢ dist x (l • vec m) ≤ 2 * l
    rw [dist_eq_norm, sub_eq_add_neg]
    --> ⊢ ‖x + -(l • vec m)‖ ≤ 2 * l
    exact norm_le_two fun i => by rw [abs_of_pos (sp _ _ h i).1]; /-> i : Fin 3  ⊢ (x + -(l • vec m)).ofLp i ≤ l -/ exact (sp _ _ h i).2.le
  obtain ⟨ψ, hψ, e, g⟩ := slater_fill (fun (a : S) x => φ a.1.2 (x + -(l • vec a.1.1))) (fun a => (t _).shift _) (by
    --> ⊢ ∀ (i j : ↥S), ∫ (x : Space), φ (↑i).2 (x + -(l • vec (↑i).1)) * φ (↑j).2 (x + -(l • vec (↑j).1)) = if i = j then 1 else 0
    rintro ⟨⟨m, n⟩, _⟩ ⟨⟨m', n'⟩, _⟩
    --> m n : Z3;  property✝¹ : (m, n) ∈ S;  m' n' : Z3;  property✝ : (m', n') ∈ S
    --> ⊢ ∫ (x : Space), φ (↑⟨(m, n), property✝¹⟩).2 (x + -(l • vec (↑⟨(m, n), property✝¹⟩).1)) * φ (↑⟨(m', n'), property✝⟩).2 (x + -(l • vec (↑⟨(m', n'), property✝⟩).1)) = if ⟨(m, n), property✝¹⟩ = ⟨(m', n'), property✝⟩ then 1 else 0
    dsimp only
    --> ⊢ ∫ (x : Space), φ n (x + -(l • vec m)) * φ n' (x + -(l • vec m')) = …
    rcases eq_or_ne m m' with rfl | h
    --> property✝ : (m, n') ∈ S
    --> ⊢ ∫ (x : Space), φ n (x + -(l • vec m)) * φ n' (x + -(l • vec m)) = if ⟨(m, n), property✝¹⟩ = ⟨(m, n'), property✝⟩ then 1 else 0
    · rw [integral_add_right_eq_self (fun x => φ n x * φ n' x), ho]; /-> ⊢ (if n = n' then 1 else 0) = if ⟨(m, n), property✝¹⟩ = ⟨(m, n'), property✝⟩ then 1 else 0 -/ simp
    --> h : m ≠ m'
    rw [if_neg (by simp [h])]
    --> ⊢ ∫ (x : Space), φ n (x + -(l • vec m)) * φ n' (x + -(l • vec m')) = 0
    refine integral_eq_zero_of_ae (.of_forall fun x => ?_)
    --> x : Space  ⊢ (fun x => φ n (x + -(l • vec m)) * φ n' (x + -(l • vec m'))) x = 0 x
    by_contra hx
    --> hx : ¬(fun x => φ n (x + -(l • vec m)) * φ n' (x + -(l • vec m'))) x = 0 x  ⊢ False
    refine h (funext fun i => ?_)
    --> i : Fin 3  ⊢ m i = m' i
    have a := sp _ _ (left_ne_zero_of_mul hx) i; have b := sp _ _ (right_ne_zero_of_mul hx) i
    --> a : (x + -(l • vec m)).ofLp i ∈ Ioo 0 l;  b : (x + -(l • vec m')).ofLp i ∈ Ioo 0 l
    simp [vec] at a b
    --> a : l * ↑(m i) < x.ofLp i ∧ x.ofLp i < l + l * ↑(m i)
    --> b : l * ↑(m' i) < x.ofLp i ∧ x.ofLp i < l + l * ↑(m' i)
    have c : (m i : ℝ) < m' i + 1 := by nlinarith
    have d : (m' i : ℝ) < m i + 1 := by nlinarith
    norm_cast at c d; /-> c : m i < m' i + 1;  d : m' i < m i + 1 -/ omega)
    (fun a b => l * (dist (vec a.1.1) (vec b.1.1) + 4)) (fun a b => by nlinarith [dist_nonneg (x := vec a.1.1) (y := vec b.1.1)])
    (fun a b x y hx hy => by
      --> a b : ↥S;  x y : Space;  hx : φ (↑a).2 (x + -(l • vec (↑a).1)) ≠ 0
      --> hy : φ (↑b).2 (y + -(l • vec (↑b).1)) ≠ 0  ⊢ dist x y ≤ l * (dist (vec (↑a).1) (vec (↑b).1) + 4)
      have := dist_triangle4_right x y (l • vec a.1.1) (l • vec b.1.1)
      --> this : dist x y ≤ dist x (l • vec (↑a).1) + dist y (l • vec (↑b).1) + dist (l • vec (↑a).1) (l • vec (↑b).1)
      rw [dist_smul₀, norm_of_nonneg l0.le] at this
      --> this : dist x y ≤ dist x (l • vec (↑a).1) + dist y (l • vec (↑b).1) + l * dist (vec (↑a).1) (vec (↑b).1)
      linarith [near _ _ _ hx, near _ _ _ hy])
  --> ψ : (Fin (Fintype.card ↥S * spins) → Space) → ℝ;  hψ : IsState (Fintype.card ↥S * spins) ψ
  --> e : TT ψ = ↑spins * ∑ a, T1 fun x => φ (↑a).2 (x + -(l • vec (↑a).1))
  --> g : oR (↑spins ^ 2 * ∑ a, ∑ b, (l * (dist (vec (↑a).1) (vec (↑b).1) + 4))⁻¹ - ↑(Fintype.card ↥S * spins)) ≤ GG ψ
  refine ⟨ψ, hψ, ?_, by simpa only [mul_inv, ← Finset.mul_sum] using g⟩
  --> ⊢ TT ψ ≤ ↑spins * ∑ a, oR (l * (2 * π * ‖vec (↑a).2‖) + C)
  rw [e]; gcongr with a
  --> a : ↥S;  a✝ : a ∈ Finset.univ
  --> ⊢ (T1 fun x => φ (↑a).2 (x + -(l • vec (↑a).1))) ≤ oR (l * (2 * π * ‖vec (↑a).2‖) + C)
  refine le_trans (lintegral_congr fun h => ?_).le (hT _)
  --> h : Space
  --> ⊢ ker h * ∫⁻ (x : Space), oR (((fun x => φ (↑a).2 (x + -(l • vec (↑a).1))) x - (fun x => φ (↑a).2 (x + -(l • vec (↑a).1))) (x + h)) ^ 2) = ker h * ∫⁻ (x : Space), oR ((φ (↑a).2 x - φ (↑a).2 (x + h)) ^ 2)
  simp only [add_right_comm _ h]
  --> ⊢ ker h * ∫⁻ (x : Space), oR ((φ (↑a).2 (x + -(l • vec (↑a).1)) - φ (↑a).2 (x + -(l • vec (↑a).1) + h)) ^ 2) = …
  rw [lintegral_add_right_eq_self fun x => oR ((φ a.1.2 x - φ a.1.2 (x + h)) ^ 2)]

lemma phase {Ω : Set (Space × Space)} (hΩ : IsOpen Ω) {R v P W b l : ℝ} (hR : ∀ w ∈ Ω, ‖w.1‖ ≤ R ∧ ‖w.2‖ ≤ R)
    (v0 : 0 < v) (P0 : 0 ≤ P) (W0 : 0 < W) (b0 : 0 < b) (hv : volume Ω ≤ oR (v ^ 3 / spins)) (hP : ∫⁻ w in Ω, oR ‖w.2‖ ≤ oR P)
    (hW : oR W < ∫⁻ w in Ω, ∫⁻ w' in Ω, oR ‖w.1 - w'.1‖⁻¹) (hb : Claim b) (h1 : 1 < l) (h2 : l ≤ 2) :
    b * spins * W ≤ l ^ 2 * (4 * π * v ^ 2 * P) := by
  have q0 : (0 : ℝ) < spins := Nat.cast_pos.2 spins_pos
  have l0 : 0 < l := by linarith
  have mΩ := hΩ.measurableSet
  --> mΩ : MeasurableSet Ω
  obtain ⟨C, C0, hC⟩ := lattice_state h1 h2
  --> C : ℝ;  C0 : C ≥ 0
  --> hC : ∀ (S : Finset (Z3 × Z3)), ∃ ψ, IsState (Fintype.card ↥S * spins) ψ ∧ TT ψ ≤ ↑spins * ∑ a, oR (l * (2 * π * ‖vec (↑a).2‖) + C) ∧ oR (↑spins ^ 2 * (l⁻¹ * ∑ a, ∑ b, (dist (vec (↑a).1) (vec (↑b).1) + 4)⁻¹) - ↑(Fintype.card ↥S * spins)) ≤ GG ψ
  choose! S S1 S2 using fun M => cells (M := M) hR
  --> S : ℝ → Finset (Z3 × Z3)
  --> S1 : ∀ (M : ℝ), 0 < M → ∀ (w : Space × Space), (fl M w.1, fl M w.2) ∈ S M → w ∈ Ω
  --> S2 : ∀ (M : ℝ), 0 < M → ∀ (w : Space × Space), closedBall w (4 / M) ⊆ Ω → (fl M w.1, fl M w.2) ∈ S M
  let F : ℝ → (Space × Space) × Space × Space → ℝ≥0∞ := fun M p =>
    if (fl M p.1.1, fl M p.1.2) ∈ S M then if (fl M p.2.1, fl M p.2.2) ∈ S M then oR (‖p.1.1 - p.2.1‖ + 8 / M)⁻¹ else 0 else 0
  have mF : ∀ M, Measurable (F M) := fun M =>
    .ite (measurableSet_preimage (f := fun p : (Space × Space) × Space × Space => (fl M p.1.1, fl M p.1.2)) (by fun_prop) (S M).measurableSet)
      (.ite (measurableSet_preimage (f := fun p : (Space × Space) × Space × Space => (fl M p.2.1, fl M p.2.2)) (by fun_prop) (S M).measurableSet)
      (by fun_prop) measurable_const) measurable_const
  have ev : ∀ w ∈ Ω, ∀ᶠ M in atTop, (fl M w.1, fl M w.2) ∈ S M := fun w hw => by
    --> w : Space × Space;  hw : w ∈ Ω  ⊢ ∀ᶠ (M : ℝ) in atTop, (fl M w.1, fl M w.2) ∈ S M
    filter_upwards [eventually_gt_atTop 0, (tendsto_id.const_div_atTop 4).eventually (eventually_closedBall_subset (hΩ.mem_nhds hw))]
      with M h g using S2 M h w g
  have fat : oR W < liminf (fun M => ∫⁻ p, F M p ∂volume.prod volume) atTop := by
    refine hW.trans_le (le_trans ?_ (lintegral_liminf_le mF))
    --> ⊢ ∫⁻ (w : Space × Space) (w' : Space × Space) in Ω, oR ‖w.1 - w'.1‖⁻¹ ≤ ∫⁻ (a : (Space × Space) × Space × Space), liminf (fun i => F i a) atTop ∂volume.prod volume
    rw [lintegral_lintegral (by unfold uncurry; exact Measurable.aemeasurable (by fun_prop)), Measure.prod_restrict,
      ← lintegral_indicator (mΩ.prod mΩ)]
    --> ⊢ ∫⁻ (a : (Space × Space) × Space × Space), (Ω ×ˢ Ω).indicator (fun z => oR ‖z.1.1 - z.2.1‖⁻¹) a ∂volume.prod volume ≤ …
    refine lintegral_mono (indicator_le fun p hp => ?_)
    --> p : (Space × Space) × Space × Space;  hp : p ∈ Ω ×ˢ Ω
    --> ⊢ oR ‖p.1.1 - p.2.1‖⁻¹ ≤ liminf (fun i => F i p) atTop
    by_cases h0 : ‖p.1.1 - p.2.1‖ = 0
    --> h0 : ‖p.1.1 - p.2.1‖ = 0
    · simp only [h0]; /-> ⊢ oR 0⁻¹ ≤ liminf (fun i => F i p) atTop -/ simp
    --> h0 : ¬‖p.1.1 - p.2.1‖ = 0
    have := ((tendsto_id (α := ℝ)).const_div_atTop 8).const_add ‖p.1.1 - p.2.1‖
    --> this : Tendsto (fun x => ‖p.1.1 - p.2.1‖ + 8 / id x) atTop (𝓝 (‖p.1.1 - p.2.1‖ + 0))
    rw [add_zero] at this
    --> this : Tendsto (fun x => ‖p.1.1 - p.2.1‖ + 8 / id x) atTop (𝓝 ‖p.1.1 - p.2.1‖)
    refine ((ENNReal.tendsto_ofReal (this.inv₀ h0)).congr' ?_).liminf_eq.ge
    --> ⊢ (fun a => oR (‖p.1.1 - p.2.1‖ + 8 / id a)⁻¹) =ᶠ[atTop] fun i => F i p
    filter_upwards [ev _ hp.1, ev _ hp.2] with M a b
    --> b0 : 0 < b✝;  hb : Claim b✝;  M : ℝ;  a : (fl M p.1.1, fl M p.1.2) ∈ S M
    --> b : (fl M p.2.1, fl M p.2.2) ∈ S M  ⊢ oR (‖p.1.1 - p.2.1‖ + 8 / id M)⁻¹ = F M p
    simp only [F, if_pos a, if_pos b, id]
  obtain ⟨N0, hN0⟩ := eventually_atTop.1 hb
  --> N0 : ℕ
  --> hN0 : ∀ (b_1 : ℕ), N0 ≤ b_1 → ∀ (ψ : (Fin b_1 → Space) → ℝ), IsState b_1 ψ → 0 ≤ kinetic ψ + b / ↑b_1 ^ (2 / 3) * ∫ (x : Fin b_1 → Space), gravity x * ψ x ^ 2
  let E : ℝ → ℝ := fun t => 2 * v ^ 2 * (spins * l * 2 * π * P + (4 * π * l + C) * v ^ 3 * t) - b * (spins ^ 2 * W / l - v ^ 3 * t ^ 5)
  suffices 0 ≤ E 0 by
    --> this : 0 ≤ E 0
    simp only [E, mul_zero, add_zero, zero_pow (show 5 ≠ 0 by simp), sub_zero, sub_nonneg] at this
    --> this : b * (↑spins ^ 2 * W / l) ≤ 2 * v ^ 2 * (↑spins * l * 2 * π * P)
    field_simp at this; /-> this : b * ↑spins * W ≤ l ^ 2 * 2 ^ 2 * v ^ 2 * π * P -/ linarith
  refine ge_of_tendsto (((show Continuous E by fun_prop).tendsto 0).comp tendsto_inv_atTop_zero) ?_
  --> ⊢ ∀ᶠ (c : ℝ) in atTop, 0 ≤ (E ∘ fun r => r⁻¹) c
  filter_upwards [eventually_gt_atTop 0, eventually_lt_of_lt_liminf fat,
    ((tendsto_pow_atTop (n := 11) (by simp)).atTop_mul_const W0).eventually_gt_atTop ((N0 : ℝ) ^ 2)] with M M0 hF big
  --> M : ℝ;  M0 : 0 < M;  hF : oR W < ∫⁻ (p : (Space × Space) × Space × Space), F M p ∂volume.prod volume
  --> big : ↑N0 ^ 2 < M ^ 11 * W  ⊢ 0 ≤ (E ∘ fun r => r⁻¹) M
  obtain ⟨ψ, hψ, hT, hG⟩ := hC (S M)
  --> ψ : (Fin (Fintype.card ↥(S M) * spins) → Space) → ℝ;  hψ : IsState (Fintype.card ↥(S M) * spins) ψ
  --> hT : TT ψ ≤ ↑spins * ∑ a, oR (l * (2 * π * ‖vec (↑a).2‖) + C)
  --> hG : oR (↑spins ^ 2 * (l⁻¹ * ∑ a, ∑ b, (dist (vec (↑a).1) (vec (↑b).1) + 4)⁻¹) - ↑(Fintype.card ↥(S M) * spins)) ≤ GG ψ
  have up : ∀ α β : ℝ, 0 ≤ α → 0 ≤ β → ∑ a : S M, oR (α * ‖vec a.1.2‖ + β) ≤
      oR (M ^ 7 * α * P + M ^ 6 * (2 * α + β) * (v ^ 3 / spins)) := fun α β α0 β0 => by
    --> α β : ℝ;  α0 : 0 ≤ α;  β0 : 0 ≤ β
    --> ⊢ ∑ a, oR (α * ‖vec (↑a).2‖ + β) ≤ oR (M ^ 7 * α * P + M ^ 6 * (2 * α + β) * (v ^ 3 / ↑spins))
    rw [cell_sum M0 _ fun a => oR (α * ‖vec a.2‖ + β), ENNReal.ofReal_add (by positivity) (by positivity),
      ENNReal.ofReal_mul' P0, ENNReal.ofReal_mul' (q := v ^ 3 / spins) (by positivity)]
    --> ⊢ (∫⁻ (w : Space × Space), if (fl M w.1, fl M w.2) ∈ S M then oR (M ^ 6) * oR (α * ‖vec (fl M w.1, fl M w.2).2‖ + β) else 0) ≤ oR (M ^ 7 * α) * oR P + oR (M ^ 6 * (2 * α + β)) * oR (v ^ 3 / ↑spins)
    grw [← hP, ← hv]
    --> ⊢ … ≤ (oR (M ^ 7 * α) * ∫⁻ (w : Space × Space) in Ω, oR ‖w.2‖) + oR (M ^ 6 * (2 * α + β)) * volume Ω
    rw [← setLIntegral_const, ← lintegral_const_mul' _ _ (by finiteness), ← lintegral_add_right _ measurable_const, ← lintegral_indicator mΩ]
    --> ⊢ … ≤ ∫⁻ (a : Space × Space), Ω.indicator (fun a => oR (M ^ 7 * α) * oR ‖a.2‖ + oR (M ^ 6 * (2 * α + β))) a ∂volume
    refine lintegral_mono fun w => ?_
    --> w : Space × Space  ⊢ (if (fl M w.1, fl M w.2) ∈ S M then … else 0) ≤ Ω.indicator … w
    split_ifs with h
    swap; /-> h : (fl M w.1, fl M w.2) ∉ S M  ⊢ 0 ≤ Ω.indicator (fun a => oR (M ^ 7 * α) * oR ‖a.2‖ + oR (M ^ 6 * (2 * α + β))) w -/ · simp
    --> h : (fl M w.1, fl M w.2) ∈ S M
    --> ⊢ oR (M ^ 6) * oR (α * ‖vec (fl M w.1, fl M w.2).2‖ + β) ≤ Ω.indicator (fun a => oR (M ^ 7 * α) * oR ‖a.2‖ + oR (M ^ 6 * (2 * α + β))) w
    rw [indicator_of_mem (S1 M M0 w h)]
    --> ⊢ oR (M ^ 6) * oR (α * ‖vec (fl M w.1, fl M w.2).2‖ + β) ≤ oR (M ^ 7 * α) * oR ‖w.2‖ + oR (M ^ 6 * (2 * α + β))
    simp (disch := positivity) only [← ENNReal.ofReal_mul, ← ENNReal.ofReal_add]
    --> ⊢ oR (M ^ 6 * (α * ‖vec (fl M w.2)‖ + β)) ≤ oR (M ^ 7 * α * ‖w.2‖ + M ^ 6 * (2 * α + β))
    grw [norm_le_of_mem_closedBall (mem_closedBall'.2 (fl_near M w.2))]
    --> ⊢ oR (M ^ 6 * (α * (‖M • w.2‖ + 2) + β)) ≤ oR (M ^ 7 * α * ‖w.2‖ + M ^ 6 * (2 * α + β))
    rw [norm_smul, norm_of_nonneg M0.le]; apply le_of_eq; congr 1; /-> ⊢ M ^ 6 * (α * (M * ‖w.2‖ + 2) + β) = M ^ 7 * α * ‖w.2‖ + M ^ 6 * (2 * α + β) -/ ring
  have lo : M ^ 11 * W ≤ ∑ a : S M, ∑ b : S M, (dist (vec a.1.1) (vec b.1.1) + 4)⁻¹ := by
    rw [← ENNReal.ofReal_le_ofReal_iff (by positivity), ENNReal.ofReal_mul (by positivity),
      ENNReal.ofReal_sum_of_nonneg fun _ _ => by positivity, cell_sum M0 _ fun a => oR (∑ b : S M, (dist (vec a.1) (vec b.1.1) + 4)⁻¹)]
    --> ⊢ oR (M ^ 11) * oR W ≤ ∫⁻ (w : Space × Space), if (fl M w.1, fl M w.2) ∈ S M then oR (M ^ 6) * oR (∑ b, (dist (vec (fl M w.1, fl M w.2).1) (vec (↑b).1) + 4)⁻¹) else 0
    grw [hF]
    --> ⊢ oR (M ^ 11) * ∫⁻ (p : (Space × Space) × Space × Space), F M p ∂volume.prod volume ≤ …
    rw [lintegral_prod _ (mF M).aemeasurable, ← lintegral_const_mul' _ _ (by finiteness)]
    --> ⊢ ∫⁻ (a : Space × Space), oR (M ^ 11) * ∫⁻ (y : Space × Space), F M (a, y) ∂volume ∂volume ≤ …
    refine lintegral_mono fun w => ?_
    --> w : Space × Space  ⊢ oR (M ^ 11) * ∫⁻ (y : Space × Space), F M (w, y) ∂volume ≤ …
    simp only [F]
    --> ⊢ oR (M ^ 11) * ∫⁻ (y : Space × Space), if (fl M w.1, fl M w.2) ∈ S M then if (fl M y.1, fl M y.2) ∈ S M then oR (‖w.1 - y.1‖ + 8 / M)⁻¹ else 0 else 0 ∂volume ≤ if (fl M w.1, fl M w.2) ∈ S M then oR (M ^ 6) * oR (∑ x, (dist (vec (fl M w.1)) (vec (↑x).1) + 4)⁻¹) else 0
    split_ifs with h
    swap; /-> h : (fl M w.1, fl M w.2) ∉ S M  ⊢ oR (M ^ 11) * ∫⁻ (y : Space × Space), 0 ∂volume ≤ 0 -/ · simp
    --> h : (fl M w.1, fl M w.2) ∈ S M  ⊢ oR (M ^ 11) * ∫⁻ (y : Space × Space), … ∂volume ≤ …
    rw [ENNReal.ofReal_sum_of_nonneg fun _ _ => by positivity, cell_sum M0 _ fun b => oR (dist (vec (fl M w.1)) (vec b.1) + 4)⁻¹,
      ← lintegral_const_mul' _ _ (by finiteness), ← lintegral_const_mul' _ _ (by finiteness)]
    --> ⊢ ∫⁻ (a : Space × Space), oR (M ^ 11) * if (fl M a.1, fl M a.2) ∈ S M then oR (‖w.1 - a.1‖ + 8 / M)⁻¹ else 0 ∂volume ≤ ∫⁻ (a : Space × Space), oR (M ^ 6) * if (fl M a.1, fl M a.2) ∈ S M then oR (M ^ 6) * oR (dist (vec (fl M w.1)) (vec (fl M a.1, fl M a.2).1) + 4)⁻¹ else 0
    refine lintegral_mono fun w' => ?_
    --> w' : Space × Space
    --> ⊢ (oR (M ^ 11) * if (fl M w'.1, fl M w'.2) ∈ S M then oR (‖w.1 - w'.1‖ + 8 / M)⁻¹ else 0) ≤ oR (M ^ 6) * if (fl M w'.1, fl M w'.2) ∈ S M then oR (M ^ 6) * oR (dist (vec (fl M w.1)) (vec (fl M w'.1, fl M w'.2).1) + 4)⁻¹ else 0
    split_ifs with h
    swap; /-> h : (fl M w'.1, fl M w'.2) ∉ S M  ⊢ oR (M ^ 11) * 0 ≤ oR (M ^ 6) * 0 -/ · simp
    --> h : (fl M w'.1, fl M w'.2) ∈ S M
    --> ⊢ oR (M ^ 11) * oR (‖w.1 - w'.1‖ + 8 / M)⁻¹ ≤ oR (M ^ 6) * (oR (M ^ 6) * …)
    simp (disch := positivity) only [← ENNReal.ofReal_mul]
    --> ⊢ oR (M ^ 11 * (‖w.1 - w'.1‖ + 8 / M)⁻¹) ≤ oR (M ^ 6 * (M ^ 6 * (dist (vec (fl M w.1)) (vec (fl M w'.1)) + 4)⁻¹))
    have := dist_triangle4_left (M • w.1) (M • w'.1) (vec (fl M w.1)) (vec (fl M w'.1))
    --> this : dist (vec (fl M w.1)) (vec (fl M w'.1)) ≤ dist (M • w.1) (M • w'.1) + (dist (M • w.1) (vec (fl M w.1)) + dist (M • w'.1) (vec (fl M w'.1)))
    rw [dist_smul₀, norm_of_nonneg M0.le, dist_eq_norm w.1] at this
    --> this : … ≤ M * ‖w.1 - w'.1‖ + …
    apply ENNReal.ofReal_le_ofReal; field_simp
    --> ⊢ dist (vec (fl M w.1)) (vec (fl M w'.1)) + 4 ≤ M * ‖w.1 - w'.1‖ + 8
    linarith [fl_near M w.1, fl_near M w'.1]
  have hN : N0 < Fintype.card (S M) * spins := by
    have := (big.trans_le lo).trans_le (Finset.sum_le_sum fun a _ => Finset.sum_le_sum fun b _ =>
      inv_le_one_of_one_le₀ (le_add_of_nonneg_of_le dist_nonneg (by norm_num)))
    --> this : ↑N0 ^ 2 < ∑ i, ∑ i, 1
    simp only [Finset.sum_const, Finset.card_univ, nsmul_eq_mul, mul_one, ← sq] at this
    --> this : ↑N0 ^ 2 < ↑(Fintype.card ↥(S M)) ^ 2
    exact (Nat.cast_lt.1 (lt_of_pow_lt_pow_left₀ 2 (by positivity) this)).trans_le (Nat.le_mul_of_pos_right _ spins_pos)
  have hN' : (Fintype.card (S M) * spins : ℕ) ≤ (M ^ 2 * v) ^ 3 := by
    have := up 0 1 le_rfl zero_le_one
    --> this : ∑ a, oR (0 * ‖vec (↑a).2‖ + 1) ≤ oR (M ^ 7 * 0 * P + M ^ 6 * (2 * 0 + 1) * (v ^ 3 / ↑spins))
    simp only [zero_mul, mul_zero, zero_add, Finset.sum_const, ← ENNReal.ofReal_nsmul] at this
    --> this : oR (Finset.univ.card • 1) ≤ oR (M ^ 6 * 1 * (v ^ 3 / ↑spins))
    rw [ENNReal.ofReal_le_ofReal_iff (by positivity), Finset.card_univ, nsmul_eq_mul, mul_one] at this
    --> this : ↑(Fintype.card ↥(S M)) ≤ M ^ 6 * 1 * (v ^ 3 / ↑spins)
    grw [Nat.cast_mul, this]; apply le_of_eq; /-> ⊢ M ^ 6 * 1 * (v ^ 3 / ↑spins) * ↑spins = (M ^ 2 * v) ^ 3 -/ field_simp
  have c := hN0 _ hN.le ψ hψ
  --> c : 0 ≤ kinetic ψ + b / ↑(Fintype.card ↥(S M) * spins) ^ (2 / 3) * ∫ (x : Fin (Fintype.card ↥(S M) * spins) → Space), gravity x * ψ x ^ 2
  obtain ⟨u, u0, hu⟩ := cube_root (Nat.cast_pos.2 (Nat.zero_lt_of_lt hN))
  --> u : ℝ;  u0 : 0 < u;  hu : ↑(Fintype.card ↥(S M) * spins) = u ^ 3
  rw [hu] at c hN' hG
  --> hG : oR (↑spins ^ 2 * (l⁻¹ * ∑ a, ∑ b, (dist (vec (↑a).1) (vec (↑b).1) + 4)⁻¹) - u ^ 3) ≤ GG ψ
  --> hN' : u ^ 3 ≤ (M ^ 2 * v) ^ 3
  --> c : 0 ≤ kinetic ψ + b / (u ^ 3) ^ (2 / 3) * ∫ (x : Fin (Fintype.card ↥(S M) * spins) → Space), gravity x * ψ x ^ 2
  replace hN' := le_of_pow_le_pow_left₀ (by simp) (by positivity) hN'
  --> hN' : u ≤ M ^ 2 * v
  rw [kinetic_eq hψ, grav_int (state_ferm hψ).meas, ← rpow_natCast_mul u0.le] at c
  --> c : 0 ≤ (TT ψ).toReal + b / u ^ (↑3 * (2 / 3)) * (-(1 / 2) * (GG ψ).toReal)
  norm_num at c
  --> c : b / u ^ 2 * (1 / 2 * (GG ψ).toReal) ≤ (TT ψ).toReal
  rw [div_mul_eq_mul_div, div_le_iff₀ (by positivity)] at c
  --> c : b * (1 / 2 * (GG ψ).toReal) ≤ (TT ψ).toReal * u ^ 2
  rw [ENNReal.ofReal_le_iff_le_toReal (GG_fin hψ)] at hG
  --> hG : ↑spins ^ 2 * (l⁻¹ * ∑ a, ∑ b, (dist (vec (↑a).1) (vec (↑b).1) + 4)⁻¹) - u ^ 3 ≤ (GG ψ).toReal
  simp only [← mul_assoc] at hT
  --> hT : TT ψ ≤ ↑spins * ∑ x, oR (l * 2 * π * ‖vec (↑x).2‖ + C)
  grw [up _ _ (by positivity) C0, ← ENNReal.ofReal_natCast, ← ENNReal.ofReal_mul q0.le] at hT
  --> hT : TT ψ ≤ oR (↑spins * (M ^ 7 * (l * 2 * π) * P + M ^ 6 * (2 * (l * 2 * π) + C) * (v ^ 3 / ↑spins)))
  grw [ENNReal.toReal_le_of_le_ofReal (by positivity) hT, ← hG, ← lo, hN'] at c
  --> c : b * (1 / 2 * (↑spins ^ 2 * (l⁻¹ * (M ^ 11 * W)) - (M ^ 2 * v) ^ 3)) ≤ ↑spins * (M ^ 7 * (l * 2 * π) * P + M ^ 6 * (2 * (l * 2 * π) + C) * (v ^ 3 / ↑spins)) * (M ^ 2 * v) ^ 2
  refine (mul_nonneg (show 0 ≤ 2 / M ^ 11 by positivity) (sub_nonneg.2 c)).trans_eq ?_
  --> ⊢ 2 / M ^ 11 * (↑spins * (M ^ 7 * (l * 2 * π) * P + M ^ 6 * (2 * (l * 2 * π) + C) * (v ^ 3 / ↑spins)) * (M ^ 2 * v) ^ 2 - b * (1 / 2 * (↑spins ^ 2 * (l⁻¹ * (M ^ 11 * W)) - (M ^ 2 * v) ^ 3))) = (E ∘ fun r => r⁻¹) M
  simp only [E, comp_apply]; field_simp; /-> ⊢ 2 * M ^ 4 * l * v ^ 2 * (2 * M * ↑spins * l * π * P + (2 ^ 2 * l * π + C) * v ^ 3) - b * (M ^ 5 * ↑spins ^ 2 * W - l * v ^ 3) = 2 * M ^ 4 * l * v ^ 2 * (2 * M * ↑spins * l * π * P + v ^ 3 * (l * π * 4 + C)) - b * (M ^ 5 * ↑spins ^ 2 * W - l * v ^ 3) -/ ring

lemma sea_int {θ : Space → ℝ} (hθ : Continuous θ) (h0 : ∀ x, 0 ≤ θ x) (n : ℕ) (F : Space → ℝ≥0∞) (hF : Measurable F) :
    ∫⁻ w in {w : Space × Space | ‖w.2‖ < θ w.1}, F w.1 * oR (‖w.2‖ ^ n) = oR (4 * π / (n + 3)) * ∫⁻ x, F x * oR (θ x ^ (n + 3)) := by
  rw [← lintegral_indicator (measurableSet_lt (by fun_prop) (by fun_prop))]
  --> ⊢ ∫⁻ (a : Space × Space), {a | ‖a.2‖ < θ a.1}.indicator (fun w => F w.1 * oR (‖w.2‖ ^ n)) a = …
  simp only [indicator_apply, mem_ofPred_eq]
  --> ⊢ (∫⁻ (a : Space × Space), if ‖a.2‖ < θ a.1 then F a.1 * oR (‖a.2‖ ^ n) else 0) = …
  rw [Measure.volume_eq_prod, lintegral_prod _ (Measurable.aemeasurable (by fun_prop)), ← lintegral_const_mul' _ _ (by finiteness)]
  --> ⊢ (∫⁻ (x : Space) (y : Space), if ‖(x, y).2‖ < θ (x, y).1 then F (x, y).1 * oR (‖(x, y).2‖ ^ n) else 0) = ∫⁻ (a : Space), oR (4 * π / (↑n + 3)) * (F a * oR (θ a ^ (n + 3)))
  refine lintegral_congr fun x => ?_
  --> x : Space  ⊢ (∫⁻ (y : Space), …) = oR (4 * π / (↑n + 3)) * (F x * oR (θ x ^ (n + 3)))
  rw [radial (fun r => if r < θ x then F x * oR (r ^ n) else 0) (by fun_prop)]
  --> ⊢ (∫⁻ (r : ℝ) in Ioi 0, oR (4 * π * r ^ 2) * if r < θ x then F x * oR (r ^ n) else 0) = …
  simp only [mul_ite, mul_zero, mul_left_comm _ (F x)]
  --> ⊢ (∫⁻ (r : ℝ) in Ioi 0, if r < θ x then F x * (oR (4 * π * r ^ 2) * oR (r ^ n)) else 0) = F x * (oR (4 * π / (↑n + 3)) * oR (θ x ^ (n + 3)))
  rw [lint_cut, lintegral_const_mul _ (by fun_prop)]
  --> ⊢ F x * ∫⁻ (a : ℝ) in Ioo 0 (θ x), oR (4 * π * a ^ 2) * oR (a ^ n) = …
  simp (disch := positivity) only [← ENNReal.ofReal_mul]
  --> ⊢ F x * ∫⁻ (a : ℝ) in Ioo 0 (θ x), oR (4 * π * a ^ 2 * a ^ n) = F x * oR (4 * π / (↑n + 3) * θ x ^ (n + 3))
  rw [lint_Ioo (h0 x) (by fun_prop) fun r hr => by have := hr.1; /-> r : ℝ;  hr : r ∈ Ioo 0 (θ x);  this : 0 < r  ⊢ 0 ≤ 4 * π * r ^ 2 * r ^ n -/ positivity]
  --> ⊢ F x * oR (∫ (x : ℝ) in 0..θ x, 4 * π * x ^ 2 * x ^ n) = F x * oR (4 * π / (↑n + 3) * θ x ^ (n + 3))
  simp only [mul_assoc, ← pow_add]; congr 2; simp; /-> ⊢ 4 * (π * (θ x ^ (2 + n + 1) / (2 + ↑n + 1))) = 4 * π / (↑n + 3) * θ x ^ (n + 3) -/ ring

theorem upper {ω b : ℝ} (hb : Claim b) (ω0 : 0 < ω) (b0 : 0 < b) (h : 3 * π * ω ^ 2 ≤ 2 * spins * b ^ 3) : RadIneq ω := by
  have V := V3_pos
  --> V : 0 < V3
  have q0 : (0 : ℝ) < spins := Nat.cast_pos.2 spins_pos
  obtain ⟨m, m0, hm⟩ := cube_root (x := 4 * π * ω) (by positivity)
  --> m : ℝ;  m0 : 0 < m;  hm : 4 * π * ω = m ^ 3
  obtain ⟨γ, γ0, hγ⟩ := cube_root (mul_pos q0 V)
  --> γ : ℝ;  γ0 : 0 < γ;  hγ : ↑spins * V3 = γ ^ 3
  have hb' : m ^ 2 ≤ 2 * b * γ := by
    refine le_of_pow_le_pow_left₀ three_ne_zero (by positivity) ?_
    --> ⊢ (m ^ 2) ^ 3 ≤ (2 * b * γ) ^ 3
    rw [mul_pow, ← hγ, pow_right_comm, ← hm, V3]
    --> ⊢ (4 * π * ω) ^ 2 ≤ (2 * b) ^ 3 * (↑spins * (4 * π / 3))
    calc _ = 16 * π / 3 * (3 * π * ω ^ 2) := by ring
      _ ≤ 16 * π / 3 * (2 * spins * b ^ 3) := by gcongr _ * ?_
      _ = _ := by ring
  intro f R R0 cf f0 fs fm
  --> f : ℝ → ℝ;  R : ℝ;  R0 : 0 ≤ R;  cf : Continuous f;  f0 : ∀ (r : ℝ), 0 ≤ f r
  --> fs : ∀ (r : ℝ), R ≤ r → f r = 0;  fm : mass f R ≤ ω
  --> ⊢ ∫ (r : ℝ) in 0..R, mass f r * f r * r ≤ 3 / 4 * ∫ (r : ℝ) in 0..R, f r ^ (4 / 3) * r ^ 2
  obtain ⟨θ, cθ, θ0, θ3⟩ : ∃ θ : ℝ → ℝ, Continuous θ ∧ (∀ r, 0 ≤ θ r) ∧ ∀ r, θ r ^ 3 = f r :=
    ⟨fun r => f r ^ ((3 : ℕ)⁻¹ : ℝ), cf.rpow_const fun _ => .inr (by positivity), fun r => rpow_nonneg (f0 r) _,
      fun r => rpow_inv_natCast_pow (f0 r) (by simp)⟩
  have θs : ∀ r, R ≤ r → θ r = 0 := fun r hr => by simpa [← θ3] using fs r hr
  have θ4 : ∀ r, f r ^ (4 / 3 : ℝ) = θ r ^ 4 := fun r => by rw [← θ3, ← rpow_natCast_mul (θ0 r)]; /-> r : ℝ  ⊢ θ r ^ (↑3 * (4 / 3)) = θ r ^ 4 -/ norm_num
  obtain ⟨B, hB⟩ := (isCompact_Icc (a := 0) (b := R)).bddAbove_image cθ.continuousOn
  --> B : ℝ;  hB : B ∈ upperBounds (θ '' Icc 0 R)
  have sea := sea_int (θ := fun x => θ ‖x‖) (by fun_prop) fun x => θ0 _
  --> sea : ∀ (n : ℕ) (F : Space → ℝ≥0∞), Measurable F → ∫⁻ (w : Space × Space) in {w | ‖w.2‖ < θ ‖w.1‖}, F w.1 * oR (‖w.2‖ ^ n) = oR (4 * π / (↑n + 3)) * ∫⁻ (x : Space), F x * oR (θ ‖x‖ ^ (n + 3))
  have s0 := sea 0
  --> s0 : ∀ (F : Space → ℝ≥0∞), Measurable F → ∫⁻ (w : Space × Space) in {w | ‖w.2‖ < θ ‖w.1‖}, F w.1 * oR (‖w.2‖ ^ 0) = oR (4 * π / (↑0 + 3)) * ∫⁻ (x : Space), F x * oR (θ ‖x‖ ^ (0 + 3))
  have s1 := sea 1 1 measurable_const
  --> s1 : ∫⁻ (w : Space × Space) in {w | ‖w.2‖ < θ ‖w.1‖}, 1 w.1 * oR (‖w.2‖ ^ 1) = oR (4 * π / (↑1 + 3)) * ∫⁻ (x : Space), 1 x * oR (θ ‖x‖ ^ (1 + 3))
  simp only [pow_zero, ENNReal.ofReal_one, mul_one, Nat.cast_zero, zero_add, θ3] at s0
  --> s0 : ∀ (F : Space → ℝ≥0∞), Measurable F → ∫⁻ (w : Space × Space) in {w | ‖w.2‖ < θ ‖w.1‖}, F w.1 = oR (4 * π / 3) * ∫⁻ (x : Space), F x * oR (f ‖x‖)
  rw [← V3] at s0
  --> s0 : ∀ (F : Space → ℝ≥0∞), Measurable F → … = oR V3 * ∫⁻ (x : Space), F x * oR (f ‖x‖)
  norm_num [-ofReal_norm] at s1
  --> s1 : ∫⁻ (w : Space × Space) in {w | ‖w.2‖ < θ ‖w.1‖}, oR ‖w.2‖ = oR π * ∫⁻ (x : Space), oR (θ ‖x‖ ^ 4)
  rw [rad_int (g := fun r => θ r ^ 4) R0 (by fun_prop) _ (by fun_prop) (fun _ _ => by positivity) (fun r hr => by simp [θs r hr])
    (fun _ _ => rfl), ← ENNReal.ofReal_mul pi_pos.le] at s1
  --> s1 : … = oR (π * (4 * π * ∫ (r : ℝ) in 0..R, θ r ^ 4 * r ^ 2))
  have s2 := DD_rad R0 cf f0 fs
  --> s2 : (DD fun x => f ‖x‖) = oR (32 * π ^ 2 * ∫ (r : ℝ) in 0..R, mass f r * f r * r)
  simp only [θ4]
  --> ⊢ ∫ (r : ℝ) in 0..R, mass f r * f r * r ≤ 3 / 4 * ∫ (r : ℝ) in 0..R, θ r ^ 4 * r ^ 2
  have J0 : 0 ≤ ∫ r in 0..R, θ r ^ 4 * r ^ 2 := intervalIntegral.integral_nonneg R0 fun _ _ => by positivity
  generalize ∫ r in 0..R, θ r ^ 4 * r ^ 2 = J at *
  --> J : ℝ;  s1 : ∫⁻ (w : Space × Space) in {w | ‖w.2‖ < θ ‖w.1‖}, oR ‖w.2‖ = oR (π * (4 * π * J))
  --> J0 : 0 ≤ J  ⊢ ∫ (r : ℝ) in 0..R, mass f r * f r * r ≤ 3 / 4 * J
  generalize ∫ r in 0..R, mass f r * f r * r = I at *
  --> I : ℝ;  s2 : (DD fun x => f ‖x‖) = oR (32 * π ^ 2 * I)  ⊢ I ≤ 3 / 4 * J
  by_contra! hc
  --> hc : 3 / 4 * J < I  ⊢ False
  have I0 : 0 < I := by linarith
  obtain ⟨l, l1, l2, hl⟩ : ∃ l > (1 : ℝ), l ≤ 2 ∧ l ^ 3 * (3 / 4 * J) < I :=
    ((eventually_le_nhds one_lt_two).and (ContinuousAt.eventually_lt (by fun_prop) (by fun_prop) (by simpa using hc))).exists_gt
  have l0 : 0 < l := by linarith
  have := phase (Ω := {w : Space × Space | ‖w.2‖ < θ ‖w.1‖}) (isOpen_lt (by fun_prop) (by fun_prop)) (R := max R B) (v := γ * m)
    (W := V3 * (V3 * (32 * π ^ 2 * (I / l))))
    (fun w (hw : ‖w.2‖ < θ ‖w.1‖) => by
      --> w : Space × Space;  hw : ‖w.2‖ < θ ‖w.1‖  ⊢ ‖w.1‖ ≤ max R B ∧ ‖w.2‖ ≤ max R B
      have : ‖w.1‖ ≤ R := le_of_not_ge fun h => by rw [θs _ h] at hw; /-> hw : ‖w.2‖ < 0;  h : R ≤ ‖w.1‖  ⊢ False -/ exact hw.not_ge (norm_nonneg _)
      exact ⟨le_max_of_le_left this, le_max_of_le_right (hw.le.trans (hB ⟨_, ⟨norm_nonneg _, this⟩, rfl⟩))⟩)
    (by positivity) (by positivity) (by positivity) b0
    (by
      --> ⊢ volume {w | ‖w.2‖ < θ ‖w.1‖} ≤ oR ((γ * m) ^ 3 / ↑spins)
      rw [← setLIntegral_one, s0 (fun _ => 1) measurable_const]
      --> ⊢ oR V3 * ∫⁻ (x : Space), 1 * oR (f ‖x‖) ≤ oR ((γ * m) ^ 3 / ↑spins)
      simp only [one_mul]
      --> ⊢ oR V3 * ∫⁻ (x : Space), oR (f ‖x‖) ≤ oR ((γ * m) ^ 3 / ↑spins)
      rw [rad_int R0 cf.measurable _ (by fun_prop) (fun r _ => f0 r) fs (fun _ _ => rfl), ← ENNReal.ofReal_mul V.le, mul_pow, ← hγ, ← hm, ← mass]
      --> ⊢ oR (V3 * (4 * π * mass f R)) ≤ oR (↑spins * V3 * (4 * π * ω) / ↑spins)
      grw [fm]; apply le_of_eq; congr 1; /-> ⊢ V3 * (4 * π * ω) = ↑spins * V3 * (4 * π * ω) / ↑spins -/ field_simp)
    s1.le
    (by
      --> ⊢ oR (V3 * (V3 * (32 * π ^ 2 * (I / l)))) < ∫⁻ (w : Space × Space) (w' : Space × Space) in {w | ‖w.2‖ < θ ‖w.1‖}, oR ‖w.1 - w'.1‖⁻¹
      refine lt_of_lt_of_eq (b := oR (V3 * (V3 * (32 * π ^ 2 * I))))
        ((ENNReal.ofReal_lt_ofReal_iff (by positivity)).2 (by gcongr; exact div_lt_self I0 l1)) ?_
      --> ⊢ oR (V3 * (V3 * (32 * π ^ 2 * I))) = …
      simp only [fun x : Space => s0 (fun y => oR ‖x - y‖⁻¹) (by fun_prop)]
      --> ⊢ oR (V3 * (V3 * (32 * π ^ 2 * I))) = ∫⁻ (w : Space × Space) in {w | ‖w.2‖ < θ ‖w.1‖}, oR V3 * ∫⁻ (x : Space), oR ‖w.1 - x‖⁻¹ * oR (f ‖x‖)
      rw [lintegral_const_mul' _ _ (by finiteness), s0 (fun x => ∫⁻ y, oR ‖x - y‖⁻¹ * oR (f ‖y‖)) (by fun_prop),
        ENNReal.ofReal_mul V.le, ENNReal.ofReal_mul V.le, ← s2]
      --> ⊢ oR V3 * (oR V3 * DD fun x => f ‖x‖) = oR V3 * (oR V3 * ∫⁻ (x : Space), (∫⁻ (y : Space), oR ‖x - y‖⁻¹ * oR (f ‖y‖)) * oR (f ‖x‖))
      congr 2; refine lintegral_congr fun x => ?_
      --> x : Space  ⊢ ∫⁻ (y : Space), oR ((fun x => f ‖x‖) x * (fun x => f ‖x‖) y * ‖x - y‖⁻¹) = …
      rw [← lintegral_mul_const' _ _ (by finiteness)]
      --> ⊢ … = ∫⁻ (a : Space), oR ‖x - a‖⁻¹ * oR (f ‖a‖) * oR (f ‖x‖)
      refine lintegral_congr fun y => ?_
      --> y : Space
      --> ⊢ oR ((fun x => f ‖x‖) x * (fun x => f ‖x‖) y * ‖x - y‖⁻¹) = oR ‖x - y‖⁻¹ * oR (f ‖y‖) * oR (f ‖x‖)
      rw [← ENNReal.ofReal_mul' (f0 _), ← ENNReal.ofReal_mul' (f0 _)]; congr 1; /-> ⊢ (fun x => f ‖x‖) x * (fun x => f ‖x‖) y * ‖x - y‖⁻¹ = ‖x - y‖⁻¹ * f ‖y‖ * f ‖x‖ -/ ring)
    hb l1 l2
  --> this : b * ↑spins * (V3 * (V3 * (32 * π ^ 2 * (I / l)))) ≤ l ^ 2 * (4 * π * (γ * m) ^ 2 * (π * (4 * π * J)))
  grw [mul_pow, hb'] at this
  --> this : … ≤ l ^ 2 * (4 * π * (γ ^ 2 * (2 * b * γ)) * (π * (4 * π * J)))
  rw [eq_div_of_mul_eq V.ne' hγ, V3] at this
  --> this : b * (γ ^ 3 / (4 * π / 3)) * (4 * π / 3 * (4 * π / 3 * (32 * π ^ 2 * (I / l)))) ≤ …
  field_simp at this; /-> this : 32 * I ≤ 4 * 3 * l ^ 3 * 2 * J -/ linarith

end Star3
end

noncomputable section
open MeasureTheory Set Function Filter Metric Real
open scoped ENNReal Topology RealInnerProductSpace
namespace Star3

/-! ## The Lane–Emden equation gives the critical mass -/

lemma mono_of {f f' : ℝ → ℝ} {a b : ℝ} (hc : ContinuousOn f (Icc a b)) (hd : ∀ x ∈ Ioo a b, HasDerivAt f (f' x) x)
    (h : ∀ x ∈ Ioo a b, 0 ≤ f' x) : MonotoneOn f (Icc a b) :=
  monotoneOn_of_hasDerivWithinAt_nonneg (convex_Icc a b) hc
    (by rw [interior_Icc]; exact fun x hx => (hd x hx).hasDerivWithinAt) (by rwa [interior_Icc])

lemma le_of_deriv {f f' : ℝ → ℝ} {a b : ℝ} (hab : a ≤ b) (hd : ∀ x ∈ Ioo a b, HasDerivAt f (f' x) x)
    (hc : Continuous f) (h : ∀ x ∈ Ioo a b, 0 ≤ f' x) : f a ≤ f b :=
  mono_of hc.continuousOn hd h ⟨le_rfl, hab⟩ ⟨hab, le_rfl⟩ hab

lemma barrier {f f' g g' : ℝ → ℝ} {a b : ℝ} (hf : ∀ x ∈ Ioo a b, HasDerivAt f (f' x) x) (hg : ∀ x, HasDerivAt g (g' x) x)
    (hc : Continuous f) (h0 : |f a| ≤ g a) (h : ∀ x ∈ Ioo a b, |f' x| ≤ g' x) : ∀ x ∈ Icc a b, |f x| ≤ g x := by
  intro x hx
  --> x : ℝ;  hx : x ∈ Icc a b
  have cg : Continuous g := continuous_iff_continuousAt.2 fun x => (hg x).continuousAt
  have ha : a ∈ Icc a b := ⟨le_rfl, hx.1.trans hx.2⟩
  have h1 := mono_of (by fun_prop) (fun x hx => (hg x).fun_sub (hf x hx)) (fun x hx => by linarith [abs_le.1 (h x hx)]) ha hx hx.1
  --> h1 : (fun i => g i - f i) a ≤ (fun i => g i - f i) x
  have h2 := mono_of (by fun_prop) (fun x hx => (hg x).fun_add (hf x hx)) (fun x hx => by linarith [abs_le.1 (h x hx)]) ha hx hx.1
  --> h2 : (fun i => g i + f i) a ≤ (fun i => g i + f i) x
  beta_reduce at h1 h2
  --> h1 : g a - f a ≤ g x - f x;  h2 : g a + f a ≤ g x + f x
  rw [abs_le] at h0 ⊢; /-> h0 : -g a ≤ f a ∧ f a ≤ g a  ⊢ -g x ≤ f x ∧ f x ≤ g x -/ constructor <;> linarith

lemma zero_of_deriv {f f' : ℝ → ℝ} {a b : ℝ} (hf : ∀ x ∈ Ioo a b, HasDerivAt f (f' x) x)
    (hc : Continuous f) (h0 : f a = 0) (h : ∀ x ∈ Ioo a b, f' x = 0) : ∀ x ∈ Icc a b, f x = 0 := fun x hx =>
  abs_nonpos_iff.1 (barrier hf (fun x => hasDerivAt_const x 0) hc (by simp [h0]) (fun x hx => by simp [h x hx]) x hx)

lemma inverse {f f' : ℝ → ℝ} {a b : ℝ} (hab : a ≤ b) (hc : ContinuousOn f (Icc a b)) (hd : ∀ x ∈ Ioo a b, HasDerivAt f (f' x) x)
    (h : ∀ x ∈ Ioo a b, 0 < f' x) : ∃ g : ℝ → ℝ, Continuous g ∧ (∀ y, g y ∈ Icc a b) ∧ (∀ x ∈ Icc a b, g (f x) = x) ∧
      ∀ y ∈ Icc (f a) (f b), f (g y) = y := by
  have sm : StrictMonoOn f (Icc a b) := strictMonoOn_of_hasDerivWithinAt_pos (convex_Icc a b) hc
    (by rw [interior_Icc]; exact fun x hx => (hd x hx).hasDerivWithinAt) (by rwa [interior_Icc])
  have ce : Topology.IsClosedEmbedding fun x : Icc a b => f x :=
    (hc.comp_continuous continuous_subtype_val Subtype.prop).isClosedEmbedding fun x y h => Subtype.ext (sm.injOn x.2 y.2 h)
  obtain ⟨g, hg⟩ := ContinuousMap.exists_extension' ce (⟨Subtype.val, by fun_prop⟩ : C(Icc a b, ℝ))
  --> g : C(ℝ, ℝ);  hg : (⇑g ∘ fun x => f ↑x) = ⇑{ toFun := Subtype.val, continuous_toFun := ⋯ }
  have e : ∀ x ∈ Icc a b, (projIcc a b hab (g (f x)) : ℝ) = x := fun x hx => by
    --> x : ℝ;  hx : x ∈ Icc a b  ⊢ ↑(projIcc a b hab (g (f x))) = x
    rw [show g (f x) = x from congrFun hg ⟨x, hx⟩, projIcc_of_mem _ hx]
  refine ⟨fun y => projIcc a b hab (g y), by fun_prop, fun y => Subtype.prop _, e, fun y hy => ?_⟩
  --> y : ℝ;  hy : y ∈ Icc (f a) (f b)  ⊢ f ((fun y => ↑(projIcc a b hab (g y))) y) = y
  obtain ⟨x, hx, rfl⟩ := intermediate_value_Icc hab hc hy
  --> x : ℝ;  hx : x ∈ Icc a b;  hy : f x ∈ Icc (f a) (f b)
  --> ⊢ f ((fun y => ↑(projIcc a b hab (g y))) (f x)) = f x
  exact congrArg f (e x hx)

/-- `θ` solves the Lane–Emden equation up to the radius `R`, and `m` is its mass. -/
structure Emden (θ m : ℝ → ℝ) (R : ℝ) : Prop where
  cθ : Continuous θ
  cm : Continuous m
  m0 : m 0 = 0
  dθ : ∀ r ∈ Ioo 0 R, HasDerivAt θ (-m r / r ^ 2) r
  dm : ∀ r ∈ Ioo 0 R, HasDerivAt m (θ r ^ 3 * r ^ 2) r

lemma prim {f : ℝ → ℝ} (hf : Continuous f) :
    ∃ F : ℝ → ℝ, Continuous F ∧ F 0 = 0 ∧ (∀ r, HasDerivAt F (f r) r) ∧ ∀ r, ∫ x in 0..r, f x = F r :=
  have d := fun r => (hf.integral_hasStrictDerivAt 0 r).hasDerivAt
  ⟨_, continuous_iff_continuousAt.2 fun r => (d r).continuousAt, by simp, d, fun _ => rfl⟩

theorem calibrate {θ m : ℝ → ℝ} {ξ : ℝ} (h : Emden θ m ξ) (ξ0 : 0 < ξ) (pos : ∀ r ∈ Ioo 0 ξ, 0 < θ r) : RadIneq (m ξ) := by
  obtain ⟨cθ, cm, m0, dθ, dm⟩ := h
  --> cθ : Continuous θ;  cm : Continuous m;  m0 : m 0 = 0
  --> dθ : ∀ r ∈ Ioo 0 ξ, HasDerivAt θ (-m r / r ^ 2) r
  --> dm : ∀ r ∈ Ioo 0 ξ, HasDerivAt m (θ r ^ 3 * r ^ 2) r
  obtain ⟨g, cg, g1, g2, g3⟩ := inverse ξ0.le cm.continuousOn dm fun r hr => by have := pos r hr; have := hr.1; /-> r : ℝ;  hr : r ∈ Ioo 0 ξ;  this✝ : 0 < θ r;  this : 0 < r  ⊢ 0 < θ r ^ 3 * r ^ 2 -/ positivity
  --> g : ℝ → ℝ;  cg : Continuous g;  g1 : ∀ (y : ℝ), g y ∈ Icc 0 ξ;  g2 : ∀ x ∈ Icc 0 ξ, g (m x) = x
  --> g3 : ∀ y ∈ Icc (m 0) (m ξ), m (g y) = y
  obtain ⟨G, cG, G0, dG, -⟩ := prim (f := fun x => g x * θ (g x) - x) (by fun_prop)
  --> G : ℝ → ℝ;  cG : Continuous G;  G0 : G 0 = 0;  dG : ∀ (r : ℝ), HasDerivAt G (g r * θ (g r) - r) r
  have e := zero_of_deriv (fun r hr => ((dG _).comp r (dm r hr)).fun_sub ((((hasDerivAt_id' r).fun_mul (dθ r hr)).fun_pow 4).div_const 4))
    (by fun_prop) (by simp [m0, G0]) (fun r hr => by
      --> r : ℝ;  hr : r ∈ Ioo 0 ξ
      --> ⊢ (g (m r) * θ (g (m r)) - m r) * (θ r ^ 3 * r ^ 2) - ↑4 * (r * θ r) ^ (4 - 1) * (1 * θ r + r * (-m r / r ^ 2)) / 4 = 0
      have := hr.1; rw [g2 r (Ioo_subset_Icc_self hr)]; norm_num; field_simp; /-> this : 0 < r  ⊢ r ^ 2 * θ r ^ 3 * (r * θ r - m r - (r * θ r + -m r)) = 0 -/ ring)
  --> e : ∀ x ∈ Icc 0 ξ, (G ∘ m) x - (x * θ x) ^ 4 / 4 = 0
  intro f R R0 cf f0 _ fm
  --> f : ℝ → ℝ;  R : ℝ;  R0 : 0 ≤ R;  cf : Continuous f;  f0 : ∀ (r : ℝ), 0 ≤ f r
  --> a✝ : ∀ (r : ℝ), R ≤ r → f r = 0;  fm : mass f R ≤ m ξ
  --> ⊢ ∫ (r : ℝ) in 0..R, mass f r * f r * r ≤ 3 / 4 * ∫ (r : ℝ) in 0..R, f r ^ (4 / 3) * r ^ 2
  have cM := mass_cont cf
  --> cM : Continuous (mass f)
  have M0 : mass f 0 = 0 := by simp [mass]
  have eG : ∀ r ∈ Icc 0 R, G (mass f r) = (g (mass f r) * θ (g (mass f r))) ^ 4 / 4 := fun r hr => by
    --> r : ℝ;  hr : r ∈ Icc 0 R  ⊢ G (mass f r) = (g (mass f r) * θ (g (mass f r))) ^ 4 / 4
    have := e _ (g1 (mass f r))
    --> this : (G ∘ m) (g (mass f r)) - (g (mass f r) * θ (g (mass f r))) ^ 4 / 4 = 0
    rw [comp_apply, g3 _ ⟨m0.trans_le (mass_nonneg f0 hr.1), (le_of_deriv hr.2 (fun r _ => mass_deriv cf r) cM
      fun r _ => mul_nonneg (f0 r) (sq_nonneg r)).trans fm⟩] at this
    --> this : G (mass f r) - (g (mass f r) * θ (g (mass f r))) ^ 4 / 4 = 0
    linarith
  obtain ⟨A, cA, A0, dA, eA⟩ := prim (f := fun r => mass f r * f r * r) (by fun_prop)
  --> A : ℝ → ℝ;  cA : Continuous A;  A0 : A 0 = 0;  dA : ∀ (r : ℝ), HasDerivAt A (mass f r * f r * r) r
  --> eA : ∀ (r : ℝ), ∫ (x : ℝ) in 0..r, mass f x * f x * x = A r
  obtain ⟨B, cB, B0, dB, eB⟩ := prim (f := fun r => f r ^ (4 / 3 : ℝ) * r ^ 2)
    ((cf.rpow_const fun _ => .inr (by norm_num)).mul (by fun_prop))
  --> B : ℝ → ℝ;  cB : Continuous B;  B0 : B 0 = 0;  dB : ∀ (r : ℝ), HasDerivAt B (f r ^ (4 / 3) * r ^ 2) r
  --> eB : ∀ (r : ℝ), ∫ (x : ℝ) in 0..r, f x ^ (4 / 3) * x ^ 2 = B r
  have d := fun r => (dG _).comp r (mass_deriv cf r)
  --> d : ∀ (r : ℝ), HasDerivAt (G ∘ mass f) ((g (mass f r) * θ (g (mass f r)) - mass f r) * (f r * r ^ 2)) r
  have c : Continuous fun r => (G ∘ mass f) r / r := continuous_iff_continuousAt.2 fun r => by
    --> r : ℝ  ⊢ ContinuousAt (fun r => (G ∘ mass f) r / r) r
    rcases eq_or_ne r 0 with rfl | hr
    --> ⊢ ContinuousAt (fun r => (G ∘ mass f) r / r) 0
    · rw [continuousAt_iff_punctured_nhds]; /-> ⊢ Tendsto (fun r => (G ∘ mass f) r / r) (𝓝[≠] 0) (𝓝 ((G ∘ mass f) 0 / 0)) -/ simpa [M0, G0, inv_mul_eq_div] using (d 0).tendsto_slope_zero
    --> hr : r ≠ 0
    · exact (d r).continuousAt.div continuousAt_id hr
  have := le_of_deriv R0 (fun r hr => (((dB r).const_mul (3 / 4)).fun_sub (dA r)).fun_sub ((d r).fun_div (hasDerivAt_id' r) hr.1.ne'))
    (.sub (by fun_prop) c) fun r hr => by
      --> r : ℝ;  hr : r ∈ Ioo 0 R
      --> ⊢ 0 ≤ 3 / 4 * (f r ^ (4 / 3) * r ^ 2) - mass f r * f r * r - ((g (mass f r) * θ (g (mass f r)) - mass f r) * (f r * r ^ 2) * r - (G ∘ mass f) r * 1) / r ^ 2
      obtain ⟨t, t0, ht⟩ : ∃ t, 0 ≤ t ∧ t ^ 3 = f r := ⟨_, rpow_nonneg (f0 r) _, rpow_inv_natCast_pow (f0 r) three_ne_zero⟩
      have := hr.1
      --> this : 0 < r
      rw [comp_apply, eG r (Ioo_subset_Icc_self hr), ← ht, ← rpow_natCast_mul t0, show ((3 : ℕ) * (4 / 3) : ℝ) = (4 : ℕ) by norm_num, rpow_natCast]
      --> ⊢ 0 ≤ 3 / 4 * (t ^ 4 * r ^ 2) - mass f r * t ^ 3 * r - (… * (t ^ 3 * r ^ 2) * r - (g (mass f r) * θ (g (mass f r))) ^ 4 / 4 * 1) / r ^ 2
      generalize g (mass f r) * θ (g (mass f r)) = y
      --> y : ℝ  ⊢ 0 ≤ … - ((y - mass f r) * (t ^ 3 * r ^ 2) * r - y ^ 4 / 4 * 1) / r ^ 2
      refine (show 0 ≤ (t * r - y) ^ 2 * ((t * r + y) ^ 2 + 2 * (t * r) ^ 2) / (4 * r ^ 2) by positivity).trans_eq ?_
      --> ⊢ (t * r - y) ^ 2 * ((t * r + y) ^ 2 + 2 * (t * r) ^ 2) / (4 * r ^ 2) = …
      field_simp; /-> ⊢ (t * r - y) ^ 2 * ((t * r + y) ^ 2 + t ^ 2 * r ^ 2 * 2) = t ^ 3 * r ^ 3 * (t * r * 3 - 4 * mass f r) - (t ^ 3 * r ^ 3 * 4 * (y - mass f r) - y ^ 4) -/ ring
  --> this : 3 / 4 * B 0 - A 0 - (G ∘ mass f) 0 / 0 ≤ 3 / 4 * B R - A R - (G ∘ mass f) R / R
  have p : 0 ≤ G (mass f R) / R := by rw [eG R ⟨R0, le_rfl⟩]; /-> ⊢ 0 ≤ (g (mass f R) * θ (g (mass f R))) ^ 4 / 4 / R -/ positivity
  simp only [A0, B0, div_zero, comp_apply] at this
  --> this : 3 / 4 * 0 - 0 - 0 ≤ 3 / 4 * B R - A R - G (mass f R) / R
  rw [eA, eB]; /-> ⊢ A R ≤ 3 / 4 * B R -/ linarith

theorem optimal {θ m : ℝ → ℝ} {ξ ω : ℝ} (h : Emden θ m ξ) (ξ0 : 0 < ξ) (pos : ∀ r ∈ Ioo 0 ξ, 0 < θ r) (z : θ ξ = 0) (mp : 0 < m ξ)
    (hω : RadIneq ω) : ω ≤ m ξ := by
  obtain ⟨cθ, cm, m0, dθ, dm⟩ := h
  --> cθ : Continuous θ;  cm : Continuous m;  m0 : m 0 = 0
  --> dθ : ∀ r ∈ Ioo 0 ξ, HasDerivAt θ (-m r / r ^ 2) r
  --> dm : ∀ r ∈ Ioo 0 ξ, HasDerivAt m (θ r ^ 3 * r ^ 2) r
  by_contra! hc
  --> hc : m ξ < ω  ⊢ False
  obtain ⟨t, t1, ht⟩ : ∃ t > (1 : ℝ), t ^ 3 * m ξ < ω := (ContinuousAt.eventually_lt (by fun_prop) (by fun_prop) (by simpa)).exists_gt
  have t0 : 0 < t := by linarith
  obtain ⟨f, cf, f0, fs, ef⟩ : ∃ f : ℝ → ℝ, Continuous f ∧ (∀ r, 0 ≤ f r) ∧ (∀ r, ξ ≤ r → f r = 0) ∧ ∀ r ∈ Ioo 0 ξ, f r = (t * θ r) ^ 3 :=
    ⟨fun r => (t * |θ (min r ξ)|) ^ 3, by fun_prop, fun r => by positivity, fun r hr => by simp [hr, z],
      fun r hr => by simp [hr.2.le, abs_of_pos (pos r hr)]⟩
  have cM := mass_cont cf
  --> cM : Continuous (mass f)
  have e := zero_of_deriv (fun r hr => (mass_deriv cf r).fun_sub ((dm r hr).const_mul (t ^ 3))) (by fun_prop) (by simp [mass, m0])
    fun r hr => by rw [ef r hr]; /-> r : ℝ;  hr : r ∈ Ioo 0 ξ  ⊢ (t * θ r) ^ 3 * r ^ 2 - t ^ 3 * (θ r ^ 3 * r ^ 2) = 0 -/ ring
  --> e : ∀ x ∈ Icc 0 ξ, mass f x - t ^ 3 * m x = 0
  simp only [sub_eq_zero] at e
  --> e : ∀ x ∈ Icc 0 ξ, mass f x = t ^ 3 * m x
  have := hω f ξ ξ0.le cf f0 fs (by rw [e ξ ⟨ξ0.le, le_rfl⟩]; /-> ⊢ t ^ 3 * m ξ ≤ ω -/ exact ht.le)
  --> this : ∫ (r : ℝ) in 0..ξ, mass f r * f r * r ≤ 3 / 4 * ∫ (r : ℝ) in 0..ξ, f r ^ (4 / 3) * r ^ 2
  have c4 : Continuous fun r => f r ^ (4 / 3 : ℝ) * r ^ 2 := (cf.rpow_const fun _ => .inr (by norm_num)).mul (by fun_prop)
  have p := intervalIntegral.intervalIntegral_pos_of_pos_on (c4.intervalIntegrable 0 ξ)
    (fun r hr => by have := pos r hr; have := hr.1; rw [ef r hr]; positivity) ξ0
  --> p : 0 < ∫ (x : ℝ) in 0..ξ, f x ^ (4 / 3) * x ^ 2
  obtain ⟨A, cA, A0, dA, eA⟩ := prim (f := fun r => mass f r * f r * r) (by fun_prop)
  --> A : ℝ → ℝ;  cA : Continuous A;  A0 : A 0 = 0;  dA : ∀ (r : ℝ), HasDerivAt A (mass f r * f r * r) r
  --> eA : ∀ (r : ℝ), ∫ (x : ℝ) in 0..r, mass f x * f x * x = A r
  obtain ⟨B, cB, B0, dB, eB⟩ := prim c4
  --> B : ℝ → ℝ;  cB : Continuous B;  B0 : B 0 = 0;  dB : ∀ (r : ℝ), HasDerivAt B (f r ^ (4 / 3) * r ^ 2) r
  --> eB : ∀ (r : ℝ), ∫ (x : ℝ) in 0..r, f x ^ (4 / 3) * x ^ 2 = B r
  have v := zero_of_deriv (fun r hr => (((dB r).const_mul (3 / 4 * t ^ 2)).fun_sub (dA r)).fun_sub
    (((hasDerivAt_pow 3 r).fun_mul ((dθ r hr).fun_pow 4)).const_mul (t ^ 6 / 4))) (by fun_prop) (by simp [A0, B0]) (fun r hr => by
      --> r : ℝ;  hr : r ∈ Ioo 0 ξ
      --> ⊢ 3 / 4 * t ^ 2 * (f r ^ (4 / 3) * r ^ 2) - mass f r * f r * r - t ^ 6 / 4 * (↑3 * r ^ (3 - 1) * θ r ^ 4 + r ^ 3 * (↑4 * θ r ^ (4 - 1) * (-m r / r ^ 2))) = 0
      have := pos r hr; have := hr.1
      --> this✝ : 0 < θ r;  this : 0 < r
      rw [e r (Ioo_subset_Icc_self hr), ef r hr, ← rpow_natCast_mul (by positivity)]; norm_num; field_simp; ring) ξ ⟨ξ0.le, le_rfl⟩
  --> v : 3 / 4 * t ^ 2 * B ξ - A ξ - t ^ 6 / 4 * (ξ ^ 3 * θ ξ ^ 4) = 0
  rw [eA, eB] at this; rw [eB] at p; rw [z] at v
  --> p : 0 < B ξ;  this : A ξ ≤ 3 / 4 * B ξ
  --> v : 3 / 4 * t ^ 2 * B ξ - A ξ - t ^ 6 / 4 * (ξ ^ 3 * 0 ^ 4) = 0
  nlinarith [mul_pos p (show 0 < t ^ 2 - 1 by nlinarith)]

def clip (B x : ℝ) : ℝ := max (-B) (min B x)
lemma clip_abs {B : ℝ} (h : 0 ≤ B) (x : ℝ) : |clip B x| ≤ B := abs_le.2 ⟨le_max_left _ _, max_le (by linarith) (min_le_left _ _)⟩
lemma clip_eq {B x : ℝ} (h : |x| ≤ B) : clip B x = x := by simp [clip, (abs_le.1 h).1, (abs_le.1 h).2]
lemma clip_lip (B x y : ℝ) : |clip B x - clip B y| ≤ |x - y| := by
  simpa [Real.dist_eq, clip] using ((LipschitzWith.id.const_min B).const_max (-B)).dist_le_mul x y
@[fun_prop] lemma clip_cont (B : ℝ) : Continuous (clip B) := by unfold clip; fun_prop

lemma picard (a : ℝ) : ∃ y p : ℝ → ℝ, Continuous y ∧ Continuous p ∧ y 0 = 0 ∧ p 0 = a ∧
    ∀ r ∈ Ico (0 : ℝ) 2, HasDerivAt y (clip 9999 (p r)) r ∧ HasDerivAt p (-r * clip 8 (y r / r) ^ 3) r := by
  have c8 := clip_abs (B := 8) (by norm_num)
  --> c8 : ∀ (x : ℝ), |clip 8 x| ≤ 8
  have h : IsPicardLindelof (fun r (v : ℝ × ℝ) => (clip 9999 v.2, -r * clip 8 (v.1 / r) ^ 3)) (tmin := -2) (tmax := 2)
      ⟨0, by norm_num⟩ (0, a) 20000 0 9999 192 := by
    refine ⟨fun r _ => .of_dist_le_mul fun u _ v _ => max_le ?_ ?_, fun v _ => (continuous_const.prodMk ?_).continuousOn,
      fun r hr v _ => max_le (clip_abs (by norm_num) _) ?_, by norm_num⟩
    --> r : ℝ;  x✝² : r ∈ Icc (-2) 2;  u : ℝ × ℝ;  x✝¹ : u ∈ closedBall (0, a) ↑20000;  v : ℝ × ℝ
    --> x✝ : v ∈ closedBall (0, a) ↑20000
    --> ⊢ dist (clip 9999 u.2, -r * clip 8 (u.1 / r) ^ 3).1 ….1 ≤ ↑192 * dist u v
    · exact (clip_lip _ _ _).trans ((le_max_right _ _).trans (le_mul_of_one_le_left (dist_nonneg (x := u) (y := v)) (by norm_num)))
    --> r : ℝ;  x✝² : r ∈ Icc (-2) 2;  u : ℝ × ℝ;  x✝¹ : u ∈ closedBall (0, a) ↑20000;  v : ℝ × ℝ
    --> x✝ : v ∈ closedBall (0, a) ↑20000
    --> ⊢ dist (clip 9999 u.2, -r * clip 8 (u.1 / r) ^ 3).2 ….2 ≤ ↑192 * dist u v
    · rcases eq_or_ne r 0 with rfl | hr
      --> x✝ : 0 ∈ Icc (-2) 2
      --> ⊢ dist (clip 9999 u.2, -0 * clip 8 (u.1 / 0) ^ 3).2 (clip 9999 v.2, -0 * clip 8 (v.1 / 0) ^ 3).2 ≤ ↑192 * dist u v
      · simp
      --> hr : r ≠ 0
      refine le_trans ?_ (mul_le_mul_of_nonneg_left (le_max_left _ _) (by norm_num))
      --> ⊢ … ≤ ↑192 * dist u.1 v.1
      simp only [Real.dist_eq]
      --> ⊢ |-r * clip 8 (u.1 / r) ^ 3 - -r * clip 8 (v.1 / r) ^ 3| ≤ ↑192 * |u.1 - v.1|
      grw [← mul_sub, abs_mul, abs_pow_sub_pow_le, clip_lip, c8, c8, ← sub_div, abs_div, abs_neg]
      --> ⊢ |r| * (|u.1 - v.1| / |r| * ↑3 * max 8 8 ^ (3 - 1)) ≤ ↑192 * |u.1 - v.1|
      norm_num; apply le_of_eq; field_simp; /-> ⊢ |u.1 - v.1| * 3 * 64 = |u.1 - v.1| * 192 -/ ring
    --> v : ℝ × ℝ;  x✝ : v ∈ closedBall (0, a) ↑20000  ⊢ Continuous fun x => -x * clip 8 (v.1 / x) ^ 3
    · refine continuous_iff_continuousAt.2 fun r => ?_
      --> r : ℝ  ⊢ ContinuousAt (fun x => -x * clip 8 (v.1 / x) ^ 3) r
      rcases eq_or_ne r 0 with rfl | hr
      --> ⊢ ContinuousAt (fun x => -x * clip 8 (v.1 / x) ^ 3) 0
      · rw [ContinuousAt, neg_zero, zero_mul]
        --> ⊢ Tendsto (fun x => -x * clip 8 (v.1 / x) ^ 3) (𝓝 0) (𝓝 0)
        exact (continuous_neg.tendsto' 0 0 neg_zero).zero_mul_isBoundedUnder_le (isBoundedUnder_of ⟨8 ^ 3, fun x => by
          --> x : ℝ  ⊢ ((fun x => ‖x‖) ∘ fun x => clip 8 (v.1 / x) ^ 3) x ≤ 8 ^ 3
          grw [comp_apply, norm_pow, norm_eq_abs, c8]⟩)
      --> hr : r ≠ 0
      · fun_prop (disch := assumption)
    --> r : ℝ;  hr : r ∈ Icc (-2) 2;  v : ℝ × ℝ;  x✝ : v ∈ closedBall (0, a) ↑20000
    --> ⊢ ‖(clip 9999 v.2, -r * clip 8 (v.1 / r) ^ 3).2‖ ≤ ↑9999
    · dsimp only; grw [norm_eq_abs, abs_mul, abs_pow, c8, abs_neg, abs_le.2 hr]; /-> ⊢ 2 * 8 ^ 3 ≤ ↑9999 -/ norm_num
  obtain ⟨α, h0, hd⟩ := h.exists_eq_forall_mem_Icc_hasDerivWithinAt₀
  --> α : ℝ → ℝ × ℝ;  h0 : α ↑⟨0, ⋯⟩ = (0, a)
  --> hd : ∀ t ∈ Icc (-2) 2, HasDerivWithinAt α (clip 9999 (α t).2, -t * clip 8 ((α t).1 / t) ^ 3) (Icc (-2) 2) t
  have c : Continuous fun r => α (clip 2 r) := ContinuousOn.comp_continuous (fun r hr => (hd r hr).continuousWithinAt) (clip_cont 2)
    fun r => abs_le.1 (clip_abs two_pos.le r)
  have z : α (clip 2 0) = (0, a) := by rwa [clip_eq (by simp)]
  refine ⟨_, _, c.fst, c.snd, congrArg Prod.fst z, congrArg Prod.snd z, fun r hr => ?_⟩
  --> r : ℝ;  hr : r ∈ Ico 0 2
  --> ⊢ HasDerivAt (fun x => (α (clip 2 x)).1) (clip 9999 (α (clip 2 r)).2) r ∧ HasDerivAt (fun x => (α (clip 2 x)).2) (-r * clip 8 ((α (clip 2 r)).1 / r) ^ 3) r
  have n : Icc (-2) 2 ∈ 𝓝 r := Icc_mem_nhds (by linarith [hr.1]) hr.2
  have := ((hd r (mem_of_mem_nhds n)).hasDerivAt n).congr_of_eventuallyEq (f₁ := fun r => α (clip 2 r))
    (eventually_of_mem n fun x hx => congrArg α (clip_eq (abs_le.2 hx)))
  --> this : HasDerivAt (fun r => α (clip 2 r)) (clip 9999 (α r).2, -r * clip 8 ((α r).1 / r) ^ 3) r
  rw [clip_eq (B := 2) (x := r) (abs_le.2 ⟨by linarith [hr.1], hr.2.le⟩)]
  --> ⊢ HasDerivAt (fun x => (α (clip 2 x)).1) (clip 9999 (α r).2) r ∧ HasDerivAt (fun x => (α (clip 2 x)).2) (-r * clip 8 ((α r).1 / r) ^ 3) r
  exact ⟨(ContinuousLinearMap.fst ℝ ℝ ℝ).hasFDerivAt.comp_hasDerivAt r this, (ContinuousLinearMap.snd ℝ ℝ ℝ).hasFDerivAt.comp_hasDerivAt r this⟩

lemma emden_exists {a : ℝ} (a0 : 0 < a) (a7 : a ≤ 7) : ∃ θ m p, Emden θ m 2 ∧ θ 0 = a ∧ (∀ r ∈ Icc 0 2, |θ r| ≤ 7) ∧
    Continuous p ∧ ∀ r, m r = r * p r := by
  obtain ⟨y, p, cy, cp, y0, p0, d⟩ := picard a
  --> y p : ℝ → ℝ;  cy : Continuous y;  cp : Continuous p;  y0 : y 0 = 0;  p0 : p 0 = a
  --> d : ∀ r ∈ Ico 0 2, HasDerivAt y (clip 9999 (p r)) r ∧ HasDerivAt p (-r * clip 8 (y r / r) ^ 3) r
  have c8 := clip_abs (B := 8) (by norm_num)
  --> c8 : ∀ (x : ℝ), |clip 8 x| ≤ 8
  have pb := barrier (fun r hr => (d r (Ioo_subset_Ico_self hr)).2) (fun r => ((hasDerivAt_id' r).const_mul 1024).const_add 7) cp
    (by simpa [p0, abs_of_pos a0]) fun r hr => by grw [abs_mul, abs_pow, c8, abs_neg, abs_of_pos hr.1, hr.2]; /-> r : ℝ;  hr : r ∈ Ioo 0 2  ⊢ 2 * 8 ^ 3 ≤ 1024 * 1 -/ norm_num
  --> pb : ∀ x ∈ Icc 0 2, |p x| ≤ 7 + 1024 * x
  have dy : ∀ r ∈ Ico (0 : ℝ) 2, HasDerivAt y (p r) r := fun r hr =>
    (d r hr).1.congr_deriv (clip_eq (by linarith [pb r (Ico_subset_Icc_self hr), hr.2]))
  have dy0 := dy 0 (by simp)
  --> dy0 : HasDerivAt y (p 0) 0
  obtain ⟨θ, cθ, θ0, eθ⟩ : ∃ θ : ℝ → ℝ, Continuous θ ∧ θ 0 = a ∧ ∀ r ≠ 0, θ r = y r / r :=
    ⟨dslope y 0, continuousOn_univ.1 ((continuousOn_dslope univ_mem).2 ⟨cy.continuousOn, dy0.differentiableAt⟩),
      by simp [dy0.deriv, p0], fun r hr => by simp [dslope_of_ne _ hr, slope_def_field, y0]⟩
  obtain ⟨m, em⟩ : ∃ m : ℝ → ℝ, m = fun r => r * (θ r - p r) := ⟨_, rfl⟩
  have cm : Continuous m := by rw [em]; /-> ⊢ Continuous fun r => r * (θ r - p r) -/ fun_prop
  have m0 : m 0 = 0 := by simp [em]
  have dθ : ∀ r ∈ Ioo (0 : ℝ) 2, HasDerivAt θ (-m r / r ^ 2) r := fun r hr => by
    --> r : ℝ;  hr : r ∈ Ioo 0 2  ⊢ HasDerivAt θ (-m r / r ^ 2) r
    have := hr.1.ne'
    --> this : r ≠ 0
    refine (((dy r (Ioo_subset_Ico_self hr)).fun_div (hasDerivAt_id' r) this).congr_of_eventuallyEq ((eventually_ne_nhds this).mono eθ)).congr_deriv ?_
    --> ⊢ (p r * r - y r * 1) / r ^ 2 = -m r / r ^ 2
    simp only [em, eθ r this]; field_simp; /-> ⊢ p r * r - y r = -(y r - p r * r) -/ ring
  have dm : ∀ r ∈ Ioo (0 : ℝ) 2, HasDerivAt m (clip 8 (θ r) ^ 3 * r ^ 2) r := fun r hr => by
    --> r : ℝ;  hr : r ∈ Ioo 0 2  ⊢ HasDerivAt m (clip 8 (θ r) ^ 3 * r ^ 2) r
    have := hr.1.ne'
    --> this : r ≠ 0
    rw [em]
    --> ⊢ HasDerivAt (fun r => r * (θ r - p r)) (clip 8 (θ r) ^ 3 * r ^ 2) r
    refine ((hasDerivAt_id' r).fun_mul ((dθ r hr).fun_sub (d r (Ioo_subset_Ico_self hr)).2)).congr_deriv ?_
    --> ⊢ 1 * (θ r - p r) + r * (-m r / r ^ 2 - -r * clip 8 (y r / r) ^ 3) = clip 8 (θ r) ^ 3 * r ^ 2
    simp only [em, ← eθ r this]; field_simp; /-> ⊢ θ r - p r + (-(θ r - p r) - -(r ^ 2 * clip 8 (θ r) ^ 3)) = r ^ 2 * clip 8 (θ r) ^ 3 -/ ring
  have mb := barrier dm (fun r => (hasDerivAt_pow 3 r).const_mul 512) cm (by simp [m0]) fun r hr => by
    --> r : ℝ;  hr : r ∈ Ioo 0 2  ⊢ |clip 8 (θ r) ^ 3 * r ^ 2| ≤ 512 * (↑3 * r ^ (3 - 1))
    grw [abs_mul, abs_pow, c8]; norm_num; /-> ⊢ r ^ 2 ≤ 3 * r ^ 2 -/ nlinarith
  --> mb : ∀ x ∈ Icc 0 2, |m x| ≤ 512 * x ^ 3
  have c : ContinuousOn (fun r => m r / r ^ 2) (Icc 0 2) := fun r hr => by
    --> r : ℝ;  hr : r ∈ Icc 0 2  ⊢ ContinuousWithinAt (fun r => m r / r ^ 2) (Icc 0 2) r
    rcases eq_or_ne r 0 with rfl | h
    --> hr : 0 ∈ Icc 0 2  ⊢ ContinuousWithinAt (fun r => m r / r ^ 2) (Icc 0 2) 0
    · rw [ContinuousWithinAt, m0, zero_div]
      --> ⊢ Tendsto (fun r => m r / r ^ 2) (𝓝[Icc 0 2] 0) (𝓝 0)
      refine squeeze_zero_norm' (a := fun r => 512 * r) (eventually_nhdsWithin_of_forall fun r hr => ?_)
        (tendsto_nhdsWithin_of_tendsto_nhds (Continuous.tendsto' (by fun_prop) _ _ (by simp)))
      --> hr : r ∈ Icc 0 2  ⊢ ‖m r / r ^ 2‖ ≤ 512 * r
      rw [norm_eq_abs, abs_div, abs_sq]
      --> ⊢ |m r| / r ^ 2 ≤ 512 * r
      exact div_le_of_le_mul₀ (sq_nonneg _) (by linarith [hr.1]) (by linarith [mb r hr])
    --> h : r ≠ 0
    · exact (cm.continuousAt.div (by fun_prop) (by positivity)).continuousWithinAt
  obtain ⟨F, cF, -, dF, -⟩ := prim (f := fun x => clip 8 x ^ 3) (by fun_prop)
  --> F : ℝ → ℝ;  cF : Continuous F;  dF : ∀ (r : ℝ), HasDerivAt F (clip 8 r ^ 3) r
  have en := mono_of (((c.pow 2).div_const 2).add (cF.comp cθ).continuousOn).neg
    (fun r hr => (((((dm r hr).fun_div (hasDerivAt_pow 2 r) (pow_ne_zero 2 hr.1.ne')).fun_pow 2).div_const 2).fun_add
      ((dF _).comp r (dθ r hr))).fun_neg) fun r hr => by
        --> r : ℝ;  hr : r ∈ Ioo 0 2
        --> ⊢ 0 ≤ -(↑2 * (m r / r ^ 2) ^ (2 - 1) * ((clip 8 (θ r) ^ 3 * r ^ 2 * r ^ 2 - m r * (↑2 * r ^ (2 - 1))) / (r ^ 2) ^ 2) / 2 + clip 8 (θ r) ^ 3 * (-m r / r ^ 2))
        have := hr.1; refine (show 0 ≤ 2 * m r ^ 2 / r ^ 5 by positivity).trans_eq ?_; norm_num; field_simp; /-> this : 0 < r  ⊢ 2 * m r ^ 2 = m r * (r ^ 3 * clip 8 (θ r) ^ 3 + -(r ^ 3 * clip 8 (θ r) ^ 3 - 2 * m r)) -/ ring
  --> en : MonotoneOn (-((fun x => ((fun r => m r / r ^ 2) ^ 2) x / 2) + F ∘ θ)) (Icc 0 2)
  have eF := zero_of_deriv (a := -8) (b := 8) (fun x _ => ((dF x).fun_sub ((hasDerivAt_pow 4 x).div_const 4)).sub_const (F (-8) - (-8) ^ 4 / 4))
    (by fun_prop) (sub_self _) fun x hx => by rw [clip_eq (abs_lt.2 hx).le]; /-> x : ℝ;  hx : x ∈ Ioo (-8) 8  ⊢ x ^ 3 - ↑4 * x ^ (4 - 1) / 4 = 0 -/ norm_num
  --> eF : ∀ x ∈ Icc (-8) 8, F x - x ^ 4 / 4 - (F (-8) - (-8) ^ 4 / 4) = 0
  have bd : ∀ r ∈ Icc (0 : ℝ) 2, |θ r| ≤ 7 := fun r hr => by
    --> r : ℝ;  hr : r ∈ Icc 0 2  ⊢ |θ r| ≤ 7
    have h : F (θ r) ≤ F a := by
      have := en ⟨le_rfl, two_pos.le⟩ hr hr.1
      --> this : (-((fun x => ((fun r => m r / r ^ 2) ^ 2) x / 2) + F ∘ θ)) 0 ≤ (-((fun x => ((fun r => m r / r ^ 2) ^ 2) x / 2) + F ∘ θ)) r
      simp [θ0] at this; /-> this : (m r / r ^ 2) ^ 2 / 2 + F (θ r) ≤ F a -/ linarith [sq_nonneg (m r / r ^ 2)]
    have h1 := eF a ⟨by linarith, by linarith⟩
    --> h1 : F a - a ^ 4 / 4 - (F (-8) - (-8) ^ 4 / 4) = 0
    have h2 := pow_le_pow_left₀ a0.le a7 4
    --> h2 : a ^ 4 ≤ 7 ^ 4
    refine le_of_pow_le_pow_left₀ (n := 4) (by simp) (by simp) ?_
    --> ⊢ |θ r| ^ 4 ≤ 7 ^ 4
    rw [Even.pow_abs (by decide)]
    --> ⊢ θ r ^ 4 ≤ 7 ^ 4
    rcases le_total (θ r) (-8) with g | g
    --> g : θ r ≤ -8
    · have := le_of_deriv g (fun x _ => (dF x).fun_neg) cF.neg fun x hx => by rw [clip, max_eq_left ((min_le_right _ _).trans hx.2.le)]; /-> x : ℝ;  hx : x ∈ Ioo (θ r) (-8)  ⊢ 0 ≤ -(-8) ^ 3 -/ norm_num
      --> this : -F (θ r) ≤ -F (-8)
      linarith
    --> g : -8 ≤ θ r
    rcases le_total 8 (θ r) with k | k
    --> k : 8 ≤ θ r
    · have := le_of_deriv k (fun x _ => dF x) cF fun x hx => by rw [clip, min_eq_left hx.1.le]; /-> x : ℝ;  hx : x ∈ Ioo 8 (θ r)  ⊢ 0 ≤ max (-8) 8 ^ 3 -/ norm_num
      --> this : F 8 ≤ F (θ r)
      linarith [eF 8 (by norm_num)]
    --> k : θ r ≤ 8
    linarith [eF _ ⟨g, k⟩]
  exact ⟨θ, m, fun r => θ r - p r, ⟨cθ, cm, m0, dθ, fun r hr => (dm r hr).congr_deriv (by
    --> r : ℝ;  hr : r ∈ Ioo 0 2  ⊢ clip 8 (θ r) ^ 3 * r ^ 2 = θ r ^ 3 * r ^ 2
    rw [clip_eq (by linarith [bd r (Ioo_subset_Icc_self hr)])])⟩, θ0, bd, by fun_prop, congrFun em⟩

/-- `ω` is the critical mass. -/
def Crit (ω : ℝ) : Prop := 0 < ω ∧ RadIneq ω ∧ ∀ ω', RadIneq ω' → ω' ≤ ω

lemma first_zero {θ m p : ℝ → ℝ} {η : ℝ} (h : Emden θ m 2) (θ0 : 0 < θ 0) (bd : ∀ r ∈ Icc 0 2, |θ r| ≤ 7) (cp : Continuous p)
    (ep : ∀ r, m r = r * p r) (hη : η ≤ 0.001) (θ1 : |θ 1| ≤ η) (m1 : m 1 ^ 2 ∈ Icc 4 4.1) : ∃ ω, Crit ω ∧ |ω - m 1| ≤ 4 * η := by
  obtain ⟨cθ, cm, m0, dθ, dm⟩ := h
  --> cθ : Continuous θ;  cm : Continuous m;  m0 : m 0 = 0
  --> dθ : ∀ r ∈ Ioo 0 2, HasDerivAt θ (-m r / r ^ 2) r
  --> dm : ∀ r ∈ Ioo 0 2, HasDerivAt m (θ r ^ 3 * r ^ 2) r
  have η0 := (abs_nonneg _).trans θ1
  --> η0 : 0 ≤ η
  have mvt : ∀ a ∈ Ioo (0 : ℝ) 2, ∀ C, (∀ r ∈ uIcc 1 a, |θ r| ^ 3 * r ^ 2 ≤ C) → |m a - m 1| ≤ C * |a - 1| := fun a ha C hC =>
    (convex_uIcc 1 a).norm_image_sub_le_of_norm_hasDerivWithin_le
      (fun r hr => (dm r (ordConnected_Ioo.uIcc_subset (by simp) ha hr)).hasDerivWithinAt) (by simpa using hC) left_mem_uIcc right_mem_uIcc
  have mb : ∀ r ∈ Ioo (0 : ℝ) 1, |m r| ≤ 2.03 := fun r hr => by
    --> r : ℝ;  hr : r ∈ Ioo 0 1  ⊢ |m r| ≤ 2.03
    have s : Ioo r 1 ⊆ Ioo 0 2 := Ioo_subset_Ioo hr.1.le one_le_two
    have := le_of_deriv hr.2.le (fun x hx => ((dm x (s hx)).fun_pow 2).fun_add ((((hasDerivAt_id' x).fun_mul (dθ x (s hx))).fun_pow 4).div_const 2))
      (by fun_prop) fun x hx => by
        --> x : ℝ;  hx : x ∈ Ioo r 1
        --> ⊢ 0 ≤ ↑2 * m x ^ (2 - 1) * (θ x ^ 3 * x ^ 2) + ↑4 * (x * θ x) ^ (4 - 1) * (1 * θ x + x * (-m x / x ^ 2)) / 2
        have := (s hx).1
        --> this : 0 < x
        refine (show 0 ≤ 2 * x ^ 3 * θ x ^ 4 by positivity).trans_eq ?_; norm_num; field_simp; /-> ⊢ 2 ^ 2 * x * θ x ^ 4 = θ x ^ 3 * (2 ^ 2 * m x + 4 * (x * θ x + -m x)) -/ ring
    --> this : m r ^ 2 + (r * θ r) ^ 4 / 2 ≤ m 1 ^ 2 + (1 * θ 1) ^ 4 / 2
    have h4 := pow_le_pow_left₀ (abs_nonneg _) (θ1.trans hη) 4
    --> h4 : |θ 1| ^ 4 ≤ 1e-3 ^ 4
    rw [Even.pow_abs (by decide)] at h4
    --> h4 : θ 1 ^ 4 ≤ 1e-3 ^ 4
    exact abs_le_of_sq_le_sq (by linarith [m1.2, show 0 ≤ (r * θ r) ^ 4 by positivity]) (by norm_num)
  have back : ∀ a ∈ Icc (0.448 : ℝ) 1, |m a - m 1| ≤ 1.9 := fun a ha => by
    --> a : ℝ;  ha : a ∈ Icc 0.448 1  ⊢ |m a - m 1| ≤ 1.9
    refine (mvt a ⟨by linarith [ha.1], by linarith [ha.2]⟩ 3.4 fun r hr => ?_).trans (by rw [abs_of_nonpos] <;> linarith [ha.1, ha.2])
    --> r : ℝ;  hr : r ∈ uIcc 1 a  ⊢ |θ r| ^ 3 * r ^ 2 ≤ 3.4
    rw [uIcc_of_ge ha.2] at hr
    --> hr : r ∈ Icc a 1
    have r1 := ha.1.trans hr.1
    --> r1 : 0.448 ≤ r
    have r0 : 0 < r := by linarith
    have k : ∀ s : ℝ, |s| = 1 → s * θ r ≤ 1.14 * r⁻¹ := fun s hs => by
      --> s : ℝ;  hs : |s| = 1  ⊢ s * θ r ≤ 1.14 * r⁻¹
      have := mono_of (a := r) (b := 1) (f := fun x => s * θ x - 2.03 * x⁻¹)
        (.sub (by fun_prop) (continuousOn_const.mul (continuousOn_id.inv₀ fun x hx => (r0.trans_le hx.1).ne')))
        (fun x hx => ((dθ x ⟨r0.trans hx.1, hx.2.trans one_lt_two⟩).const_mul s).fun_sub ((hasDerivAt_inv (r0.trans hx.1).ne').const_mul 2.03))
        (fun x hx => by
          --> x : ℝ;  hx : x ∈ Ioo r 1  ⊢ 0 ≤ s * (-m x / x ^ 2) - 2.03 * -(x ^ 2)⁻¹
          have : s * m x ≤ 2.03 := (le_abs_self _).trans (by rw [abs_mul, hs, one_mul]; /-> ⊢ |m x| ≤ 2.03 -/ exact mb x ⟨r0.trans hx.1, hx.2⟩)
          exact (div_nonneg (sub_nonneg.2 this) (sq_nonneg x)).trans_eq (by ring)) ⟨le_rfl, hr.2⟩ ⟨hr.2, le_rfl⟩ hr.2
      --> this : (fun x => s * θ x - 2.03 * x⁻¹) r ≤ (fun x => s * θ x - 2.03 * x⁻¹) 1
      have u : s * θ 1 ≤ η := (le_abs_self _).trans (by rwa [abs_mul, hs, one_mul])
      have := inv_anti₀ (by norm_num) r1
      --> this : r⁻¹ ≤ 0.448⁻¹
      beta_reduce at *; norm_num at this; /-> this✝ : s * θ r - 2.03 * r⁻¹ ≤ s * θ 1 - 2.03 * 1⁻¹;  this : r⁻¹ ≤ 125 / 56 -/ linarith
    have : |θ r| ≤ 1.14 * r⁻¹ := abs_le'.2 ⟨by simpa using k 1 (by simp), by simpa using k (-1) (by simp)⟩
    grw [this]; field_simp; /-> ⊢ 1.14 ^ 3 ≤ r * 3.4 -/ linarith
  obtain ⟨ξ, ⟨hξ, z⟩, least⟩ := ((isCompact_Icc (a := (0 : ℝ)) (b := 1.5)).inter_right
    ((isClosed_le cθ (continuous_const (y := 0))).union (isClosed_singleton (x := 1.5)))).exists_isLeast ⟨1.5, by norm_num⟩
  --> ξ : ℝ;  least : ξ ∈ lowerBounds (Icc 0 1.5 ∩ ({b | θ b ≤ 0} ∪ {1.5}));  hξ : ξ ∈ Icc 0 1.5
  --> z : ξ ∈ {b | θ b ≤ 0} ∪ {1.5}
  have pos : ∀ r ∈ Ioo 0 ξ, 0 < θ r := fun r hr => not_le.1 fun h => hr.2.not_ge (least ⟨⟨hr.1.le, hr.2.le.trans hξ.2⟩, .inl h⟩)
  have ξ0 : 0 < ξ := hξ.1.lt_of_ne (by rintro rfl; /-> least : 0 ∈ lowerBounds (Icc 0 1.5 ∩ ({b | θ b ≤ 0} ∪ {1.5}));  hξ : 0 ∈ Icc 0 1.5;  z : 0 ∈ {b | θ b ≤ 0} ∪ {1.5};  pos : ∀ r ∈ Ioo 0 0, 0 < θ r  ⊢ False -/ norm_num [θ0.not_ge] at z)
  have ξ2 : ξ < 2 := by linarith [hξ.2]
  have sub : Ioo 0 ξ ⊆ Ioo 0 2 := Ioo_subset_Ioo_right ξ2.le
  have nn : 0 ≤ θ ξ := closure_minimal (t := {r | 0 ≤ θ r}) (fun r hr => (pos r hr).le) (isClosed_le continuous_const cθ)
    (by rw [closure_Ioo ξ0.ne]; /-> ⊢ ξ ∈ Icc 0 ξ -/ exact ⟨ξ0.le, le_rfl⟩)
  have sm : StrictMonoOn m (Icc 0 ξ) := strictMonoOn_of_hasDerivWithinAt_pos (convex_Icc _ _) cm.continuousOn
    (by rw [interior_Icc]; /-> ⊢ ∀ x ∈ Ioo 0 ξ, HasDerivWithinAt m (?m.1711 x) (Ioo 0 ξ) x -/ exact fun x hx => (dm x (sub hx)).hasDerivWithinAt)
    (by rw [interior_Icc]; /-> ⊢ ∀ x ∈ Ioo 0 ξ, 0 < θ x ^ 3 * x ^ 2 -/ exact fun r hr => mul_pos (pow_pos (pos r hr) 3) (pow_pos hr.1 2))
  have mp : ∀ r ∈ Ioc 0 ξ, 0 < m r := fun r hr => m0 ▸ sm ⟨le_rfl, ξ0.le⟩ ⟨hr.1.le, hr.2⟩ hr.1
  have mξ := mp ξ ⟨ξ0, le_rfl⟩
  --> mξ : 0 < m ξ
  replace z : θ ξ = 0 := by
    rcases z with z | (rfl : ξ = 1.5)
    --> z : ξ ∈ {b | θ b ≤ 0}
    · exact le_antisymm z nn
    --> least : 1.5 ∈ lowerBounds (Icc 0 1.5 ∩ ({b | θ b ≤ 0} ∪ {1.5}));  hξ : 1.5 ∈ Icc 0 1.5
    --> pos : ∀ r ∈ Ioo 0 1.5, 0 < θ r;  ξ0 : 0 < 1.5;  ξ2 : 1.5 < 2;  sub : Ioo 0 1.5 ⊆ Ioo 0 2
    --> nn : 0 ≤ θ 1.5;  sm : StrictMonoOn m (Icc 0 1.5);  mp : ∀ r ∈ Ioc 0 1.5, 0 < m r;  mξ : 0 < m 1.5
    --> ⊢ θ 1.5 = 0
    have m2 : 2 ≤ m 1 := by nlinarith [mp 1 (by norm_num), m1.1]
    have := le_of_deriv (a := 1) (b := 1.5) (by norm_num) (fun r hr => ((dθ r (sub ⟨one_pos.trans hr.1, hr.2⟩)).const_mul (-2)).fun_sub (hasDerivAt_id' r))
      (by fun_prop) fun r hr => by
        --> r : ℝ;  hr : r ∈ Ioo 1 1.5  ⊢ 0 ≤ -2 * (-m r / r ^ 2) - 1
        have r0 := one_pos.trans hr.1
        --> r0 : 0 < r
        have := sm (by norm_num) ⟨r0.le, hr.2.le⟩ hr.1
        --> this : m 1 < m r
        rw [sub_nonneg]; field_simp; /-> ⊢ r ^ 2 ≤ 2 * m r -/ nlinarith [hr.2]
    --> this : -2 * θ 1 - 1 ≤ -2 * θ 1.5 - 1.5
    linarith [le_abs_self (θ 1)]
  have big : 0.448 ≤ ξ := by
    by_contra! hc
    --> hc : ξ < 0.448  ⊢ False
    have s : ∀ r ∈ Ioc 0 ξ, 0 < sin (7 * r) := fun r hr => sin_pos_of_pos_of_lt_pi (by linarith [hr.1]) (by linarith [hr.2, pi_gt_d2])
    have dp := fun r (hr : r ∈ Ioo 0 ξ) => ((dm r (sub hr)).fun_div (hasDerivAt_id' r) hr.1.ne').congr_of_eventuallyEq (f₁ := p)
      ((eventually_ne_nhds hr.1.ne').mono fun x hx => by simp [ep, hx])
    --> dp : ∀ r ∈ Ioo 0 ξ, HasDerivAt p ((θ r ^ 3 * r ^ 2 * r - m r * 1) / r ^ 2) r
    have d7 := fun r : ℝ => (hasDerivAt_id' r).const_mul 7
    --> d7 : ∀ (r : ℝ), HasDerivAt (fun y => 7 * y) (7 * 1) r
    have := le_of_deriv ξ0.le (fun r hr => (((dθ r (sub hr)).fun_sub (dp r hr)).fun_mul (d7 r).sin).fun_sub
      (((d7 r).fun_mul (dθ r (sub hr))).fun_mul (d7 r).cos)) (by fun_prop) fun r hr => by
        --> r : ℝ;  hr : r ∈ Ioo 0 ξ
        --> ⊢ 0 ≤ (-m r / r ^ 2 - (θ r ^ 3 * r ^ 2 * r - m r * 1) / r ^ 2) * sin (7 * r) + (θ r - p r) * (cos (7 * r) * (7 * 1)) - ((7 * 1 * θ r + 7 * r * (-m r / r ^ 2)) * cos (7 * r) + 7 * r * θ r * (-sin (7 * r) * (7 * 1)))
        have r0 := hr.1; have t := pos r hr; have := s r ⟨r0, hr.2.le⟩
        --> r0 : 0 < r;  t : 0 < θ r;  this : 0 < sin (7 * r)
        have := sub_nonneg.2 (le_of_abs_le (bd r (Ioo_subset_Icc_self (sub hr))))
        --> this : 0 ≤ 7 - θ r
        refine (show 0 ≤ (7 - θ r) * (7 + θ r) * r * θ r * sin (7 * r) by positivity).trans_eq ?_
        --> ⊢ (7 - θ r) * (7 + θ r) * r * θ r * sin (7 * r) = …
        rw [ep]; field_simp; /-> ⊢ θ r * (7 - θ r) * (7 + θ r) * r ^ 2 * sin (7 * r) = sin (7 * r) * (-p r - (θ r ^ 3 * r ^ 2 - p r)) + 7 * r * (θ r - p r) * cos (7 * r) - 7 * r * (cos (7 * r) * (θ r + -p r) + -(7 * θ r * r * sin (7 * r))) -/ ring
    --> this : (θ 0 - p 0) * sin (7 * 0) - 7 * 0 * θ 0 * cos (7 * 0) ≤ (θ ξ - p ξ) * sin (7 * ξ) - 7 * ξ * θ ξ * cos (7 * ξ)
    simp [z] at this
    --> this : p ξ * sin (7 * ξ) ≤ 0
    rw [ep] at mξ
    --> mξ : 0 < ξ * p ξ
    nlinarith [mul_pos (pos_of_mul_pos_right mξ ξ0.le) (s ξ ⟨ξ0, le_rfl⟩)]
  have m2 : 2 ≤ m 1 := by
    have : -1.9 ≤ m 1 := (le_total 1 ξ).elim (fun h => by linarith [mp 1 ⟨one_pos, h⟩]) fun h => by linarith [le_of_abs_le (back ξ ⟨big, h⟩)]
    nlinarith [m1.1]
  have E : Emden θ m ξ := ⟨cθ, cm, m0, fun r hr => dθ r (sub hr), fun r hr => dm r (sub hr)⟩
  refine ⟨m ξ, ⟨mξ, calibrate E ξ0 pos, fun _ => optimal E ξ0 pos z mξ⟩, (mvt ξ ⟨ξ0, ξ2⟩ (4 * η) fun r hr => ?_).trans
    (mul_le_of_le_one_right (by positivity) (abs_le.2 ⟨by linarith, by linarith⟩))⟩
  --> r : ℝ;  hr : r ∈ uIcc 1 ξ  ⊢ |θ r| ^ 3 * r ^ 2 ≤ 4 * η
  have s : uIcc 1 ξ ⊆ Ioo 0 2 := ordConnected_Ioo.uIcc_subset (by simp) ⟨ξ0, ξ2⟩
  have mo : MonotoneOn (fun r => -θ r) (uIcc 1 ξ) := mono_of (by fun_prop) (fun r hr => (dθ r (s (Ioo_subset_Icc_self hr))).fun_neg) fun r hr => by
    --> hr✝ : r✝ ∈ uIcc 1 ξ;  hr : r ∈ Ioo (min 1 ξ) (max 1 ξ)  ⊢ 0 ≤ -(-m r / r ^ 2)
    rw [neg_div, neg_neg]; refine div_nonneg ?_ (sq_nonneg _)
    --> ⊢ 0 ≤ m r
    rcases mem_uIcc.1 (Ioo_subset_Icc_self hr) with h | h
    --> h : 1 ≤ r ∧ r ≤ ξ
    · exact (mp r ⟨by linarith, h.2⟩).le
    --> h : ξ ≤ r ∧ r ≤ 1
    · linarith [neg_le_of_abs_le (back r ⟨by linarith, h.2⟩)]
  have := abs_sub_right_of_mem_uIcc (mo.mapsTo_uIcc hr)
  --> this : |-θ ξ - -θ r| ≤ |-θ ξ - -θ 1|
  simp only [z, neg_zero, zero_sub, abs_neg] at this
  --> this : |θ r| ≤ |θ 1|
  have r0 := (s hr).1
  --> r0 : 0 < r
  grw [this, θ1, (s hr).2, pow_le_of_le_one η0 (by linarith) three_ne_zero]; /-> ⊢ η * 2 ^ 2 ≤ 4 * η -/ linarith

/-- An approximate solution of the third-order equation for `θ²`, as a function of `r²`, locates the critical mass. -/
theorem approx {W W1 W2 W3 : ℝ → ℝ} {ε x : ℝ} (c0 : Continuous W) (c1 : Continuous W1) (c2 : Continuous W2)
    (d0 : ∀ s ∈ Ioo (0 : ℝ) 1, HasDerivAt W (W1 s) s) (d1 : ∀ s ∈ Ioo (0 : ℝ) 1, HasDerivAt W1 (W2 s) s)
    (d2 : ∀ s ∈ Ioo (0 : ℝ) 1, HasDerivAt W2 (W3 s) s)
    (res : ∀ s ∈ Ioo (0 : ℝ) 1, |2 * W s ^ 2 + 3 * s * W s * W1 s + 6 * W1 s + 9 * s * W2 s + 2 * s ^ 2 * W3 s| ≤ ε)
    (Wb : ∀ s, |W s| ≤ 100) (W0 : W 0 ∈ Icc 1 49) (e0 : |W 1| ≤ ε) (e1 : |W1 1| ≤ ε) (e2 : |2 * W2 1 - x| ≤ ε)
    (hx : x ∈ Icc 4.05 4.09) (hε : 2 ^ 100 * ε ≤ 1) : ∃ ω, Crit ω ∧ |ω ^ 2 - x| ≤ 2 ^ 80 * ε := by
  have ε0 := (abs_nonneg _).trans e0
  --> ε0 : 0 ≤ ε
  have a0 : 0 < √(W 0) := sqrt_pos.2 (by linarith [W0.1])
  obtain ⟨θ, m, p, E, θ0, bd, cp, ep⟩ := emden_exists a0 (sqrt_le_iff.2 ⟨by simp, by linarith [W0.2]⟩)
  --> θ m p : ℝ → ℝ;  E : Emden θ m 2;  θ0 : θ 0 = √(W 0);  bd : ∀ r ∈ Icc 0 2, |θ r| ≤ 7
  --> cp : Continuous p;  ep : ∀ (r : ℝ), m r = r * p r
  have ⟨cθ, cm, m0, dθ, dm⟩ := E
  --> cθ : Continuous θ;  cm : Continuous m;  m0 : m 0 = 0
  --> dθ : ∀ r ∈ Ioo 0 2, HasDerivAt θ (-m r / r ^ 2) r
  --> dm : ∀ r ∈ Ioo 0 2, HasDerivAt m (θ r ^ 3 * r ^ 2) r
  obtain ⟨r0, hr0, mx⟩ := (isCompact_Icc (a := (0 : ℝ)) (b := 1)).exists_isMaxOn (by simp)
    (f := fun r => |W (r ^ 2) - θ r ^ 2| / exp (40 * r)) (.div (by fun_prop) (by fun_prop) fun _ _ => exp_ne_zero _)
  --> r0 : ℝ;  hr0 : r0 ∈ Icc 0 1
  --> mx : IsMaxOn (fun r => |W (r ^ 2) - θ r ^ 2| / rexp (40 * r)) (Icc 0 1) r0
  obtain ⟨A, hA⟩ : ∃ A, |W (r0 ^ 2) - θ r0 ^ 2| / exp (40 * r0) = A := ⟨_, rfl⟩
  have A0 : 0 ≤ A := by rw [← hA]; /-> ⊢ 0 ≤ |W (r0 ^ 2) - θ r0 ^ 2| / rexp (40 * r0) -/ positivity
  have b0 : ∀ r ∈ Icc (0 : ℝ) 1, |W (r ^ 2) ^ 2 - θ r ^ 4| ≤ 149 * A * exp (40 * r) := fun r hr => by
    --> r : ℝ;  hr : r ∈ Icc 0 1  ⊢ |W (r ^ 2) ^ 2 - θ r ^ 4| ≤ 149 * A * rexp (40 * r)
    rw [show W (r ^ 2) ^ 2 - θ r ^ 4 = (W (r ^ 2) + θ r ^ 2) * (W (r ^ 2) - θ r ^ 2) by ring, abs_mul]
    --> ⊢ |W (r ^ 2) + θ r ^ 2| * |W (r ^ 2) - θ r ^ 2| ≤ 149 * A * rexp (40 * r)
    grw [(div_le_iff₀ (exp_pos _)).1 (le_of_le_of_eq (mx hr) hA), abs_add_le, Wb, abs_pow, bd r ⟨hr.1, hr.2.trans one_le_two⟩]; /-> ⊢ (100 + 7 ^ 2) * (A * rexp (40 * r)) ≤ 149 * A * rexp (40 * r) -/ linarith
  have sq : ∀ r ∈ Ioo (0 : ℝ) 1, r ^ 2 ∈ Ioo (0 : ℝ) 1 := fun r hr => ⟨pow_pos hr.1 2, pow_lt_one₀ hr.1.le hr.2 two_ne_zero⟩
  have D : ∀ {f g : ℝ → ℝ}, (∀ s ∈ Ioo (0 : ℝ) 1, HasDerivAt f (g s) s) → ∀ r ∈ Ioo (0 : ℝ) 1, HasDerivAt (fun r => f (r ^ 2)) (g (r ^ 2) * (2 * r)) r :=
    fun h r hr => (HasDerivAt.comp (h := fun r => r ^ 2) r (h _ (sq r hr)) (hasDerivAt_pow 2 r)).congr_deriv (by simp)
  have de := fun r : ℝ => ((hasDerivAt_id' r).const_mul 40).exp
  --> de : ∀ (r : ℝ), HasDerivAt (fun x => rexp (40 * x)) (rexp (40 * r) * (40 * 1)) r
  have b1 := barrier (f' := fun r => 2 * r ^ 3 * ((W (r ^ 2) ^ 2 - θ r ^ 4) + (2 * W (r ^ 2) ^ 2 + 3 * r ^ 2 * W (r ^ 2) * W1 (r ^ 2) +
      6 * W1 (r ^ 2) + 9 * r ^ 2 * W2 (r ^ 2) + 2 * (r ^ 2) ^ 2 * W3 (r ^ 2))))
    (fun r hr => (((hasDerivAt_pow 4 r).fun_mul ((((((D d0 r hr).fun_pow 2).const_mul (3 / 2)).fun_add ((D d1 r hr).const_mul 3)).fun_add
      (((hasDerivAt_pow 2 r).fun_mul (D d2 r hr)).const_mul 2)).fun_sub (((dθ r ⟨hr.1, hr.2.trans one_lt_two⟩).fun_pow 4).div_const 2))).fun_sub
      ((dm r ⟨hr.1, hr.2.trans one_lt_two⟩).fun_pow 2)).congr_deriv (by have := hr.1; norm_num; field_simp; ring))
    (fun r => ((hasDerivAt_pow 4 r).fun_mul (de r)).const_mul ((149 * A + ε) / 2)) (by fun_prop) (by simp [m0]) fun r hr => by
      --> r : ℝ;  hr : r ∈ Ioo 0 1
      --> ⊢ |2 * r ^ 3 * (W (r ^ 2) ^ 2 - θ r ^ 4 + (2 * W (r ^ 2) ^ 2 + 3 * r ^ 2 * W (r ^ 2) * W1 (r ^ 2) + 6 * W1 (r ^ 2) + 9 * r ^ 2 * W2 (r ^ 2) + 2 * (r ^ 2) ^ 2 * W3 (r ^ 2)))| ≤ (149 * A + ε) / 2 * (↑4 * r ^ (4 - 1) * rexp (40 * r) + r ^ 4 * (rexp (40 * r) * (40 * 1)))
      have r0 := hr.1
      --> hr0 : r0✝ ∈ Icc 0 1;  mx : IsMaxOn (fun r => |W (r ^ 2) - θ r ^ 2| / rexp (40 * r)) (Icc 0 1) r0✝
      --> hA : |W (r0✝ ^ 2) - θ r0✝ ^ 2| / rexp (40 * r0✝) = A;  r0 : 0 < r
      have : ε ≤ ε * exp (40 * r) := le_mul_of_one_le_right ε0 (one_le_exp (by positivity))
      rw [abs_mul, abs_of_pos (by positivity)]
      --> ⊢ 2 * r ^ 3 * |W (r ^ 2) ^ 2 - θ r ^ 4 + …| ≤ …
      grw [abs_add_le, b0 r (Ioo_subset_Icc_self hr), (res _ (sq r hr)).trans this]
      --> ⊢ 2 * r ^ 3 * (149 * A * rexp (40 * r) + ε * rexp (40 * r)) ≤ …
      norm_num; /-> ⊢ … ≤ (149 * A + ε) / 2 * (4 * r ^ 3 * rexp (40 * r) + r ^ 4 * (rexp (40 * r) * 40)) -/ linarith [show 0 ≤ (149 * A + ε) * r ^ 4 * exp (40 * r) by positivity]
  --> b1 : ∀ x ∈ Icc 0 1, |x ^ 4 * (3 / 2 * W (x ^ 2) ^ 2 + 3 * W1 (x ^ 2) + 2 * (x ^ 2 * W2 (x ^ 2)) - θ x ^ 4 / 2) - m x ^ 2| ≤ (149 * A + ε) / 2 * (x ^ 4 * rexp (40 * x))
  have b2 := barrier (fun r hr => ((hasDerivAt_pow 3 r).fun_mul (D d1 r hr)).fun_add
      ((dθ r ⟨hr.1, hr.2.trans one_lt_two⟩).fun_mul (dm r ⟨hr.1, hr.2.trans one_lt_two⟩)))
    (fun r => ((hasDerivAt_pow 2 r).fun_mul (de r)).const_mul ((149 * A + ε) / 20)) (by fun_prop) (by simp [m0]) fun r hr => by
      --> r : ℝ;  hr : r ∈ Ioo 0 1
      --> ⊢ |↑3 * r ^ (3 - 1) * W1 (r ^ 2) + r ^ 3 * (W2 (r ^ 2) * (2 * r)) + (-m r / r ^ 2 * m r + θ r * (θ r ^ 3 * r ^ 2))| ≤ (149 * A + ε) / 20 * (↑2 * r ^ (2 - 1) * rexp (40 * r) + r ^ 2 * (rexp (40 * r) * (40 * 1)))
      have r0 := hr.1
      --> hr0 : r0✝ ∈ Icc 0 1;  mx : IsMaxOn (fun r => |W (r ^ 2) - θ r ^ 2| / rexp (40 * r)) (Icc 0 1) r0✝
      --> hA : |W (r0✝ ^ 2) - θ r0✝ ^ 2| / rexp (40 * r0✝) = A;  r0 : 0 < r
      have h1 := abs_le.1 (b1 r (Ioo_subset_Icc_self hr))
      --> h1 : -((149 * A + ε) / 2 * (r ^ 4 * rexp (40 * r))) ≤ r ^ 4 * (3 / 2 * W (r ^ 2) ^ 2 + 3 * W1 (r ^ 2) + 2 * (r ^ 2 * W2 (r ^ 2)) - θ r ^ 4 / 2) - m r ^ 2 ∧ r ^ 4 * (3 / 2 * W (r ^ 2) ^ 2 + 3 * W1 (r ^ 2) + 2 * (r ^ 2 * W2 (r ^ 2)) - θ r ^ 4 / 2) - m r ^ 2 ≤ (149 * A + ε) / 2 * (r ^ 4 * rexp (40 * r))
      have h0 := abs_le.1 (b0 r (Ioo_subset_Icc_self hr))
      --> h0 : -(149 * A * rexp (40 * r)) ≤ W (r ^ 2) ^ 2 - θ r ^ 4 ∧ W (r ^ 2) ^ 2 - θ r ^ 4 ≤ 149 * A * rexp (40 * r)
      have := mul_le_mul_of_nonneg_left h0.1 (pow_pos r0 4).le
      --> this : r ^ 4 * -(149 * A * rexp (40 * r)) ≤ r ^ 4 * (W (r ^ 2) ^ 2 - θ r ^ 4)
      have := mul_le_mul_of_nonneg_left h0.2 (pow_pos r0 4).le
      --> this : r ^ 4 * (W (r ^ 2) ^ 2 - θ r ^ 4) ≤ r ^ 4 * (149 * A * rexp (40 * r))
      have : 0 ≤ (149 * A + ε) * r ^ 3 * exp (40 * r) := by positivity
      have : 0 ≤ ε * r ^ 4 * exp (40 * r) := by positivity
      generalize exp (40 * r) = e at *
      --> e : ℝ;  h1 : -((149 * A + ε) / 2 * (r ^ 4 * e)) ≤ … ∧ … ≤ (149 * A + ε) / 2 * (r ^ 4 * e)
      --> h0 : -(149 * A * e) ≤ W (r ^ 2) ^ 2 - θ r ^ 4 ∧ W (r ^ 2) ^ 2 - θ r ^ 4 ≤ 149 * A * e
      --> this✝² : r ^ 4 * -(149 * A * e) ≤ r ^ 4 * (W (r ^ 2) ^ 2 - θ r ^ 4)
      --> this✝¹ : r ^ 4 * (W (r ^ 2) ^ 2 - θ r ^ 4) ≤ r ^ 4 * (149 * A * e)
      --> this✝ : 0 ≤ (149 * A + ε) * r ^ 3 * e;  this : 0 ≤ ε * r ^ 4 * e
      --> ⊢ … ≤ (149 * A + ε) / 20 * (↑2 * r ^ (2 - 1) * e + r ^ 2 * (e * (40 * 1)))
      rw [abs_le]; /-> ⊢ -((149 * A + ε) / 20 * …) ≤ ↑3 * r ^ (3 - 1) * W1 (r ^ 2) + r ^ 3 * (W2 (r ^ 2) * (2 * r)) + (-m r / r ^ 2 * m r + θ r * (θ r ^ 3 * r ^ 2)) ∧ ↑3 * r ^ (3 - 1) * W1 (r ^ 2) + r ^ 3 * (W2 (r ^ 2) * (2 * r)) + (-m r / r ^ 2 * m r + θ r * (θ r ^ 3 * r ^ 2)) ≤ (149 * A + ε) / 20 * (↑2 * r ^ (2 - 1) * e + r ^ 2 * (e * (40 * 1))) -/ constructor <;> norm_num <;> field_simp <;> linarith
  --> b2 : ∀ x ∈ Icc 0 1, |x ^ 3 * W1 (x ^ 2) + θ x * m x| ≤ (149 * A + ε) / 20 * (x ^ 2 * rexp (40 * x))
  have b3 := barrier (fun r hr => (D d0 r hr).fun_sub ((dθ r ⟨hr.1, hr.2.trans one_lt_two⟩).fun_pow 2))
    (fun r => (de r).const_mul ((149 * A + ε) / 400)) (by fun_prop)
    (by rw [θ0, sq_sqrt (by linarith [W0.1])]; simp; positivity) fun r hr => by
      --> r : ℝ;  hr : r ∈ Ioo 0 1
      --> ⊢ |W1 (r ^ 2) * (2 * r) - ↑2 * θ r ^ (2 - 1) * (-m r / r ^ 2)| ≤ (149 * A + ε) / 400 * (rexp (40 * r) * (40 * 1))
      have r0 := hr.1
      --> hr0 : r0✝ ∈ Icc 0 1;  mx : IsMaxOn (fun r => |W (r ^ 2) - θ r ^ 2| / rexp (40 * r)) (Icc 0 1) r0✝
      --> hA : |W (r0✝ ^ 2) - θ r0✝ ^ 2| / rexp (40 * r0✝) = A;  r0 : 0 < r
      have h1 := abs_le.1 (b2 r (Ioo_subset_Icc_self hr))
      --> h1 : -((149 * A + ε) / 20 * (r ^ 2 * rexp (40 * r))) ≤ r ^ 3 * W1 (r ^ 2) + θ r * m r ∧ r ^ 3 * W1 (r ^ 2) + θ r * m r ≤ (149 * A + ε) / 20 * (r ^ 2 * rexp (40 * r))
      generalize exp (40 * r) = e at *
      --> e : ℝ
      --> h1 : -((149 * A + ε) / 20 * (r ^ 2 * e)) ≤ r ^ 3 * W1 (r ^ 2) + θ r * m r ∧ r ^ 3 * W1 (r ^ 2) + θ r * m r ≤ (149 * A + ε) / 20 * (r ^ 2 * e)
      --> ⊢ |W1 (r ^ 2) * (2 * r) - ↑2 * θ r ^ (2 - 1) * (-m r / r ^ 2)| ≤ (149 * A + ε) / 400 * (e * (40 * 1))
      rw [abs_le]; /-> ⊢ -((149 * A + ε) / 400 * (e * (40 * 1))) ≤ … ∧ W1 (r ^ 2) * (2 * r) - ↑2 * θ r ^ (2 - 1) * (-m r / r ^ 2) ≤ … -/ constructor <;> norm_num <;> field_simp <;> linarith
  --> b3 : ∀ x ∈ Icc 0 1, |W (x ^ 2) - θ x ^ 2| ≤ (149 * A + ε) / 400 * rexp (40 * x)
  have Aε : 149 * A ≤ ε := by linarith [(div_le_iff₀ (exp_pos _)).2 (b3 r0 hr0)]
  have ex : exp 40 ≤ 3 ^ 40 := by simpa using pow_le_pow_left₀ (exp_pos 1).le exp_one_lt_three.le 40
  have k1 : 149 * A * exp 40 ≤ ε * 3 ^ 40 := by gcongr
  have k2 : ε * exp 40 ≤ ε * 3 ^ 40 := by gcongr
  have k3 : W 1 ^ 2 ≤ ε := by rw [← sq_abs]; /-> ⊢ |W 1| ^ 2 ≤ ε -/ nlinarith only [abs_nonneg (W 1), e0, hε]
  specialize b0 1 (by simp); specialize b1 1 (by simp); specialize b2 1 (by simp)
  --> b0 : |W (1 ^ 2) ^ 2 - θ 1 ^ 4| ≤ 149 * A * rexp (40 * 1)
  --> b1 : |1 ^ 4 * (3 / 2 * W (1 ^ 2) ^ 2 + 3 * W1 (1 ^ 2) + 2 * (1 ^ 2 * W2 (1 ^ 2)) - θ 1 ^ 4 / 2) - m 1 ^ 2| ≤ (149 * A + ε) / 2 * (1 ^ 4 * rexp (40 * 1))
  --> b2 : |1 ^ 3 * W1 (1 ^ 2) + θ 1 * m 1| ≤ (149 * A + ε) / 20 * (1 ^ 2 * rexp (40 * 1))
  simp only [one_pow, mul_one, one_mul, abs_le] at b0 b1 b2 e1 e2
  --> b0 : -(149 * A * rexp 40) ≤ W 1 ^ 2 - θ 1 ^ 4 ∧ W 1 ^ 2 - θ 1 ^ 4 ≤ 149 * A * rexp 40
  --> b1 : -((149 * A + ε) / 2 * rexp 40) ≤ 3 / 2 * W 1 ^ 2 + 3 * W1 1 + 2 * W2 1 - θ 1 ^ 4 / 2 - m 1 ^ 2 ∧ 3 / 2 * W 1 ^ 2 + 3 * W1 1 + 2 * W2 1 - θ 1 ^ 4 / 2 - m 1 ^ 2 ≤ (149 * A + ε) / 2 * rexp 40
  --> b2 : -((149 * A + ε) / 20 * rexp 40) ≤ W1 1 + θ 1 * m 1 ∧ W1 1 + θ 1 * m 1 ≤ (149 * A + ε) / 20 * rexp 40
  --> e1 : -ε ≤ W1 1 ∧ W1 1 ≤ ε;  e2 : -ε ≤ 2 * W2 1 - x ∧ 2 * W2 1 - x ≤ ε
  have mx : |m 1 ^ 2 - x| ≤ 2 ^ 70 * ε := by rw [abs_le]; /-> ⊢ -(2 ^ 70 * ε) ≤ m 1 ^ 2 - x ∧ m 1 ^ 2 - x ≤ 2 ^ 70 * ε -/ constructor <;> linarith [sq_nonneg (W 1)]
  have m1 : m 1 ^ 2 ∈ Icc 4 4.1 := by constructor <;> linarith [abs_le.1 mx, hx.1, hx.2]
  have m2 : 1 ≤ |m 1| := (one_le_sq_iff_one_le_abs _).1 (by linarith [m1.1])
  have m3 : |m 1| ≤ 3 := abs_le_of_sq_le_sq (by linarith [m1.2]) (by simp)
  obtain ⟨ω, hω, e⟩ := first_zero (η := 2 ^ 70 * ε) E (θ0 ▸ a0) bd cp ep (by linarith)
    ((le_mul_of_one_le_right (abs_nonneg _) m2).trans (by rw [← abs_mul, abs_le]; constructor <;> linarith)) m1
  --> ω : ℝ;  hω : Crit ω;  e : |ω - m 1| ≤ 4 * (2 ^ 70 * ε)
  refine ⟨ω, hω, ?_⟩
  --> ⊢ |ω ^ 2 - x| ≤ 2 ^ 80 * ε
  have : |ω + m 1| ≤ 7 := by rw [abs_le] at e m3 ⊢; /-> m3 : -3 ≤ m 1 ∧ m 1 ≤ 3;  e : -(4 * (2 ^ 70 * ε)) ≤ ω - m 1 ∧ ω - m 1 ≤ 4 * (2 ^ 70 * ε)  ⊢ -7 ≤ ω + m 1 ∧ ω + m 1 ≤ 7 -/ constructor <;> linarith
  rw [show ω ^ 2 - x = (ω + m 1) * (ω - m 1) + (m 1 ^ 2 - x) by ring]
  --> ⊢ |(ω + m 1) * (ω - m 1) + (m 1 ^ 2 - x)| ≤ 2 ^ 80 * ε
  grw [abs_add_le, abs_mul, this, e, mx]; /-> ⊢ 7 * (4 * (2 ^ 70 * ε)) + 2 ^ 70 * ε ≤ 2 ^ 80 * ε -/ linarith

end Star3
end

noncomputable section
open MeasureTheory Set Function Filter Metric Real
open scoped ENNReal Topology RealInnerProductSpace
namespace Star3

/-! ## From a recurrence for Taylor coefficients to the differential equation -/

open Polynomial

def sqr {R : Type*} [CommRing R] (a : ℕ → R) (k : ℕ) : R := ∑ j ∈ Finset.range (k + 1), a j * a (k - j)
def ls {R : Type*} [CommRing R] (c : ℕ → ℤ) (a : ℕ → R) (k : ℕ) : R := ∑ j ∈ Finset.range 37, (if j ≤ k then a (k - j) else 0) * c j
/-- Coefficient `k` of the residual, for the series `a` whose square is `c`. -/
def XX {R : Type*} [CommRing R] (co : ℕ → ℕ → ℤ) (a c : ℕ → R) (k : ℕ) : R :=
  ls (co 0) a k + k * (ls (co 1) a k + k * (ls (co 2) a k + k * ls (co 3) a k)) + (ls (co 4) c k + k * ls (co 5) c k)

def lp (c : ℕ → ℤ) : ℝ[X] := ∑ j ∈ Finset.range 37, (c j : ℝ[X]) * X ^ j
def eu (p : ℝ[X]) : ℝ[X] := derivative p * X
def Xp (co : ℕ → ℕ → ℤ) (W : ℝ[X]) : ℝ[X] :=
  lp (co 0) * W + eu (lp (co 1) * W + eu (lp (co 2) * W + eu (lp (co 3) * W))) + (lp (co 4) * (W * W) + eu (lp (co 5) * (W * W)))
def wr (n d : ℝ[X]) : ℝ[X] := derivative n * d - n * derivative d
def nx (n d : ℝ[X]) (k : ℕ) (p : ℝ[X]) : ℝ[X] := d * d * (derivative p * wr n d - k * p * derivative (wr n d))
def Ep (n d W : ℝ[X]) : ℝ[X] :=
  2 * W ^ 2 * wr n d ^ 5 * d ^ 2 + (3 * n * d * W + 6 * d ^ 2) * (d * d * derivative W) * wr n d ^ 4 +
    9 * n * d * nx n d 1 (d * d * derivative W) * wr n d ^ 2 + 2 * n ^ 2 * nx n d 3 (nx n d 1 (d * d * derivative W))

lemma Xp_coeff (co : ℕ → ℕ → ℤ) (W : ℝ[X]) (k : ℕ) : (Xp co W).coeff k = XX co W.coeff (sqr W.coeff) k := by
  have h1 : ∀ p, (eu p).coeff k = k * p.coeff k := fun p => by
    --> p : ℝ[X]  ⊢ (eu p).coeff k = ↑k * p.coeff k
    cases k; simp [eu]; rw [eu, coeff_mul_X, coeff_derivative]; push_cast; /-> ⊢ p.coeff (n✝ + 1) * (↑n✝ + 1) = (↑n✝ + 1) * p.coeff (n✝ + 1) -/ ring
  have h2 : ∀ c p, (lp c * p).coeff k = ls c p.coeff k := fun c p => by
    --> c : ℕ → ℤ;  p : ℝ[X]  ⊢ (lp c * p).coeff k = ls c p.coeff k
    simp only [lp, ls, Finset.sum_mul, finsetSum_coeff, mul_assoc, coeff_intCast_mul, coeff_X_pow_mul']
    --> ⊢ (∑ x ∈ Finset.range 37, ↑(c x) * if x ≤ k then p.coeff (k - x) else 0) = ∑ j ∈ Finset.range 37, (if j ≤ k then p.coeff (k - j) else 0) * ↑(c j)
    simp only [mul_comm]
  have h3 : (W * W).coeff = sqr W.coeff := by ext k; rw [coeff_mul, Finset.Nat.sum_antidiagonal_eq_sum_range_succ_mk]; /-> h1 : ∀ (p : ℝ[X]), (eu p).coeff k✝ = ↑k✝ * p.coeff k✝;  h2 : ∀ (c : ℕ → ℤ) (p : ℝ[X]), (lp c * p).coeff k✝ = ls c p.coeff k✝  ⊢ ∑ k_1 ∈ Finset.range k.succ, W.coeff (k_1, k - k_1).1 * W.coeff (k_1, k - k_1).2 = sqr W.coeff k -/ rfl
  simp only [Xp, XX, coeff_add, h1, h2, h3]

lemma XX_bound {co : ℕ → ℕ → ℤ} (hco : ∀ e < 6, ∀ j < 37, |co e j| ≤ 2 ^ 200) {a : ℕ → ℝ} {l : ℝ} (l0 : 0.125 ≤ l)
    (ha : ∀ k, |a k| ≤ 2 ^ 40 * l ^ k) {k : ℕ} (hk : k < 2 ^ 19) : |XX co a (sqr a) k| ≤ (2 ^ 240) ^ 2 * l ^ k := by
  have lp : 0 < l := by linarith
  have k1 : (k : ℝ) + 1 ≤ 2 ^ 19 := by exact_mod_cast hk
  have h : ∀ b : ℕ → ℝ, (∀ j ≤ k, |b j| ≤ 2 ^ 99 * l ^ j) → ∀ e < 6, |ls (co e) b k| ≤ 37 * (2 ^ 99 * (8 ^ 37 * l ^ k) * 2 ^ 200) := by
    intro b hb e he
    --> b : ℕ → ℝ;  hb : ∀ j ≤ k, |b j| ≤ 2 ^ 99 * l ^ j;  e : ℕ;  he : e < 6
    refine (Finset.abs_sum_le_sum_abs _ _).trans ((Finset.sum_le_card_nsmul _ _ (2 ^ 99 * (8 ^ 37 * l ^ k) * 2 ^ 200) fun j hj => ?_).trans (by simp))
    --> j : ℕ;  hj : j ∈ Finset.range 37
    --> ⊢ |(if j ≤ k then b (k - j) else 0) * ↑(co e j)| ≤ 2 ^ 99 * (8 ^ 37 * l ^ k) * 2 ^ 200
    rw [Finset.mem_range] at hj
    --> hj : j < 37
    have c : |(co e j : ℝ)| ≤ 2 ^ 200 := by exact_mod_cast hco e he j hj
    split_ifs with g
    swap; /-> g : ¬j ≤ k  ⊢ |0 * ↑(co e j)| ≤ 2 ^ 99 * (8 ^ 37 * l ^ k) * 2 ^ 200 -/ · rw [zero_mul, abs_zero]; /-> ⊢ 0 ≤ 2 ^ 99 * (8 ^ 37 * l ^ k) * 2 ^ 200 -/ positivity
    --> g : j ≤ k  ⊢ |b (k - j) * ↑(co e j)| ≤ 2 ^ 99 * (8 ^ 37 * l ^ k) * 2 ^ 200
    grw [abs_mul, c, hb _ (Nat.sub_le k j)]; gcongr _ * ?_ * _
    --> ⊢ l ^ (k - j) ≤ 8 ^ 37 * l ^ k
    calc l ^ (k - j) ≤ (8 * l) ^ j * l ^ (k - j) := le_mul_of_one_le_left (by positivity) (one_le_pow₀ (by linarith))
      _ ≤ _ := by rw [mul_pow, mul_assoc, pow_mul_pow_sub _ g]; gcongr; /-> ⊢ 1 ≤ 8 -/ simp
  have h1 := h a fun j _ => (ha j).trans (by gcongr <;> simp)
  --> h1 : ∀ e < 6, |ls (co e) a k| ≤ 37 * (2 ^ 99 * (8 ^ 37 * l ^ k) * 2 ^ 200)
  have h2 := h (sqr a) fun j hj => (Finset.abs_sum_le_sum_abs _ _).trans ((Finset.sum_le_card_nsmul _ _ (2 ^ 80 * l ^ j) fun i hi => by
    --> j : ℕ;  hj : j ≤ k;  i : ℕ;  hi : i ∈ Finset.range (j + 1)  ⊢ |a i * a (j - i)| ≤ 2 ^ 80 * l ^ j
    grw [abs_mul, ha, ha]; rw [mul_mul_mul_comm, pow_mul_pow_sub _ (Finset.mem_range_succ_iff.1 hi)]; linarith).trans (by
    --> j : ℕ;  hj : j ≤ k  ⊢ (Finset.range (j + 1)).card • (2 ^ 80 * l ^ j) ≤ 2 ^ 99 * l ^ j
    rw [Finset.card_range, nsmul_eq_mul, Nat.cast_succ]; grw [show (j : ℝ) + 1 ≤ 2 ^ 19 by grw [hj, k1]]; /-> ⊢ 2 ^ 19 * (2 ^ 80 * l ^ j) ≤ 2 ^ 99 * l ^ j -/ linarith))
  --> h2 : ∀ e < 6, |ls (co e) (sqr a) k| ≤ 37 * (2 ^ 99 * (8 ^ 37 * l ^ k) * 2 ^ 200)
  have k2 : |(k : ℝ)| ≤ 2 ^ 19 := by rw [Nat.abs_cast]; /-> ⊢ ↑k ≤ 2 ^ 19 -/ linarith
  have s : ∀ {x y u v : ℝ}, |x| ≤ u → |y| ≤ v → |x + k * y| ≤ u + 2 ^ 19 * v := fun a b => by grw [abs_add_le, abs_mul, k2, a, b]
  refine ((abs_add_le _ _).trans (add_le_add (s (h1 0 (by simp)) (s (h1 1 (by simp)) (s (h1 2 (by simp)) (h1 3 (by simp)))))
    (s (h2 4 (by simp)) (h2 5 (by simp))))).trans ?_
  --> ⊢ 37 * (2 ^ 99 * (8 ^ 37 * l ^ k) * 2 ^ 200) + 2 ^ 19 * (37 * (2 ^ 99 * (8 ^ 37 * l ^ k) * 2 ^ 200) + 2 ^ 19 * (37 * (2 ^ 99 * (8 ^ 37 * l ^ k) * 2 ^ 200) + 2 ^ 19 * (37 * (2 ^ 99 * (8 ^ 37 * l ^ k) * 2 ^ 200)))) + (37 * (2 ^ 99 * (8 ^ 37 * l ^ k) * 2 ^ 200) + 2 ^ 19 * (37 * (2 ^ 99 * (8 ^ 37 * l ^ k) * 2 ^ 200))) ≤ (2 ^ 240) ^ 2 * l ^ k
  linarith [pow_pos lp k]

/-- `n / d` maps `[-1, 1]` onto the squared radii `[0, 1]`, with the slope `1 / g` at the surface, and `co` gives the equation in that variable. -/
structure Chart (co : ℕ → ℕ → ℤ) (n d : ℝ[X]) (g : ℝ) : Prop where
  hco : ∀ e < 6, ∀ j < 37, |co e j| ≤ 2 ^ 200
  c4 : co 4 0 = 0
  c5 : co 5 0 = 0
  id : ∀ W, X ^ 3 * Ep n d W = d ^ 2 * Xp co W
  pos : ∀ z : ℝ, |z| ≤ 1 → 1 ≤ d.eval z ∧ 1 ≤ (wr n d).eval z
  left : n.eval (-1) = 0
  right : n.eval 1 = d.eval 1
  eg : d.eval 1 ^ 2 / (wr n d).eval 1 = g
  g1 : |g| ≤ 100
  g2 : |(nx n d 1 (d * d)).eval 1 / (wr n d).eval 1 ^ 3| ≤ 100

lemma of_residual {co : ℕ → ℕ → ℤ} {n d W : ℝ[X]} {g ε : ℝ} (ch : Chart co n d g)
    (res : ∀ z : ℝ, |z| ≤ 1 → |(Ep n d W).eval z| ≤ d.eval z ^ 2 * ε) (Wb : ∀ z : ℝ, |z| ≤ 1 → |W.eval z| ≤ 100)
    (W0 : W.eval (-1) ∈ Icc 1 49) (e0 : |W.eval 1| ≤ ε) (e1 : 200 * |(derivative W).eval 1| ≤ ε)
    (hx : 2 * g ^ 2 * (derivative (derivative W)).eval 1 ∈ Icc 4.05 4.09) (hε : 2 ^ 100 * ε ≤ 1) :
    ∃ ω, Crit ω ∧ |ω ^ 2 - 2 * g ^ 2 * (derivative (derivative W)).eval 1| ≤ 2 ^ 80 * ε := by
  have dp := fun z hz => one_pos.trans_le (ch.pos z hz).1
  --> dp : ∀ (z : ℝ), |z| ≤ 1 → 0 < Polynomial.eval z d
  have wp := fun z hz => one_pos.trans_le (ch.pos z hz).2
  --> wp : ∀ (z : ℝ), |z| ≤ 1 → 0 < Polynomial.eval z (wr n d)
  have dS : ∀ z : ℝ, |z| ≤ 1 → HasDerivAt (fun z => n.eval z / d.eval z) ((wr n d).eval z / d.eval z ^ 2) z := fun z hz =>
    ((n.hasDerivAt z).fun_div (d.hasDerivAt z) (dp z hz).ne').congr_deriv (by simp [wr])
  obtain ⟨Z, cZ, Z1, Z2, Z3⟩ := inverse (a := -1) (b := 1) (by simp) (fun z hz => (dS z (abs_le.2 hz)).continuousAt.continuousWithinAt)
    (fun z hz => dS z (abs_lt.2 hz).le) fun z hz => div_pos (wp z (abs_lt.2 hz).le) (pow_pos (dp z (abs_lt.2 hz).le) 2)
  --> Z : ℝ → ℝ;  cZ : Continuous Z;  Z1 : ∀ (y : ℝ), Z y ∈ Icc (-1) 1
  --> Z2 : ∀ x ∈ Icc (-1) 1, Z (Polynomial.eval x n / Polynomial.eval x d) = x
  --> Z3 : ∀ y ∈ Icc (Polynomial.eval (-1) n / Polynomial.eval (-1) d) (Polynomial.eval 1 n / Polynomial.eval 1 d), Polynomial.eval (Z y) n / Polynomial.eval (Z y) d = y
  replace Z1 : ∀ s, |Z s| ≤ 1 := fun s => abs_le.2 (Z1 s)
  have Za := Z2 (-1) (by simp); have Zb := Z2 1 (by simp)
  --> Za : Z (Polynomial.eval (-1) n / Polynomial.eval (-1) d) = -1
  --> Zb : Z (Polynomial.eval 1 n / Polynomial.eval 1 d) = 1
  simp only [ch.left, ch.right, zero_div, div_self (dp 1 (by simp)).ne'] at Za Zb Z3
  --> Za : Z 0 = -1;  Zb : Z 1 = 1
  --> Z3 : ∀ y ∈ Icc 0 1, Polynomial.eval (Z y) n / Polynomial.eval (Z y) d = y
  have dZ : ∀ p : ℝ[X], ∀ s ∈ Ioo (0 : ℝ) 1, HasDerivAt (fun s => p.eval (Z s)) ((derivative p).eval (Z s) * ((wr n d).eval (Z s) / d.eval (Z s) ^ 2)⁻¹) s :=
    fun p s hs => (p.hasDerivAt _).comp s ((dS _ (Z1 s)).of_local_left_inverse cZ.continuousAt (div_pos (wp _ (Z1 s)) (pow_pos (dp _ (Z1 s)) 2)).ne'
      (eventually_of_mem (Icc_mem_nhds hs.1 hs.2) Z3))
  have c : ∀ (p : ℝ[X]) (k : ℕ), Continuous fun s => p.eval (Z s) / (wr n d).eval (Z s) ^ k := fun p k =>
    .div (by fun_prop) (by fun_prop) fun s => pow_ne_zero _ (wp _ (Z1 s)).ne'
  have D : ∀ (p : ℝ[X]) (k : ℕ), ∀ s ∈ Ioo (0 : ℝ) 1, HasDerivAt (fun s => p.eval (Z s) / (wr n d).eval (Z s) ^ (k + 1))
      ((nx n d (k + 1) p).eval (Z s) / (wr n d).eval (Z s) ^ (k + 3)) s := fun p k s hs => by
    --> p : ℝ[X];  k : ℕ;  s : ℝ;  hs : s ∈ Ioo 0 1
    --> ⊢ HasDerivAt (fun s => Polynomial.eval (Z s) p / Polynomial.eval (Z s) (wr n d) ^ (k + 1)) (Polynomial.eval (Z s) (nx n d (k + 1) p) / Polynomial.eval (Z s) (wr n d) ^ (k + 3)) s
    have := wp _ (Z1 s)
    --> this : 0 < Polynomial.eval (Z s) (wr n d)
    refine ((dZ p s hs).fun_div ((dZ _ s hs).fun_pow _) (by positivity)).congr_deriv ?_
    --> ⊢ (Polynomial.eval (Z s) (derivative p) * (Polynomial.eval (Z s) (wr n d) / Polynomial.eval (Z s) d ^ 2)⁻¹ * … - Polynomial.eval (Z s) p * (↑(k + 1) * Polynomial.eval (Z s) (wr n d) ^ (k + 1 - 1) * (Polynomial.eval (Z s) (derivative (wr n d)) * (Polynomial.eval (Z s) (wr n d) / Polynomial.eval (Z s) d ^ 2)⁻¹))) / (Polynomial.eval (Z s) (wr n d) ^ (k + 1)) ^ 2 = … / …
    simp [nx]; field_simp; /-> ⊢ Polynomial.eval (Z s) d ^ 2 * (… * … - Polynomial.eval (Z s) p * (↑k + 1) * Polynomial.eval (Z s) (wr n d) ^ k * …) * … = Polynomial.eval (Z s) d ^ 2 * Polynomial.eval (Z s) (wr n d) * (Polynomial.eval (Z s) (wr n d) ^ (k + 1)) ^ 2 * (Polynomial.eval (Z s) (derivative p) * Polynomial.eval (Z s) (wr n d) - Polynomial.eval (Z s) p * (↑k + 1) * Polynomial.eval (Z s) (derivative (wr n d))) -/ ring
  have w1 := wp 1 (by simp)
  --> w1 : 0 < Polynomial.eval 1 (wr n d)
  refine approx (W := fun s => W.eval (Z s)) (by fun_prop) (c (d * d * derivative W) 1) (c _ 3)
    (fun s hs => (dZ W s hs).congr_deriv (by simp; ring)) (D _ 0) (D _ 2) (fun s hs => ?_) (fun s => Wb _ (Z1 s))
    (by rwa [Za]) (by rwa [Zb]) ?_ ?_ hx hε
  --> s : ℝ;  hs : s ∈ Ioo 0 1  ⊢ (long)
  · have e := Z3 s (Ioo_subset_Icc_self hs)
    --> e : Polynomial.eval (Z s) n / Polynomial.eval (Z s) d = s  ⊢ (long)
    have hz := Z1 s
    --> hz : |Z s| ≤ 1  ⊢ (long)
    generalize Z s = z at e hz
    --> z : ℝ;  e : Polynomial.eval z n / Polynomial.eval z d = s;  hz : |z| ≤ 1  ⊢ (long)
    subst e
    --> hs : Polynomial.eval z n / Polynomial.eval z d ∈ Ioo 0 1  ⊢ (long)
    have := wp z hz; have := dp z hz
    --> this✝ : 0 < Polynomial.eval z (wr n d);  this : 0 < Polynomial.eval z d  ⊢ (long)
    refine le_trans (le_of_eq (congrArg _ (?_ : _ = (Ep n d W).eval z / (d.eval z ^ 2 * (wr n d).eval z ^ 5)))) ?_
    · simp [Ep]; field_simp; ring
    --> ⊢ |Polynomial.eval z (Ep n d W) / (Polynomial.eval z d ^ 2 * Polynomial.eval z (wr n d) ^ 5)| ≤ ε
    rw [abs_div, abs_of_pos (a := _ * _) (by positivity)]
    --> ⊢ |Polynomial.eval z (Ep n d W)| / (Polynomial.eval z d ^ 2 * Polynomial.eval z (wr n d) ^ 5) ≤ ε
    grw [← (ch.pos z hz).2, res z hz]; apply le_of_eq; /-> ⊢ Polynomial.eval z d ^ 2 * ε / (Polynomial.eval z d ^ 2 * 1 ^ 5) = ε -/ field_simp
  --> ⊢ |Polynomial.eval (Z 1) (d * d * derivative W) / Polynomial.eval (Z 1) (wr n d) ^ 1| ≤ ε
  · refine le_trans (le_of_eq (congrArg _ (?_ : _ = g * (derivative W).eval 1))) ?_
    --> ⊢ … = g * Polynomial.eval 1 (derivative W)
    · rw [Zb, ← ch.eg]; simp; /-> ⊢ Polynomial.eval 1 d * Polynomial.eval 1 d * Polynomial.eval 1 (derivative W) / Polynomial.eval 1 (wr n d) = Polynomial.eval 1 d ^ 2 / Polynomial.eval 1 (wr n d) * Polynomial.eval 1 (derivative W) -/ ring
    --> ⊢ |g * Polynomial.eval 1 (derivative W)| ≤ ε
    grw [abs_mul, ch.g1]; /-> ⊢ 100 * |Polynomial.eval 1 (derivative W)| ≤ ε -/ linarith [abs_nonneg ((derivative W).eval 1)]
  --> ⊢ |2 * (Polynomial.eval (Z 1) (nx n d (0 + 1) (d * d * derivative W)) / Polynomial.eval (Z 1) (wr n d) ^ 3) - …| ≤ ε
  · refine le_trans (le_of_eq (congrArg _ (?_ : _ = (nx n d 1 (d * d)).eval 1 / (wr n d).eval 1 ^ 3 * (2 * (derivative W).eval 1)))) ?_
    --> ⊢ … = Polynomial.eval 1 (nx n d 1 (d * d)) / Polynomial.eval 1 (wr n d) ^ 3 * (2 * Polynomial.eval 1 (derivative W))
    · rw [Zb, ← ch.eg]; simp [nx]; field_simp; ring
    --> ⊢ |Polynomial.eval 1 (nx n d 1 (d * d)) / Polynomial.eval 1 (wr n d) ^ 3 * (2 * Polynomial.eval 1 (derivative W))| ≤ ε
    grw [abs_mul, ch.g2, abs_mul, abs_two]; /-> ⊢ 100 * (2 * |Polynomial.eval 1 (derivative W)|) ≤ ε -/ linarith

theorem series {co : ℕ → ℕ → ℤ} {n d : ℝ[X]} {g δ l : ℝ} (ch : Chart co n d g) {N : ℕ} (hN : N ≤ 2 ^ 17) {a : ℕ → ℝ}
    (l0 : 0.125 ≤ l) (l1 : l ≤ 1) (ha : ∀ k, |a k| ≤ 2 ^ 40 * l ^ k) (a0 : ∀ k, N ≤ k → a k = 0)
    (hX : ∀ k, 3 ≤ k → k < N → |XX co a (sqr a) k| ≤ δ) (hl : (2 ^ 240) ^ 2 * l ^ N ≤ δ)
    (Wb : ∑ k ∈ Finset.range N, |a k| ≤ 100) (W0 : ∑ k ∈ Finset.range N, a k * (-1) ^ k ∈ Icc 1 49)
    (e0 : |∑ k ∈ Finset.range N, a k| ≤ δ) (e1 : |∑ k ∈ Finset.range N, k * a k| ≤ δ)
    (hx : 2 * g ^ 2 * ∑ k ∈ Finset.range N, (k * (k - 1) : ℕ) * a k ∈ Icc 4.05 4.09) (hδ : 2 ^ 120 * δ ≤ 1) :
    ∃ ω, Crit ω ∧ |ω ^ 2 - 2 * g ^ 2 * ∑ k ∈ Finset.range N, (k * (k - 1) : ℕ) * a k| ≤ 2 ^ 80 * (2 ^ 19 * δ) := by
  have δ0 := (abs_nonneg _).trans e0
  --> δ0 : 0 ≤ δ
  obtain ⟨W, hW⟩ : ∃ W : ℝ[X], W = ∑ k ∈ Finset.range N, monomial k (a k) := ⟨_, rfl⟩
  have cW : W.coeff = a := by ext k; /-> k : ℕ  ⊢ W.coeff k = a k -/ simp +contextual [hW, coeff_monomial, a0]
  have v2 : ∑ k ∈ Finset.range N, (k * (k - 1) : ℕ) * a k = (derivative (derivative W)).eval 1 := by
    simp only [hW, derivative_sum, derivative_monomial, eval_finsetSum, eval_monomial]
    --> ⊢ ∑ k ∈ Finset.range N, ↑(k * (k - 1)) * a k = ∑ x ∈ Finset.range N, a x * ↑x * ↑(x - 1) * 1 ^ (x - 1 - 1)
    exact Finset.sum_congr rfl fun _ _ => by push_cast; /-> x✝ : x✝¹ ∈ Finset.range N  ⊢ ↑x✝¹ * ↑(x✝¹ - 1) * a x✝¹ = a x✝¹ * ↑x✝¹ * ↑(x✝¹ - 1) * 1 ^ (x✝¹ - 1 - 1) -/ ring
  rw [v2] at hx ⊢
  --> hx : 2 * g ^ 2 * Polynomial.eval 1 (derivative (derivative W)) ∈ Icc 4.05 4.09
  --> ⊢ ∃ ω, Crit ω ∧ |ω ^ 2 - 2 * g ^ 2 * Polynomial.eval 1 (derivative (derivative W))| ≤ 2 ^ 80 * (2 ^ 19 * δ)
  refine of_residual ch (fun z hz => ?_) (fun z hz => ?_) (by simpa [hW, eval_finsetSum] using W0) ?_ ?_ hx (by linarith)
  --> z : ℝ;  hz : |z| ≤ 1  ⊢ |Polynomial.eval z (Ep n d W)| ≤ Polynomial.eval z d ^ 2 * (2 ^ 19 * δ)
  · obtain ⟨Q, hQ⟩ : X ^ 3 ∣ Xp co W := prime_X.pow_dvd_of_dvd_mul_left 3 (fun h => by
      --> h : X ∣ d ^ 2  ⊢ False
      have := X_dvd_iff.1 (prime_X.dvd_of_dvd_pow h); rw [coeff_zero_eq_eval_zero] at this
      --> this : Polynomial.eval 0 d = 0
      linarith [(ch.pos 0 (by simp)).1]) ⟨_, (ch.id W).symm⟩
    have e : Ep n d W = d ^ 2 * Q := mul_left_cancel₀ (pow_ne_zero 3 X_ne_zero) (by rw [ch.id, hQ]; /-> ⊢ d ^ 2 * (X ^ 3 * Q) = X ^ 3 * (d ^ 2 * Q) -/ ring)
    have cQ : ∀ k, Q.coeff k = XX co a (sqr a) (k + 3) := fun k => by rw [← cW, ← Xp_coeff, hQ, coeff_X_pow_mul]
    have dQ : Q.natDegree < 300000 + 1 := Nat.lt_succ_of_le (natDegree_le_iff_coeff_eq_zero.2 fun k hk => by
      --> k : ℕ;  hk : 300000 < k  ⊢ Q.coeff k = 0
      have h : ∀ b : ℕ → ℝ, (∀ j, 2 * N ≤ j → b j = 0) → ∀ c, ls c b (k + 3) = 0 := fun b hb c =>
        Finset.sum_eq_zero fun j hj => by rw [Finset.mem_range] at hj; /-> b : ℕ → ℝ;  hb : ∀ (j : ℕ), 2 * N ≤ j → b j = 0;  c : ℕ → ℤ;  j : ℕ;  hj : j < 37  ⊢ (if j ≤ k + 3 then b (k + 3 - j) else 0) * ↑(c j) = 0 -/ simp [hb (k + 3 - j) (by omega)]
      simp [cQ, XX, h a fun j hj => a0 j (by omega), h (sqr a) fun j hj => Finset.sum_eq_zero fun i _ =>
        mul_eq_zero.2 ((show N ≤ i ∨ N ≤ j - i by omega).imp (a0 _) (a0 _))])
    rw [e, eval_mul, eval_pow, abs_mul, abs_sq, eval_eq_sum_range' dQ]; gcongr
    --> ⊢ |∑ i ∈ Finset.range (300000 + 1), Q.coeff i * z ^ i| ≤ 2 ^ 19 * δ
    refine (Finset.abs_sum_le_sum_abs _ _).trans ((Finset.sum_le_card_nsmul _ _ δ fun k hk => ?_).trans (by
      --> ⊢ (Finset.range (300000 + 1)).card • δ ≤ 2 ^ 19 * δ
      rw [Finset.card_range, nsmul_eq_mul]; push_cast; /-> ⊢ 300001 * δ ≤ 2 ^ 19 * δ -/ linarith))
    --> k : ℕ;  hk : k ∈ Finset.range (300000 + 1)  ⊢ |Q.coeff k * z ^ k| ≤ δ
    rw [Finset.mem_range] at hk
    --> hk : k < 300000 + 1
    grw [abs_mul, abs_pow, hz, one_pow, mul_one, cQ]
    --> ⊢ |XX co a (sqr a) (k + 3)| ≤ δ
    rcases lt_or_ge (k + 3) N with h | h
    --> h : k + 3 < N
    · exact hX _ (by omega) h
    --> h : N ≤ k + 3
    · grw [XX_bound ch.hco l0 ha (by omega), pow_le_pow_of_le_one (by linarith) l1 h, hl]
  --> z : ℝ;  hz : |z| ≤ 1  ⊢ |Polynomial.eval z W| ≤ 100
  · rw [hW, eval_finsetSum]
    --> ⊢ |∑ i ∈ Finset.range N, Polynomial.eval z ((monomial i) (a i))| ≤ 100
    refine (Finset.abs_sum_le_sum_abs _ _).trans (le_trans (Finset.sum_le_sum fun k _ => ?_) Wb)
    --> k : ℕ;  x✝ : k ∈ Finset.range N  ⊢ |Polynomial.eval z ((monomial k) (a k))| ≤ |a k|
    grw [eval_monomial, abs_mul, abs_pow, hz]; /-> ⊢ |a k| * 1 ^ k ≤ |a k| -/ simp
  --> ⊢ |Polynomial.eval 1 W| ≤ 2 ^ 19 * δ
  · simp only [hW, eval_finsetSum, eval_monomial, one_pow, mul_one]; /-> ⊢ |∑ x ∈ Finset.range N, a x| ≤ 2 ^ 19 * δ -/ linarith
  --> ⊢ 200 * |Polynomial.eval 1 (derivative W)| ≤ 2 ^ 19 * δ
  · simp only [hW, derivative_sum, derivative_monomial, eval_finsetSum, eval_monomial, one_pow, mul_one, mul_comm (a _)]; /-> ⊢ 200 * |∑ x ∈ Finset.range N, ↑x * a x| ≤ 2 ^ 19 * δ -/ linarith

end Star3
end

noncomputable section
open MeasureTheory Set Function Filter Metric Real
open scoped ENNReal Topology RealInnerProductSpace
namespace Star3

/-! ## Residue number systems, and squaring by blocks -/

section
variable {K : Type*} [CommRing K]

lemma sum_flat {M : Type*} [AddCommMonoid M] (a n : ℕ) (f : ℕ → M) :
    ∑ v ∈ Finset.range n, ∑ u ∈ Finset.range a, f (a * v + u) = ∑ w ∈ Finset.range (a * n), f w := by
  induction n with
  --> ⊢ ∑ v ∈ Finset.range 0, ∑ u ∈ Finset.range a, f (a * v + u) = ∑ w ∈ Finset.range (a * 0), f w
  | zero => simp
  --> ih : ∑ v ∈ Finset.range n, ∑ u ∈ Finset.range a, f (a * v + u) = ∑ w ∈ Finset.range (a * n), f w
  --> ⊢ ∑ v ∈ Finset.range (n + 1), ∑ u ∈ Finset.range a, f (a * v + u) = ∑ w ∈ Finset.range (a * (n + 1)), f w
  | succ n ih => rw [Finset.sum_range_succ, ih, Nat.mul_succ, Finset.sum_range_add]

lemma sum_cut {M : Type*} [AddCommMonoid M] {a n : ℕ} (h : a ≤ n) (f : ℕ → M) :
    ∑ u ∈ Finset.range n, (if u < a then f u else 0) = ∑ u ∈ Finset.range a, f u := by
  rw [← Finset.sum_filter]; congr 1; ext u; simp; omega

lemma sum_eq {M : Type*} [AddCommMonoid M] {n : ℕ} {f g : ℕ → M} (h : ∀ u < n, f u = g u) :
    ∑ u ∈ Finset.range n, f u = ∑ u ∈ Finset.range n, g u := Finset.sum_congr rfl fun u hu => h u (Finset.mem_range.1 hu)

lemma sum_fold (a : ℕ → K) {k h m : ℕ} (e : k + 1 = h + m + h) : ∑ j ∈ Finset.range (k + 1), a j * a (k - j) =
    2 * ∑ j ∈ Finset.range h, a j * a (k - j) + ∑ j ∈ Finset.range m, a (h + j) * a (k - (h + j)) := by
  rw [e, Finset.sum_range_add, Finset.sum_range_add, add_right_comm, two_mul]; congr 2
  --> ⊢ ∑ x ∈ Finset.range h, a (h + m + x) * a (k - (h + m + x)) = ∑ j ∈ Finset.range h, a j * a (k - j)
  rw [← Finset.sum_range_reflect]
  --> ⊢ ∑ j ∈ Finset.range h, a (h + m + (h - 1 - j)) * a (k - (h + m + (h - 1 - j))) = …
  exact sum_eq fun u hu => by rw [mul_comm]; /-> u : ℕ;  hu : u < h  ⊢ a (k - (h + m + (h - 1 - u))) * a (h + m + (h - 1 - u)) = a u * a (k - u) -/ congr 2 <;> omega

def farSum (E : ℕ → K) (n : ℕ) : K :=
  2 * ∑ m ∈ Finset.range (n / 2), E m * (E (n - m) + E (n - (m + 1))) + E (n / 2) * ((2 * (n % 2) : ℕ) * E (n / 2 + 1) + E (n / 2))

lemma farSum_eq (E : ℕ → K) (n : ℕ) : farSum (fun m => if m < n then E m else 0) n =
    ∑ m ∈ Finset.range n, ∑ l ∈ Finset.range n, if m + l = n ∨ m + l + 1 = n then E m * E l else 0 := by
  rcases n with _ | n
  --> ⊢ farSum (fun m => if m < 0 then E m else 0) 0 = ∑ m ∈ Finset.range 0, ∑ l ∈ Finset.range 0, if m + l = 0 ∨ m + l + 1 = 0 then E m * E l else 0
  · simp [farSum]
  --> ⊢ farSum (fun m => if m < n + 1 then E m else 0) (n + 1) = ∑ m ∈ Finset.range (n + 1), ∑ l ∈ Finset.range (n + 1), if m + l = n + 1 ∨ m + l + 1 = n + 1 then E m * E l else 0
  have h : ∀ E : ℕ → K, farSum E (n + 1) = ∑ j ∈ Finset.range (n + 1 + 1), E j * E (n + 1 - j) + ∑ j ∈ Finset.range (n + 1), E j * E (n - j) := by
    intro E
    simp only [farSum, mul_add, Finset.sum_add_distrib, Nat.add_sub_add_right]
    --> ⊢ 2 * ∑ x ∈ Finset.range ((n + 1) / 2), E x * E (n + 1 - x) + 2 * ∑ x ∈ Finset.range ((n + 1) / 2), E x * E (n - x) + (E ((n + 1) / 2) * (↑(2 * ((n + 1) % 2)) * E ((n + 1) / 2 + 1)) + E ((n + 1) / 2) * E ((n + 1) / 2)) = ∑ x ∈ Finset.range (n + 1 + 1), E x * E (n + 1 - x) + ∑ x ∈ Finset.range (n + 1), E x * E (n - x)
    obtain ⟨h, rfl | rfl⟩ := n.even_or_odd'
    --> h : ℕ
    --> ⊢ 2 * ∑ x ∈ Finset.range ((2 * h + 1) / 2), E x * E (2 * h + 1 - x) + 2 * ∑ x ∈ Finset.range ((2 * h + 1) / 2), E x * E (2 * h - x) + (E ((2 * h + 1) / 2) * (↑(2 * ((2 * h + 1) % 2)) * E ((2 * h + 1) / 2 + 1)) + E ((2 * h + 1) / 2) * E ((2 * h + 1) / 2)) = ∑ x ∈ Finset.range (2 * h + 1 + 1), E x * E (2 * h + 1 - x) + ∑ x ∈ Finset.range (2 * h + 1), E x * E (2 * h - x)
    · rw [sum_fold E (h := h) (m := 2) (by omega), sum_fold E (h := h) (m := 1) (by omega), show (2 * h + 1) / 2 = h by omega]
      --> ⊢ 2 * ∑ x ∈ Finset.range h, E x * E (2 * h + 1 - x) + 2 * ∑ x ∈ Finset.range h, E x * E (2 * h - x) + (E h * (↑(2 * ((2 * h + 1) % 2)) * E (h + 1)) + E h * E h) = 2 * ∑ j ∈ Finset.range h, E j * E (2 * h + 1 - j) + ∑ j ∈ Finset.range 2, E (h + j) * E (2 * h + 1 - (h + j)) + (2 * ∑ j ∈ Finset.range h, E j * E (2 * h - j) + ∑ j ∈ Finset.range 1, E (h + j) * E (2 * h - (h + j)))
      simp [Finset.sum_range_succ, show 2 * h + 1 - h = h + 1 by omega, show 2 * h - h = h by omega]; /-> ⊢ … + (E h * (2 * E (h + 1)) + E h * E h) = 2 * ∑ x ∈ Finset.range h, E x * E (2 * h + 1 - x) + (E h * E (h + 1) + E (h + 1) * E h) + (2 * ∑ x ∈ Finset.range h, E x * E (2 * h - x) + E h * E h) -/ ring
    --> h : ℕ
    --> ⊢ 2 * ∑ x ∈ Finset.range ((2 * h + 1 + 1) / 2), E x * E (2 * h + 1 + 1 - x) + 2 * ∑ x ∈ Finset.range ((2 * h + 1 + 1) / 2), E x * E (2 * h + 1 - x) + (E ((2 * h + 1 + 1) / 2) * (↑(2 * ((2 * h + 1 + 1) % 2)) * E ((2 * h + 1 + 1) / 2 + 1)) + E ((2 * h + 1 + 1) / 2) * E ((2 * h + 1 + 1) / 2)) = ∑ x ∈ Finset.range (2 * h + 1 + 1 + 1), E x * E (2 * h + 1 + 1 - x) + ∑ x ∈ Finset.range (2 * h + 1 + 1), E x * E (2 * h + 1 - x)
    · rw [sum_fold E (h := h + 1) (m := 1) (by omega), sum_fold E (k := 2 * h + 1) (h := h + 1) (m := 0) (by omega),
        show (2 * h + 1 + 1) / 2 = h + 1 by omega, show (2 * h + 1 + 1) % 2 = 0 by omega]
      simp [show 2 * h + 1 - h = h + 1 by omega]; /-> ⊢ 2 * ∑ x ∈ Finset.range (h + 1), E x * E (2 * h + 1 + 1 - x) + 2 * ∑ x ∈ Finset.range (h + 1), E x * E (2 * h + 1 - x) + E (h + 1) * E (h + 1) = 2 * ∑ j ∈ Finset.range (h + 1), E j * E (2 * h + 2 - j) + E (h + 1) * E (h + 1) + 2 * ∑ x ∈ Finset.range (h + 1), E x * E (2 * h + 1 - x) -/ ring
  rw [h, Finset.sum_range_succ, if_neg (lt_irrefl _), zero_mul, add_zero, ← Finset.sum_add_distrib]
  --> ⊢ ∑ x ∈ Finset.range (n + 1), (((if x < n + 1 then E x else 0) * if n + 1 - x < n + 1 then E (n + 1 - x) else 0) + (if x < n + 1 then E x else 0) * if n - x < n + 1 then E (n - x) else 0) = …
  refine sum_eq fun m hm => ?_
  --> m : ℕ;  hm : m < n + 1
  --> ⊢ (((if m < n + 1 then E m else 0) * if n + 1 - m < n + 1 then E (n + 1 - m) else 0) + (if m < n + 1 then E m else 0) * if n - m < n + 1 then E (n - m) else 0) = …
  trans ∑ l ∈ Finset.range (n + 1), ((if l = n + 1 - m then E m * E l else 0) + if l = n - m then E m * E l else 0)
  --> ⊢ … = ∑ l ∈ Finset.range (n + 1), ((if l = n + 1 - m then E m * E l else 0) + if l = n - m then E m * E l else 0)
  · simp only [Finset.sum_add_distrib, Finset.sum_ite_eq', Finset.mem_range, if_pos hm, mul_ite, mul_zero]
  --> ⊢ ∑ l ∈ Finset.range (n + 1), ((if l = n + 1 - m then E m * E l else 0) + if l = n - m then E m * E l else 0) = …
  · exact sum_eq fun l hl => by split_ifs <;> first | omega | simp

lemma dft_orth {ω : K} (h : ω ^ 128 = -1) [IsDomain K] (h2 : (2 : K) ≠ 0) (d : ℕ) :
    ∑ t ∈ Finset.range 256, (ω ^ d) ^ t = if d % 256 = 0 then 256 else 0 := by
  have h1 : ω ^ 256 = 1 := by rw [pow_mul ω 128 2, h]; /-> ⊢ (-1) ^ 2 = 1 -/ simp
  have o : orderOf ω = 256 := orderOf_eq_prime_pow (p := 2) (n := 7) (fun g => h2 (by linear_combination h - g)) h1
  split_ifs with g
  --> g : d % 256 = 0  ⊢ ∑ t ∈ Finset.range 256, (ω ^ d) ^ t = 256
  · simp [pow_eq_pow_mod d h1, g]
  --> g : ¬d % 256 = 0  ⊢ ∑ t ∈ Finset.range 256, (ω ^ d) ^ t = 0
  refine eq_zero_of_ne_zero_of_mul_right_eq_zero (x := ω ^ d - 1) (sub_ne_zero.2 fun k => ?_) ?_
  --> k : ω ^ d = 1  ⊢ False
  · have := orderOf_dvd_of_pow_eq_one k; rw [o] at this; /-> this : 256 ∣ d -/ omega
  --> ⊢ (∑ t ∈ Finset.range 256, (ω ^ d) ^ t) * (ω ^ d - 1) = 0
  · rw [geom_sum_mul, pow_right_comm, h1]; /-> ⊢ 1 ^ d - 1 = 0 -/ simp

lemma block_square {ω : K} (h : ω ^ 128 = -1) [IsDomain K] (h2 : (2 : K) ≠ 0) {u : K} (hu : 256 * u = 1) (a : ℕ → K) (k : ℕ) :
    ((if k < 128 then 1 else 2 : ℕ) : K) * ∑ j ∈ Finset.range (k % 128 + 1), a j * a (k - j) +
      (∑ t ∈ Finset.range 256, farSum (fun m => if m < k / 128 then ∑ j ∈ Finset.range 128, a (128 * m + j) * ω ^ (t * (128 * m + j)) else 0)
        (k / 128) * ω ^ (255 * k * t)) * u = ∑ j ∈ Finset.range (k + 1), a j * a (k - j) := by
  simp only [farSum_eq]
  --> ⊢ … + (∑ x ∈ Finset.range 256, (∑ m ∈ Finset.range (k / 128), ∑ l ∈ Finset.range (k / 128), if m + l = k / 128 ∨ m + l + 1 = k / 128 then (∑ j ∈ Finset.range 128, a (128 * m + j) * ω ^ (x * (128 * m + j))) * ∑ j ∈ Finset.range 128, a (128 * l + j) * ω ^ (x * (128 * l + j)) else 0) * ω ^ (255 * k * x)) * u = …
  split_ifs with g
  --> g : k < 128
  --> ⊢ ↑1 * ∑ j ∈ Finset.range (k % 128 + 1), a j * a (k - j) + (∑ x ∈ Finset.range 256, (∑ m ∈ Finset.range (k / 128), ∑ l ∈ Finset.range (k / 128), if m + l = k / 128 ∨ m + l + 1 = k / 128 then (∑ j ∈ Finset.range 128, a (128 * m + j) * ω ^ (x * (128 * m + j))) * ∑ j ∈ Finset.range 128, a (128 * l + j) * ω ^ (x * (128 * l + j)) else 0) * ω ^ (255 * k * x)) * u = ∑ j ∈ Finset.range (k + 1), a j * a (k - j)
  · simp [Nat.div_eq_of_lt g, Nat.mod_eq_of_lt g]
  --> g : ¬k < 128
  --> ⊢ ↑2 * ∑ j ∈ Finset.range (k % 128 + 1), a j * a (k - j) + (∑ x ∈ Finset.range 256, (∑ m ∈ Finset.range (k / 128), ∑ l ∈ Finset.range (k / 128), if m + l = k / 128 ∨ m + l + 1 = k / 128 then (∑ j ∈ Finset.range 128, a (128 * m + j) * ω ^ (x * (128 * m + j))) * ∑ j ∈ Finset.range 128, a (128 * l + j) * ω ^ (x * (128 * l + j)) else 0) * ω ^ (255 * k * x)) * u = ∑ j ∈ Finset.range (k + 1), a j * a (k - j)
  rw [sum_fold a (k := k) (h := k % 128 + 1) (m := 128 * (k / 128) - (k % 128 + 1)) (by omega), Nat.cast_two,
    ← Finset.sum_Ico_eq_sum_range (fun j => a j * a (k - j))]
  --> ⊢ 2 * … + … = 2 * ∑ j ∈ Finset.range (k % 128 + 1), a j * a (k - j) + ∑ k_1 ∈ Finset.Ico (k % 128 + 1) (128 * (k / 128)), a k_1 * a (k - k_1)
  congr 1
  --> ⊢ (∑ x ∈ Finset.range 256, (∑ m ∈ Finset.range (k / 128), ∑ l ∈ Finset.range (k / 128), if m + l = k / 128 ∨ m + l + 1 = k / 128 then (∑ j ∈ Finset.range 128, a (128 * m + j) * ω ^ (x * (128 * m + j))) * ∑ j ∈ Finset.range 128, a (128 * l + j) * ω ^ (x * (128 * l + j)) else 0) * ω ^ (255 * k * x)) * u = ∑ k_1 ∈ Finset.Ico (k % 128 + 1) (128 * (k / 128)), a k_1 * a (k - k_1)
  trans ∑ i ∈ Finset.range (128 * (k / 128)), ∑ j ∈ Finset.range (128 * (k / 128)), if j = k - i then a i * a j else 0
  swap
  --> ⊢ (∑ i ∈ Finset.range (128 * (k / 128)), ∑ j ∈ Finset.range (128 * (k / 128)), if j = k - i then a i * a j else 0) = …
  · simp only [Finset.sum_ite_eq']; rw [← Finset.sum_filter]; congr 1; ext i; simp; /-> i : ℕ  ⊢ i < 128 * (k / 128) ∧ k - i < 128 * (k / 128) ↔ k % 128 < i ∧ i < 128 * (k / 128) -/ omega
  --> ⊢ … = ∑ i ∈ Finset.range (128 * (k / 128)), ∑ j ∈ Finset.range (128 * (k / 128)), if j = k - i then a i * a j else 0
  simp only [← sum_flat 128 (k / 128), Finset.sum_mul (Finset.range (k / 128))]
  rw [Finset.sum_comm, Finset.sum_mul]; refine sum_eq fun m hm => ?_
  --> m : ℕ;  hm : m < k / 128
  --> ⊢ (∑ x ∈ Finset.range 256, ∑ i ∈ Finset.range (k / 128), (if m + i = k / 128 ∨ m + i + 1 = k / 128 then … * ∑ j ∈ Finset.range 128, a (128 * i + j) * ω ^ (x * (128 * i + j)) else 0) * ω ^ (255 * k * x)) * u = ∑ u ∈ Finset.range 128, ∑ v ∈ Finset.range (k / 128), ∑ u_1 ∈ Finset.range 128, if 128 * v + u_1 = k - (128 * m + u) then a (128 * m + u) * a (128 * v + u_1) else 0
  rw [Finset.sum_comm, Finset.sum_mul, Finset.sum_comm (s := Finset.range 128)]; refine sum_eq fun l hl => ?_
  --> l : ℕ;  hl : l < k / 128
  --> ⊢ (∑ x ∈ Finset.range 256, (if m + l = k / 128 ∨ m + l + 1 = k / 128 then … * ∑ j ∈ Finset.range 128, a (128 * l + j) * ω ^ (x * (128 * l + j)) else 0) * ω ^ (255 * k * x)) * u = ∑ x ∈ Finset.range 128, ∑ u ∈ Finset.range 128, if 128 * l + u = k - (128 * m + x) then a (128 * m + x) * a (128 * l + u) else 0
  by_cases c : m + l = k / 128 ∨ m + l + 1 = k / 128
  swap
  --> c : ¬(m + l = k / 128 ∨ m + l + 1 = k / 128)
  · simp only [if_neg c, zero_mul, Finset.sum_const_zero]
    --> ⊢ 0 = ∑ x ∈ Finset.range 128, ∑ u ∈ Finset.range 128, if 128 * l + u = k - (128 * m + x) then a (128 * m + x) * a (128 * l + u) else 0
    exact (Finset.sum_eq_zero fun i hi => Finset.sum_eq_zero fun j hj => if_neg (by rw [Finset.mem_range] at hi hj; omega)).symm
  --> c : m + l = k / 128 ∨ m + l + 1 = k / 128
  simp only [if_pos c, Finset.sum_mul_sum]; simp only [Finset.sum_mul (Finset.range 128)]
  --> ⊢ (∑ x ∈ Finset.range 256, ∑ x_1 ∈ Finset.range 128, ∑ i ∈ Finset.range 128, a (128 * m + x_1) * ω ^ (x * (128 * m + x_1)) * (a (128 * l + i) * ω ^ (x * (128 * l + i))) * ω ^ (255 * k * x)) * u = …
  rw [Finset.sum_comm, Finset.sum_mul]; refine sum_eq fun i hi => ?_
  --> i : ℕ;  hi : i < 128
  --> ⊢ (∑ x ∈ Finset.range 256, ∑ i_1 ∈ Finset.range 128, a (128 * m + i) * ω ^ (x * (128 * m + i)) * (a (128 * l + i_1) * ω ^ (x * (128 * l + i_1))) * ω ^ (255 * k * x)) * u = ∑ u ∈ Finset.range 128, if 128 * l + u = k - (128 * m + i) then a (128 * m + i) * a (128 * l + u) else 0
  rw [Finset.sum_comm, Finset.sum_mul]; refine sum_eq fun j hj => ?_
  --> j : ℕ;  hj : j < 128
  --> ⊢ (∑ x ∈ Finset.range 256, … * (a (128 * l + j) * ω ^ (x * (128 * l + j))) * ω ^ (255 * k * x)) * u = if 128 * l + j = k - (128 * m + i) then a (128 * m + i) * a (128 * l + j) else 0
  trans a (128 * m + i) * a (128 * l + j) * (∑ t ∈ Finset.range 256, (ω ^ (128 * m + i + (128 * l + j) + 255 * k)) ^ t) * u
  --> ⊢ … = (a (128 * m + i) * a (128 * l + j) * ∑ t ∈ Finset.range 256, (ω ^ (128 * m + i + (128 * l + j) + 255 * k)) ^ t) * u
  · rw [Finset.mul_sum]; /-> ⊢ … = (∑ i_1 ∈ Finset.range 256, a (128 * m + i) * a (128 * l + j) * … ^ i_1) * u -/ exact congrArg (· * u) (sum_eq fun t _ => by ring)
  --> ⊢ (a (128 * m + i) * a (128 * l + j) * ∑ t ∈ Finset.range 256, (ω ^ (128 * m + i + (128 * l + j) + 255 * k)) ^ t) * u = …
  rw [dft_orth h h2, mul_assoc]; /-> ⊢ a (128 * m + i) * a (128 * l + j) * ((if … % 256 = 0 then 256 else 0) * u) = … -/ split_ifs <;> first | omega | simp [hu]
end

/-- The first `n` values of `P` are distinct primes of at most 30 bits. -/
structure Moduli (P : ℕ → ℕ) (n : ℕ) : Prop where
  pr : ∀ i < n, (P i).Prime
  lt : ∀ i < n, P i < 1073741824
  mono : ∀ i < n, ∀ j < i, P j < P i

def cof (P : ℕ → ℕ) (b n l : ℕ) : ℕ := ∏ j ∈ Finset.range n, if j = l then 1 else P (b + j)
def crt (P : ℕ → ℕ) (b n : ℕ) (y : ℕ → ℕ) : ℕ := ∑ l ∈ Finset.range n, y l * cof P b n l

variable {P : ℕ → ℕ} {NP b n : ℕ}

lemma cof_full {l : ℕ} (h : n ≤ l) : cof P b n l = ∏ j ∈ Finset.range n, P (b + j) :=
  Finset.prod_congr rfl fun j hj => if_neg (by rw [Finset.mem_range] at hj; /-> hj : j < n  ⊢ ¬j = l -/ omega)

lemma cof_mul {l : ℕ} (h : l < n) : cof P b n l * P (b + l) = cof P b n n := by
  rw [cof_full le_rfl, ← Finset.prod_erase_mul _ _ (Finset.mem_range.2 h), cof, ← Finset.filter_ne', Finset.prod_filter]; /-> ⊢ (∏ j ∈ Finset.range n, if j = l then 1 else P (b + j)) * P (b + l) = (∏ a ∈ Finset.range n, if a ≠ l then P (b + a) else 1) * P (b + l) -/ simp

lemma cof_zero {l j i : ℕ} (h : j < n) (g : j ≠ l) (e : i = b + j) : (cof P b n l : ZMod (P i)) = 0 := by
  subst e; rw [cof, Nat.cast_prod]; /-> ⊢ ∏ i ∈ Finset.range n, ↑(if i = l then 1 else P (b + i)) = 0 -/ exact Finset.prod_eq_zero (Finset.mem_range.2 h) (by simp [g])

lemma Moduli.cop (M : Moduli P NP) {i j : ℕ} (hi : i < NP) (hj : j < NP) (h : j ≠ i) : (P i).Coprime (P j) :=
  (Nat.coprime_primes (M.pr i hi) (M.pr j hj)).2 (by have := M.mono i hi j; have := M.mono j hj i; /-> this✝ : j < i → P j < P i;  this : i < j → P i < P j  ⊢ P i ≠ P j -/ omega)

lemma Moduli.ne (M : Moduli P NP) {i j : ℕ} (hi : i < NP) (hj : j < NP) (h : j ≠ i) : (P j : ZMod (P i)) ≠ 0 := by
  rw [Ne, ZMod.natCast_eq_zero_iff, ← (M.pr i hi).coprime_iff_not_dvd]; /-> ⊢ (P i).Coprime (P j) -/ exact M.cop hi hj h

lemma Moduli.cof_ne (M : Moduli P NP) {i l : ℕ} (hi : i < NP) (hb : b + n ≤ NP) (h : i < b ∨ b + n ≤ i ∨ i = b + l) :
    (cof P b n l : ZMod (P i)) ≠ 0 := by
  have := Fact.mk (M.pr i hi)
  --> this : Fact (Nat.Prime (P i))
  rw [cof, Nat.cast_prod, Finset.prod_ne_zero_iff]
  --> ⊢ ∀ a ∈ Finset.range n, ↑(if a = l then 1 else P (b + a)) ≠ 0
  intro j hj; rw [Finset.mem_range] at hj
  --> j : ℕ;  hj : j < n  ⊢ ↑(if j = l then 1 else P (b + j)) ≠ 0
  split_ifs; simp; /-> h✝ : ¬j = l  ⊢ ↑(P (b + j)) ≠ 0 -/ exact M.ne hi (by omega) (by omega)

lemma Moduli.cof_pos (M : Moduli P NP) (hb : b + n ≤ NP) : 0 < cof P b n n := by
  rw [cof_full le_rfl]; /-> ⊢ 0 < ∏ j ∈ Finset.range n, P (b + j) -/ exact Finset.prod_pos fun j hj => (M.pr _ (by rw [Finset.mem_range] at hj; omega)).pos

lemma crt_in (y : ℕ → ℕ) {l i : ℕ} (h : l < n) (e : i = b + l) : (crt P b n y : ZMod (P i)) = y l * cof P b n l := by
  rw [crt]; push_cast
  --> ⊢ ∑ x ∈ Finset.range n, ↑(y x) * ↑(cof P b n x) = ↑(y l) * ↑(cof P b n l)
  exact Finset.sum_eq_single_of_mem l (Finset.mem_range.2 h) fun j _ g => by rw [cof_zero h g.symm e, mul_zero]

lemma crt_frac {K : Type*} [Field K] (y : ℕ → ℕ) (h : (cof P b n n : K) ≠ 0) :
    (crt P b n y : K) = (∑ l ∈ Finset.range n, (y l : K) * (P (b + l) : K)⁻¹) * cof P b n n := by
  rw [crt, Finset.sum_mul]; push_cast
  --> ⊢ ∑ x ∈ Finset.range n, ↑(y x) * ↑(cof P b n x) = ∑ i ∈ Finset.range n, ↑(y i) * (↑(P (b + i)))⁻¹ * ↑(cof P b n n)
  refine sum_eq fun l hl => ?_
  --> l : ℕ;  hl : l < n  ⊢ ↑(y l) * ↑(cof P b n l) = ↑(y l) * (↑(P (b + l)))⁻¹ * ↑(cof P b n n)
  rw [← cof_mul hl] at h ⊢; push_cast at h ⊢; have := right_ne_zero_of_mul h; /-> h : ↑(cof P b n l) * ↑(P (b + l)) ≠ 0;  this : ↑(P (b + l)) ≠ 0  ⊢ ↑(y l) * ↑(cof P b n l) = ↑(y l) * (↑(P (b + l)))⁻¹ * (↑(cof P b n l) * ↑(P (b + l))) -/ field_simp

lemma crt_le {y : ℕ → ℕ} (h : ∀ l < n, y l < P (b + l)) : crt P b n y ≤ n * cof P b n n := by
  refine (Finset.sum_le_card_nsmul _ _ (cof P b n n) fun l hl => ?_).trans (by simp)
  --> l : ℕ;  hl : l ∈ Finset.range n  ⊢ y l * cof P b n l ≤ cof P b n n
  rw [Finset.mem_range] at hl
  --> hl : l < n
  rw [← cof_mul hl, mul_comm]; /-> ⊢ cof P b n l * y l ≤ cof P b n l * P (b + l) -/ exact Nat.mul_le_mul_left _ (h l hl).le

lemma Moduli.dvd (M : Moduli P NP) (hb : b + n ≤ NP) {x : ℤ} (h : ∀ l < n, (x : ZMod (P (b + l))) = 0) : (cof P b n n : ℤ) ∣ x := by
  rw [cof_full le_rfl, Nat.cast_prod]
  --> ⊢ ∏ i ∈ Finset.range n, ↑(P (b + i)) ∣ x
  refine Finset.prod_dvd_of_coprime (fun i hi j hj g => ?_) fun l hl => (ZMod.intCast_zmod_eq_zero_iff_dvd _ _).1 (h l (Finset.mem_range.1 hl))
  --> i : ℕ;  hi : i ∈ ↑(Finset.range n);  j : ℕ;  hj : j ∈ ↑(Finset.range n);  g : i ≠ j
  --> ⊢ (IsCoprime on fun i => ↑(P (b + i))) i j
  simp at hi hj
  --> hi : i < n;  hj : j < n
  exact Nat.isCoprime_iff_coprime.2 (M.cop (by omega) (by omega) (by omega))

lemma Moduli.zero (M : Moduli P NP) (hb : b + n ≤ NP) {x : ℤ} (h : ∀ i < b + n, (x : ZMod (P i)) = 0)
    (s : |(x : ℝ)| < cof P 0 b b * cof P b n n) : x = 0 := by
  refine Int.eq_zero_of_abs_lt_dvd (M.dvd (b := 0) (n := b + n) (by omega) fun l hl => h _ (by omega)) ?_
  --> ⊢ |x| < ↑(cof P 0 (b + n) (b + n))
  have : cof P 0 (b + n) (b + n) = cof P 0 b b * cof P b n n := by simp [cof_full le_rfl, Finset.prod_range_add]
  rw [this]; /-> ⊢ |x| < ↑(cof P 0 b b * cof P b n n) -/ exact_mod_cast s

/-- Changing base through 94 auxiliary primes, for groups of 46 primes. -/
lemma Moduli.extend (M : Moduli P NP) {A s m H : ℕ} (hA : A + 94 ≤ NP) (big : ∀ j < 94, 1072693248 ≤ P (A + j)) (hm : m ≤ 1000)
    (hs : 46 * (s + m) ≤ NP) (hH : 46 * H + 46 ≤ NP) (dj : H < s ∨ s + m ≤ H) {y v : ℕ → ℕ} {z : ℕ → ℕ → ℕ}
    (hy : ∀ i < 46 * m, y i < P (46 * s + i))
    (hz : ∀ g, ∀ l < 46, z g l < P (46 * H + l) ∧ (z g l : ZMod (P (46 * H + l))) = ((cof P (46 * g) 46 46 : ZMod (P (46 * H + l))) * cof P (46 * H) 46 l)⁻¹)
    (hv : ∀ j < 94, v j < P (A + j) ∧ (v j : ZMod (P (A + j))) = ∑ g ∈ Finset.range m,
      (crt P (46 * (g + s)) 46 (fun l => y (46 * g + l)) : ZMod (P (A + j))) * (crt P (46 * H) 46 (z (g + s)) * (cof P A 94 j : ZMod (P (A + j)))⁻¹))
    {l i : ℕ} (hl : l < 46) (hi : i = 46 * H + l) :
    (crt P A 94 v : ZMod (P i)) - ((∑ j ∈ Finset.range 94, v j + 536870912) / 1073741824 : ℕ) * cof P A 94 94 =
      ∑ j ∈ Finset.range (46 * m), (y j : ZMod (P i)) * (P (46 * s + j) : ZMod (P i))⁻¹ := by
  obtain ⟨V, hV⟩ : ∃ V, V = ∑ g ∈ Finset.range m, crt P (46 * (g + s)) 46 (fun l => y (46 * g + l)) * crt P (46 * H) 46 (z (g + s)) := ⟨_, rfl⟩
  obtain ⟨t, ht⟩ := M.dvd hA (x := crt P A 94 v - V) fun j hj => by
    --> j : ℕ;  hj : j < 94  ⊢ ↑(↑(crt P A 94 v) - ↑V) = 0
    have := Fact.mk (M.pr (A + j) (by omega))
    --> this : Fact (Nat.Prime (P (A + j)))
    have := M.cof_ne (i := A + j) (l := j) (by omega) hA (by simp)
    --> this : ↑(cof P A 94 j) ≠ 0
    rw [hV]; push_cast
    --> ⊢ ↑(crt P A 94 v) - ∑ x ∈ Finset.range m, ↑(crt P (46 * (x + s)) 46 fun l => y (46 * x + l)) * ↑(crt P (46 * H) 46 (z (x + s))) = 0
    rw [crt_in v hj rfl, (hv j hj).2, sub_eq_zero, Finset.sum_mul]
    --> ⊢ ∑ i ∈ Finset.range m, ↑(crt P (46 * (i + s)) 46 fun l => y (46 * i + l)) * (↑(crt P (46 * H) 46 (z (i + s))) * (↑(cof P A 94 j))⁻¹) * ↑(cof P A 94 j) = …
    exact sum_eq fun g _ => by rw [mul_assoc, inv_mul_cancel_right₀ this]
  --> t : ℤ;  ht : ↑(crt P A 94 v) - ↑V = ↑(cof P A 94 94) * t
  have small : 4 * V ≤ cof P A 94 94 := by
    have u : ∀ b, b + 46 ≤ NP → cof P b 46 46 ≤ 1073741824 ^ 46 := fun b hb => by
      --> b : ℕ;  hb : b + 46 ≤ NP  ⊢ cof P b 46 46 ≤ 1073741824 ^ 46
      rw [cof_full le_rfl]
      --> ⊢ ∏ j ∈ Finset.range 46, P (b + j) ≤ 1073741824 ^ 46
      exact (Finset.prod_le_pow_card _ _ _ fun j hj => (M.lt _ (by rw [Finset.mem_range] at hj; omega)).le).trans_eq (by rw [Finset.card_range])
    have : V ≤ (Finset.range m).card • ((46 * 1073741824 ^ 46) * (46 * 1073741824 ^ 46)) := hV ▸ Finset.sum_le_card_nsmul _ _ _ fun g hg => by
      --> g : ℕ;  hg : g ∈ Finset.range m
      --> ⊢ (crt P (46 * (g + s)) 46 fun l => y (46 * g + l)) * crt P (46 * H) 46 (z (g + s)) ≤ 46 * 1073741824 ^ 46 * (46 * 1073741824 ^ 46)
      rw [Finset.mem_range] at hg
      --> hg : g < m
      grw [crt_le fun l hl => (hz _ l hl).1, crt_le fun l hl => (hy _ (by omega)).trans_eq (by congr 1; omega), u _ hH, u _ (by omega)]
    rw [cof_full le_rfl]
    --> ⊢ 4 * V ≤ ∏ j ∈ Finset.range 94, P (A + j)
    refine le_trans ?_ (Finset.pow_card_le_prod _ _ _ fun j hj => big j (Finset.mem_range.1 hj))
    --> ⊢ 4 * V ≤ 1072693248 ^ (Finset.range 94).card
    grw [this, Finset.card_range, Finset.card_range, smul_eq_mul, hm]; /-> ⊢ 4 * (1000 * (46 * 1073741824 ^ 46 * (46 * 1073741824 ^ 46))) ≤ 1072693248 ^ 94 -/ norm_num
  have R0 : (0 : ℝ) < cof P A 94 94 := Nat.cast_pos.2 (M.cof_pos hA)
  have et : t = ((∑ j ∈ Finset.range 94, v j + 536870912) / 1073741824 : ℕ) := by
    have e := congrArg (Int.cast (R := ℝ)) ht
    --> e : ↑(↑(crt P A 94 v) - ↑V) = ↑(↑(cof P A 94 94) * t)
    push_cast at e; rw [crt_frac v R0.ne'] at e
    --> e : (∑ l ∈ Finset.range 94, ↑(v l) * (↑(P (A + l)))⁻¹) * ↑(cof P A 94 94) - ↑V = ↑(cof P A 94 94) * ↑t
    have b : ∀ j ∈ Finset.range 94, (v j : ℝ) ≤ 1073741824 * (v j * (P (A + j) : ℝ)⁻¹) ∧ 1073741824 * (v j * (P (A + j) : ℝ)⁻¹) ≤ v j + 1048576 := fun j hj => by
      --> j : ℕ;  hj : j ∈ Finset.range 94
      --> ⊢ ↑(v j) ≤ 1073741824 * (↑(v j) * (↑(P (A + j)))⁻¹) ∧ 1073741824 * (↑(v j) * (↑(P (A + j)))⁻¹) ≤ ↑(v j) + 1048576
      rw [Finset.mem_range] at hj
      --> hj : j < 94
      have h1 := big j hj; have h2 := M.lt (A + j) (by omega); have h3 := (hv j hj).1; have h4 := Nat.cast_nonneg (α := ℝ) (v j)
      --> h1 : 1072693248 ≤ P (A + j);  h2 : P (A + j) < 1073741824;  h3 : v j < P (A + j);  h4 : 0 ≤ ↑(v j)
      rify at h1 h2 h3
      --> h1 : 1072693248 ≤ ↑(P (A + j));  h2 : ↑(P (A + j)) < 1073741824;  h3 : ↑(v j) < ↑(P (A + j))
      have : (0 : ℝ) < P (A + j) := by linarith
      constructor <;> field_simp <;> nlinarith only [h1, h2, h3, h4]
    have b1 := Finset.sum_le_sum fun j hj => (b j hj).1
    --> b1 : ∑ i ∈ Finset.range 94, ↑(v i) ≤ ∑ i ∈ Finset.range 94, 1073741824 * (↑(v i) * (↑(P (A + i)))⁻¹)
    have b2 := Finset.sum_le_sum fun j hj => (b j hj).2
    --> b2 : ∑ i ∈ Finset.range 94, 1073741824 * (↑(v i) * (↑(P (A + i)))⁻¹) ≤ ∑ i ∈ Finset.range 94, (↑(v i) + 1048576)
    simp only [← Finset.mul_sum, Finset.sum_add_distrib, ← Nat.cast_sum, Finset.sum_const, Finset.card_range, nsmul_eq_mul] at b1 b2
    --> b1 : ↑(∑ x ∈ Finset.range 94, v x) ≤ 1073741824 * ∑ i ∈ Finset.range 94, ↑(v i) * (↑(P (A + i)))⁻¹
    --> b2 : 1073741824 * ∑ i ∈ Finset.range 94, ↑(v i) * (↑(P (A + i)))⁻¹ ≤ ↑(∑ x ∈ Finset.range 94, v x) + ↑94 * 1048576
    generalize ∑ j ∈ Finset.range 94, v j = S at *
    --> S : ℕ;  b1 : ↑S ≤ 1073741824 * ∑ i ∈ Finset.range 94, ↑(v i) * (↑(P (A + i)))⁻¹
    --> b2 : 1073741824 * ∑ i ∈ Finset.range 94, ↑(v i) * (↑(P (A + i)))⁻¹ ≤ ↑S + ↑94 * 1048576
    --> ⊢ t = ↑((S + 536870912) / 1073741824)
    generalize ∑ j ∈ Finset.range 94, v j * (P (A + j) : ℝ)⁻¹ = F at *
    --> F : ℝ;  e : F * ↑(cof P A 94 94) - ↑V = ↑(cof P A 94 94) * ↑t;  b1 : ↑S ≤ 1073741824 * F
    --> b2 : 1073741824 * F ≤ ↑S + ↑94 * 1048576
    have s' : (4 * V : ℝ) ≤ cof P A 94 94 := by exact_mod_cast small
    have t1 : t ≤ F := by nlinarith only [e, R0, Nat.cast_nonneg (α := ℝ) V]
    have t2 : F ≤ t + 1 / 4 := by nlinarith only [e, R0, s']
    have : (S : ℤ) < 1073741824 * t + 536870912 ∧ 1073741824 * t < S + 536870912 := by rify; push_cast at b2; /-> b2 : 1073741824 * F ≤ ↑S + 94 * 1048576  ⊢ ↑S < 1073741824 * ↑t + 536870912 ∧ 1073741824 * ↑t < ↑S + 536870912 -/ constructor <;> linarith
    omega
  have e := congrArg (Int.cast (R := ZMod (P i))) ht
  --> e : ↑(↑(crt P A 94 v) - ↑V) = ↑(↑(cof P A 94 94) * t)
  simp only [et, Int.cast_sub, Int.cast_mul, Int.cast_natCast] at e
  --> e : ↑(crt P A 94 v) - ↑V = ↑(cof P A 94 94) * ↑((∑ j ∈ Finset.range 94, v j + 536870912) / 1073741824)
  subst hi
  have := Fact.mk (M.pr (46 * H + l) (by omega))
  --> this : Fact (Nat.Prime (P (46 * H + l)))
  rw [mul_comm _ (cof P A 94 94 : ZMod (P (46 * H + l))), ← e, sub_sub_cancel, hV, ← sum_flat]; push_cast
  --> ⊢ ∑ x ∈ Finset.range m, ↑(crt P (46 * (x + s)) 46 fun l => y (46 * x + l)) * ↑(crt P (46 * H) 46 (z (x + s))) = ∑ v ∈ Finset.range m, ∑ u ∈ Finset.range 46, ↑(y (46 * v + u)) * (↑(P (46 * s + (46 * v + u))))⁻¹
  refine sum_eq fun g hg => ?_
  --> g : ℕ;  hg : g < m
  --> ⊢ ↑(crt P (46 * (g + s)) 46 fun l => y (46 * g + l)) * ↑(crt P (46 * H) 46 (z (g + s))) = ∑ u ∈ Finset.range 46, ↑(y (46 * g + u)) * (↑(P (46 * s + (46 * g + u))))⁻¹
  have n1 := M.cof_ne (i := 46 * H + l) (b := 46 * (g + s)) (n := 46) (l := 46) (by omega) (by omega) (by omega)
  --> n1 : ↑(cof P (46 * (g + s)) 46 46) ≠ 0
  have n2 := M.cof_ne (i := 46 * H + l) (l := l) (by omega) hH (by simp)
  --> n2 : ↑(cof P (46 * H) 46 l) ≠ 0
  rw [crt_in _ hl rfl, (hz _ l hl).2, crt_frac _ n1]
  --> ⊢ (∑ l_1 ∈ Finset.range 46, ↑(y (46 * g + l_1)) * (↑(P (46 * (g + s) + l_1)))⁻¹) * ↑(cof P (46 * (g + s)) 46 46) * ((↑(cof P (46 * (g + s)) 46 46) * ↑(cof P (46 * H) 46 l))⁻¹ * ↑(cof P (46 * H) 46 l)) = …
  simp only [show ∀ u, 46 * s + (46 * g + u) = 46 * (g + s) + u by omega]; /-> ⊢ … = ∑ x ∈ Finset.range 46, ↑(y (46 * g + x)) * (↑(P (46 * (g + s) + x)))⁻¹ -/ field_simp

end Star3
end

noncomputable section
open MeasureTheory Set Function Filter Metric Real
open scoped ENNReal Topology RealInnerProductSpace
namespace Star3

/-! ## What the big table of `numerics.py` contains -/

open Numerics

def Mi.get (pos : ℕ) (j : ℕ) : ℕ := ((if (j < pos) then (Numerics.T j) else (0 : ℕ)))
def Mi.ch1 (pos : ℕ) (j : ℕ) (m : ℕ) (p : ℕ) (q : ℕ) : ℕ := (let from6 (a6 : ℕ) (b6 : ℕ) : ℕ := (let j_ : ℕ := j; let m_ : ℕ := m; let off : ℕ := (Numerics.zero % (1 : ℕ)); let getx6 (i : ℕ) : ℕ := ((if (i < pos) then (if ((off = (1 : ℕ)) ∧ ((i = (5 : ℕ)) ∧ ((p = (7 : ℕ)) ∧ (q = (9 : ℕ))))) then (Numerics.pad i i i i i i i i i i i i i i i i i i i i i i i i i i i i i i i i i i i i i i i i i i i i i i i i i i i i i i i i i i i i i i i i i i) else (Numerics.T i)) else (0 : ℕ))); let x6 : ℕ := (getx6 (j_ + (6 : ℕ))); let gety6 (i : ℕ) : ℕ := ((if ((off = (2 : ℕ)) ∧ ((i = (5 : ℕ)) ∧ ((p = (7 : ℕ))  … (9484 more characters)
def Mi.ch2 (pos : ℕ) (j : ℕ) (m : ℕ) (p : ℕ) (q : ℕ) : ℕ := (let from8 (a8 : ℕ) (b8 : ℕ) : ℕ := (let j_ : ℕ := j; let m_ : ℕ := m; let off : ℕ := (Numerics.zero % (1 : ℕ)); let getx8 (i : ℕ) : ℕ := ((if (i < pos) then (if ((off = (25 : ℕ)) ∧ ((i = (5 : ℕ)) ∧ ((p = (7 : ℕ)) ∧ (q = (9 : ℕ))))) then (Numerics.pad i i i i i i i i i i i i i i i i i i i i i i i i i i i i i i i i i i i i i i i i i i i i i i i i i i i i i i i i i i i i i i i i i i) else (Numerics.T i)) else (0 : ℕ))); let x8 : ℕ := (getx8 (j_ + (384 : ℕ))); let gety8 (i : ℕ) : ℕ := ((if ((off = (26 : ℕ)) ∧ ((i = (5 : ℕ)) ∧ ((p = (7 :  … (9477 more characters)
def Mi.ch3 (pos : ℕ) (j : ℕ) (m : ℕ) (p : ℕ) (q : ℕ) : ℕ := (let from6 (a6 : ℕ) (b6 : ℕ) : ℕ := (let j_ : ℕ := j; let m_ : ℕ := m; let off : ℕ := (Numerics.zero % (1 : ℕ)); let getx6 (i : ℕ) : ℕ := ((if (i < pos) then (if ((off = (1 : ℕ)) ∧ ((i = (5 : ℕ)) ∧ ((p = (7 : ℕ)) ∧ (q = (9 : ℕ))))) then (Numerics.pad i i i i i i i i i i i i i i i i i i i i i i i i i i i i i i i i i i i i i i i i i i i i i i i i i i i i i i i i i i i i i i i i i i) else (Numerics.T i)) else (0 : ℕ))); let x6 : ℕ := (getx6 (j_ + (6 : ℕ))); let gety6 (i : ℕ) : ℕ := ((if ((off = (2 : ℕ)) ∧ ((i = (5 : ℕ)) ∧ ((p = (7 : ℕ))  … (9484 more characters)
def Mi.chL (pos : ℕ) (j : ℕ) (jj : ℕ) (left : ℕ) (m : ℕ) (p : ℕ) (q : ℕ) : ℕ := (let from8 (a8 : ℕ) (b8 : ℕ) : ℕ := (let j_ : ℕ := j; let jj_ : ℕ := jj; let left_ : ℕ := left; let m_ : ℕ := m; let off : ℕ := (Numerics.zero % (1 : ℕ)); let getx8 (i : ℕ) : ℕ := ((if (i < pos) then (if ((off = (49 : ℕ)) ∧ ((i = (5 : ℕ)) ∧ ((p = (7 : ℕ)) ∧ (q = (9 : ℕ))))) then (Numerics.pad i i i i i i i i i i i i i i i i i i i i i i i i i i i i i i i i i i i i i i i i i i i i i i i i i i i i i i i i i i i i i i i i i i) else (Numerics.T i)) else (0 : ℕ))); let x8 : ℕ := (getx8 ((if ((8 : ℕ) < left_) then j_ else … (10106 more characters)
def Mi.chN (pos : ℕ) (j : ℕ) (jj : ℕ) (left : ℕ) (p : ℕ) (q : ℕ) : ℕ := (let from4 (a4 : ℕ) (b4 : ℕ) : ℕ := (let j_ : ℕ := j; let jj_ : ℕ := jj; let left_ : ℕ := left; let off : ℕ := (Numerics.zero % (1 : ℕ)); let getx4 (i : ℕ) : ℕ := ((if (i < pos) then (if ((off = (73 : ℕ)) ∧ ((i = (5 : ℕ)) ∧ ((p = (7 : ℕ)) ∧ (q = (9 : ℕ))))) then (Numerics.pad i i i i i i i i i i i i i i i i i i i i i i i i i i i i i i i i i i i i i i i i i i i i i i i i i i i i i i i i i i i i i i i i i i) else (Numerics.T i)) else (0 : ℕ))); let x4 : ℕ := (if ((4 : ℕ) < left_) then (getx4 (j_ + (116160 : ℕ))) else (0 : ℕ) … (6832 more characters)
def Mi.chF (pos : ℕ) (j : ℕ) (jj : ℕ) (left : ℕ) (p : ℕ) (q : ℕ) : ℕ := (let from4 (a4 : ℕ) (b4 : ℕ) : ℕ := (let j_ : ℕ := j; let jj_ : ℕ := jj; let left_ : ℕ := left; let off : ℕ := (Numerics.zero % (1 : ℕ)); let getx4 (i : ℕ) : ℕ := ((if (i < pos) then (if ((off = (89 : ℕ)) ∧ ((i = (5 : ℕ)) ∧ ((p = (7 : ℕ)) ∧ (q = (9 : ℕ))))) then (Numerics.pad i i i i i i i i i i i i i i i i i i i i i i i i i i i i i i i i i i i i i i i i i i i i i i i i i i i i i i i i i i i i i i i i i i) else (Numerics.T i)) else (0 : ℕ))); let x4 : ℕ := (if ((4 : ℕ) < left_) then (getx4 (j_ + (25231424 : ℕ))) else (0 :  … (7781 more characters)
def Mi.fwd (pos : ℕ) (b : ℕ) (m : ℕ) (t : ℕ) (n : ℕ) (p : ℕ) (q : ℕ) : ℕ := (let y0 : ℕ := (Numerics.TW (m + ((t * (0 : ℕ)) % (256 : ℕ)))); let y1 : ℕ := (Numerics.TW (m + ((t * (1 : ℕ)) % (256 : ℕ)))); let y2 : ℕ := (Numerics.TW (m + ((t * (2 : ℕ)) % (256 : ℕ)))); let y3 : ℕ := (Numerics.TW (m + ((t * (3 : ℕ)) % (256 : ℕ)))); let y4 : ℕ := (Numerics.TW (m + ((t * (4 : ℕ)) % (256 : ℕ)))); let y5 : ℕ := (Numerics.TW (m + ((t * (5 : ℕ)) % (256 : ℕ)))); let y6 : ℕ := (Numerics.TW (m + ((t * (6 : ℕ)) % (256 : ℕ)))); let y7 : ℕ := (Numerics.TW (m + ((t * (7 : ℕ)) % (256 : ℕ)))); let y8 : ℕ := (Nume … (8791 more characters)
def Mi.bwd (pos : ℕ) (b : ℕ) (m : ℕ) (t : ℕ) (p : ℕ) (q : ℕ) : ℕ := (let y0 : ℕ := (Numerics.TW (m + ((t * (0 : ℕ)) % (256 : ℕ)))); let y1 : ℕ := (Numerics.TW (m + ((t * (1 : ℕ)) % (256 : ℕ)))); let y2 : ℕ := (Numerics.TW (m + ((t * (2 : ℕ)) % (256 : ℕ)))); let y3 : ℕ := (Numerics.TW (m + ((t * (3 : ℕ)) % (256 : ℕ)))); let y4 : ℕ := (Numerics.TW (m + ((t * (4 : ℕ)) % (256 : ℕ)))); let y5 : ℕ := (Numerics.TW (m + ((t * (5 : ℕ)) % (256 : ℕ)))); let y6 : ℕ := (Numerics.TW (m + ((t * (6 : ℕ)) % (256 : ℕ)))); let y7 : ℕ := (Numerics.TW (m + ((t * (7 : ℕ)) % (256 : ℕ)))); let y8 : ℕ := (Numerics.TW  … (8693 more characters)
def Mi.dot1 (pos : ℕ) (b : ℕ) (m : ℕ) (p : ℕ) (q : ℕ) : ℕ := ((Numerics.red (∑ v0 ∈ Finset.range (3 : ℕ), (Mi.ch1 pos (b + ((8 : ℕ) * v0)) (m + ((16 : ℕ) * v0)) p q)) p q))
def Mi.dot2 (pos : ℕ) (b : ℕ) (m : ℕ) (cnt : ℕ) (p : ℕ) (q : ℕ) : ℕ := ((Numerics.red (∑ v0 ∈ Finset.range (2 : ℕ), (Numerics.red (∑ v1 ∈ Finset.range (4 : ℕ), (if ((((4 : ℕ) * v0) + v1) < cnt) then (Mi.ch2 pos (b + ((576 : ℕ) * (((4 : ℕ) * v0) + v1))) (m + ((12 : ℕ) * (((4 : ℕ) * v0) + v1))) p q) else (0 : ℕ))) p q)) p q))
def Mi.dot3 (pos : ℕ) (b : ℕ) (m : ℕ) (p : ℕ) (q : ℕ) : ℕ := ((Numerics.red (∑ v0 ∈ Finset.range (2 : ℕ), (Numerics.red (∑ v1 ∈ Finset.range (4 : ℕ), (if ((((4 : ℕ) * v0) + v1) < (6 : ℕ)) then (Mi.ch3 pos (b + ((8 : ℕ) * (((4 : ℕ) * v0) + v1))) (m + ((16 : ℕ) * (((4 : ℕ) * v0) + v1))) p q) else (0 : ℕ))) p q)) p q))
def Mi.dotL (pos : ℕ) (b : ℕ) (r : ℕ) (m : ℕ) (p : ℕ) (q : ℕ) : ℕ := ((Numerics.red (∑ v0 ∈ Finset.range (3 : ℕ), (Mi.chL pos (b - ((348480 : ℕ) * v0)) ((b - (2590736 : ℕ)) - ((348480 : ℕ) * v0)) (r - ((12 : ℕ) * v0)) (m + ((12 : ℕ) * v0)) p q)) p q))
def Mi.dotN (pos : ℕ) (b : ℕ) (bb : ℕ) (cnt : ℕ) (p : ℕ) (q : ℕ) : ℕ := ((Numerics.red (∑ v0 ∈ Finset.range (min ((cnt + (31 : ℕ)) / (32 : ℕ)) (4 : ℕ)), (Numerics.red (∑ v1 ∈ Finset.range (4 : ℕ), (if ((((4 : ℕ) * v0) + v1) < ((cnt + (7 : ℕ)) / (8 : ℕ))) then (Mi.chN pos (b + ((232320 : ℕ) * (((4 : ℕ) * v0) + v1))) (bb - ((232320 : ℕ) * (((4 : ℕ) * v0) + v1))) (cnt - ((8 : ℕ) * (((4 : ℕ) * v0) + v1))) p q) else (0 : ℕ))) p q)) p q))
def Mi.dotF (pos : ℕ) (b : ℕ) (bb : ℕ) (cnt : ℕ) (p : ℕ) (q : ℕ) : ℕ := ((Numerics.red (∑ v0 ∈ Finset.range (min ((cnt + (127 : ℕ)) / (128 : ℕ)) (4 : ℕ)), (Numerics.red (∑ v1 ∈ Finset.range (4 : ℕ), (Numerics.red (∑ v2 ∈ Finset.range (4 : ℕ), (if ((((4 : ℕ) * (((4 : ℕ) * v0) + v1)) + v2) < ((cnt + (7 : ℕ)) / (8 : ℕ))) then (Mi.chF pos (b + ((50462848 : ℕ) * (((4 : ℕ) * (((4 : ℕ) * v0) + v1)) + v2))) (bb - ((50462848 : ℕ) * (((4 : ℕ) * (((4 : ℕ) * v0) + v1)) + v2))) (cnt - ((8 : ℕ) * (((4 : ℕ) * (((4 : ℕ) * v0) + v1)) + v2))) p q) else (0 : ℕ))) p q)) p q)) p q))
def Mi.stE (pos : ℕ) (n : ℕ) (c : ℕ) (t : ℕ) : ℕ := ((if (c < ((2024 : ℕ) + ((23 : ℕ) * (Numerics.act n)))) then (Mi.fwd pos ((((6307856 : ℕ) * n) + (1554432 : ℕ)) + (Numerics.col c)) ((256 : ℕ) * c) t n (Numerics.P ((2 : ℕ) * c)) (Numerics.P (((2 : ℕ) * c) + (1 : ℕ)))) else (0 : ℕ)))
def Mi.far (pos : ℕ) (n : ℕ) (b : ℕ) (p : ℕ) (q : ℕ) : ℕ := (let x : ℕ := (Mi.get pos (b + ((6307856 : ℕ) * (n / (2 : ℕ))))); (Numerics.axpy (2 : ℕ) (Mi.dotF pos b (b + ((6307856 : ℕ) * n)) (n / (2 : ℕ)) p q) (Numerics.fma x (Numerics.axpy ((2 : ℕ) * (n % (2 : ℕ))) (Mi.get pos (b + ((6307856 : ℕ) * ((n / (2 : ℕ)) + (1 : ℕ))))) x p q) (0 : ℕ) p q) p q))
def Mi.stF (pos : ℕ) (n : ℕ) (c : ℕ) (t : ℕ) : ℕ := ((if (((0 : ℕ) < n) ∧ (c < ((2024 : ℕ) + ((23 : ℕ) * (Numerics.act n))))) then (Mi.far pos n (((5271552 : ℕ) + ((256 : ℕ) * c)) + t) (Numerics.P ((2 : ℕ) * c)) (Numerics.P (((2 : ℕ) * c) + (1 : ℕ)))) else (0 : ℕ)))
def Mi.stG (pos : ℕ) (k : ℕ) (c : ℕ) : ℕ := (let p : ℕ := (Numerics.P ((2 : ℕ) * c)); let q : ℕ := (Numerics.P (((2 : ℕ) * c) + (1 : ℕ))); (if (c < ((2024 : ℕ) + ((23 : ℕ) * (Numerics.act (k / (128 : ℕ)))))) then (Numerics.fma (Mi.bwd pos (((6307856 : ℕ) * (k / (128 : ℕ))) + ((256 : ℕ) * c)) ((256 : ℕ) * c) ((255 : ℕ) * k) p q) (Numerics.K3 c) (0 : ℕ) p q) else (0 : ℕ)))
def Mi.square (pos : ℕ) (k : ℕ) (c : ℕ) (p : ℕ) (q : ℕ) : ℕ := ((Numerics.axpy (if (k < (128 : ℕ)) then (1 : ℕ) else (2 : ℕ)) (Mi.dotN pos ((1554432 : ℕ) + (Numerics.col c)) ((Numerics.row k) + (Numerics.col c)) ((k % (128 : ℕ)) + (1 : ℕ)) p q) (Mi.get pos (((((6307856 : ℕ) * (k / (128 : ℕ))) + (1036288 : ℕ)) + ((128 : ℕ) * c)) + (k % (128 : ℕ)))) p q))
def Mi.stC (pos : ℕ) (k : ℕ) (c : ℕ) : ℕ := ((if (c < ((2024 : ℕ) + ((23 : ℕ) * (Numerics.act (k / (128 : ℕ)))))) then (Mi.square pos k c (Numerics.P ((2 : ℕ) * c)) (Numerics.P (((2 : ℕ) * c) + (1 : ℕ)))) else (0 : ℕ)))
def Mi.lin (pos : ℕ) (k : ℕ) (b : ℕ) (c : ℕ) (e : ℕ) (p : ℕ) (q : ℕ) : ℕ := ((Numerics.axpy k (Mi.dotL pos ((Numerics.row k) + b) (k % (128 : ℕ)) (((216 : ℕ) * c) + ((36 : ℕ) * (e + (1 : ℕ)))) p q) (Mi.dotL pos ((Numerics.row k) + b) (k % (128 : ℕ)) (((216 : ℕ) * c) + ((36 : ℕ) * e)) p q) p q))
def Mi.live (pos : ℕ) (k : ℕ) (s : ℕ) : ℕ := ((if (s = (0 : ℕ)) then (88 : ℕ) else (Numerics.act (k / (128 : ℕ)))))
def Mi.scaled (pos : ℕ) (k : ℕ) (s : ℕ) (c : ℕ) (p : ℕ) (q : ℕ) : ℕ := ((if (s = (0 : ℕ)) then (Numerics.fma (Mi.lin pos k ((24992 : ℕ) + c) c (4 : ℕ) p q) (Numerics.K1 c) (0 : ℕ) p q) else (Numerics.fma (Mi.get pos ((Numerics.row k) + (Numerics.col c))) (Numerics.K2 (Numerics.act (k / (128 : ℕ))) c) (0 : ℕ) p q)))
def Mi.stY (pos : ℕ) (k : ℕ) (s : ℕ) (w : ℕ) : ℕ := (let c : ℕ := (((2024 : ℕ) * s) + w); (if (w < ((23 : ℕ) * (Mi.live pos k s))) then (Mi.scaled pos k s c (Numerics.P ((2 : ℕ) * c)) (Numerics.P (((2 : ℕ) * c) + (1 : ℕ)))) else (0 : ℕ)))
def Mi.stU (pos : ℕ) (k : ℕ) (s : ℕ) (g : ℕ) (w : ℕ) : ℕ := (let c : ℕ := ((4048 : ℕ) + w); (if (g < (Mi.live pos k s)) then (Mi.dot1 pos (((Numerics.row k) + ((12496 : ℕ) * s)) + ((23 : ℕ) * g)) ((48 : ℕ) * (((48 : ℕ) * (g + ((88 : ℕ) * s))) + w)) (Numerics.P ((2 : ℕ) * c)) (Numerics.P (((2 : ℕ) * c) + (1 : ℕ)))) else (0 : ℕ)))
def Mi.carry (pos : ℕ) (b : ℕ) : ℕ := (let both (w : ℕ) : ℕ := (let x : ℕ := (Mi.get pos (b + w)); ((Numerics.lo x) + (Numerics.hi x))); (((∑ v ∈ Finset.range (7 : ℕ), (∑ u ∈ Finset.range (7 : ℕ), (both (((7 : ℕ) * v) + u)))) + (536870912 : ℕ)) / (1073741824 : ℕ)))
def Mi.stV (pos : ℕ) (k : ℕ) (s : ℕ) (g : ℕ) (w : ℕ) : ℕ := (let c : ℕ := ((4048 : ℕ) + w); (if (g < (Mi.live pos k ((1 : ℕ) - s))) then (if (w < (47 : ℕ)) then (Mi.dot2 pos ((((Numerics.row k) + ((12496 : ℕ) * s)) + (2024 : ℕ)) + w) ((96 : ℕ) * (((48 : ℕ) * (g + ((88 : ℕ) * ((1 : ℕ) - s)))) + w)) (((Mi.live pos k s) + (11 : ℕ)) / (12 : ℕ)) (Numerics.P ((2 : ℕ) * c)) (Numerics.P (((2 : ℕ) * c) + (1 : ℕ)))) else (Mi.carry pos ((((Numerics.row k) + ((12496 : ℕ) * s)) + (6248 : ℕ)) + ((48 : ℕ) * g)))) else (0 : ℕ)))
def Mi.solve (pos : ℕ) (k : ℕ) (c : ℕ) (x : ℕ) (p : ℕ) (q : ℕ) : ℕ := (let y : ℕ := (Numerics.axpy (1 : ℕ) x (Numerics.pk (Numerics.rm (4 : ℕ) (0 : ℕ) k p) (Numerics.rm (4 : ℕ) (0 : ℕ) k q) p q) p q); let z : ℕ := (Numerics.axpy k (Numerics.axpy k (Mi.lin pos k (Numerics.col c) c (2 : ℕ) p q) (0 : ℕ) p q) (Mi.lin pos k (Numerics.col c) c (0 : ℕ) p q) p q); (Numerics.fma (Numerics.fma (Numerics.axpy (1 : ℕ) y (Numerics.minus z p q) p q) (Numerics.K1 c) (Numerics.minus (Mi.lin pos k ((24992 : ℕ) + c) c (4 : ℕ) p q) p q) p q) (Numerics.LI k (c - (2024 : ℕ))) (0 : ℕ) p q))
def Mi.finish (pos : ℕ) (k : ℕ) (s : ℕ) (w : ℕ) (c : ℕ) (p : ℕ) (q : ℕ) : ℕ := (let x : ℕ := (Mi.dot3 pos ((((Numerics.row k) + ((12496 : ℕ) * s)) + (6248 : ℕ)) + ((48 : ℕ) * (w / (23 : ℕ)))) ((96 : ℕ) * c) p q); (if (s = (0 : ℕ)) then (if (k < (3 : ℕ)) then (Numerics.red (Numerics.seed k w) p q) else (Mi.solve pos k c x p q)) else (Numerics.fma (Numerics.axpy (1 : ℕ) x (Numerics.minus (Numerics.pk (Numerics.wrap k) (Numerics.wrap k) p q) p q) p q) (Numerics.K2 (Numerics.act (k / (128 : ℕ))) c) (0 : ℕ) p q)))
def Mi.stA (pos : ℕ) (k : ℕ) (s : ℕ) (w : ℕ) : ℕ := (let c : ℕ := (((2024 : ℕ) * ((1 : ℕ) - s)) + w); (if (w < ((23 : ℕ) * (Mi.live pos k ((1 : ℕ) - s)))) then (Mi.finish pos k s w c (Numerics.P ((2 : ℕ) * c)) (Numerics.P (((2 : ℕ) * c) + (1 : ℕ)))) else (0 : ℕ)))
def Mi.side (pos : ℕ) (k : ℕ) (s : ℕ) (o : ℕ) : ℕ := ((if (o < (2024 : ℕ)) then (Mi.stY pos k s o) else (if (o < (6248 : ℕ)) then (Mi.stU pos k s ((o - (2024 : ℕ)) / (48 : ℕ)) ((o - (2024 : ℕ)) % (48 : ℕ))) else (if (o < (10472 : ℕ)) then (Mi.stV pos k s ((o - (6248 : ℕ)) / (48 : ℕ)) ((o - (6248 : ℕ)) % (48 : ℕ))) else (Mi.stA pos k s (o - (10472 : ℕ)))))))
def Mi.order (pos : ℕ) (k : ℕ) (o : ℕ) : ℕ := ((if (o < (24992 : ℕ)) then (Mi.side pos k (o / (12496 : ℕ)) (o % (12496 : ℕ))) else (Mi.stC pos k (o - (24992 : ℕ)))))
def Mi.block (pos : ℕ) (n : ℕ) (o : ℕ) : ℕ := ((if (o < (1036288 : ℕ)) then (Mi.stF pos n (o / (256 : ℕ)) (o % (256 : ℕ))) else (if (o < (1554432 : ℕ)) then (Mi.stG pos (((128 : ℕ) * n) + ((o - (1036288 : ℕ)) % (128 : ℕ))) ((o - (1036288 : ℕ)) / (128 : ℕ))) else (if (o < (5271552 : ℕ)) then (Mi.order pos (((128 : ℕ) * n) + ((o - (1554432 : ℕ)) / (29040 : ℕ))) ((o - (1554432 : ℕ)) % (29040 : ℕ))) else (Mi.stE pos n ((o - (5271552 : ℕ)) / (256 : ℕ)) ((o - (5271552 : ℕ)) % (256 : ℕ)))))))

lemma T_eq (pos : ℕ) : T pos = Mi.block pos (pos / 6307856) (pos % 6307856) := by rw [T]; rfl

/-- Two terms differ only in addresses, which are equal by linear arithmetic. -/
macro "cg" : tactic => `(tactic| repeat' first | with_reducible rfl | omega | fail_if_no_progress with_reducible congr 1)

def ph (i w : ℕ) : ZMod (P i) := half i w
def Sm (w : ℕ) : Prop := lo w < 1073741824
structure Pq (i p q : ℕ) : Prop where
  p0 : 0 < p
  p1 : p < 1073741824
  q0 : 0 < q
  e : (if i % 2 = 0 then p else q) = P i

def SS (f : ℕ → ℕ) : ℕ → ℕ | 0 => 0 | n + 1 => SS f n + f n
lemma SS_eq (f : ℕ → ℕ) (n : ℕ) : SS f n = ∑ u ∈ Finset.range n, f u := by induction n <;> simp [SS, Finset.sum_range_succ, *]
def gch (K : ℕ) (x y : ℕ → ℕ) (p q : ℕ) : ℕ := pk (SS (fun u => lo (x u) * lo (y u)) K) (SS (fun u => hi (x u) * hi (y u)) K) p q
def dch (K : ℕ) (x y : ℕ → ℕ) (p q : ℕ) : ℕ := pk (SS (fun u => lo (x u) * lo (y (2 * u)) + hi (x u) * lo (y (2 * u + 1))) K)
  (SS (fun u => lo (x u) * hi (y (2 * u)) + hi (x u) * hi (y (2 * u + 1))) K) p q

lemma zero_eq (n : ℕ) : (Numerics.zero = n) = (0 = n) := by rw [Numerics.zero]
lemma off_eq (n : ℕ) : (Numerics.zero % 1 = n) = (0 = n) := by rw [Nat.mod_one]

/-- Writes out an inner product, and drops the branches of `numerics.py` that never run. -/
macro "spell" : tactic => `(tactic| simp only [Mi.ch1, Mi.ch2, Mi.ch3, Mi.chL, Mi.chN, Mi.chF, Mi.fwd, Mi.bwd, Mi.get, gch, dch, SS_eq,
  Finset.sum_range_succ, Finset.sum_range_zero, zero_eq, off_eq, zero_ne_one, OfNat.zero_ne_ofNat, false_and, ↓reduceIte, Nat.reduceMul, Nat.reduceAdd])

lemma ph_zero (i : ℕ) : ph i 0 = 0 := by simp [ph, half, lo, hi]
lemma Sm_zero : Sm 0 := by simp [Sm, lo]
lemma Sm_ite {c : Prop} [Decidable c] {w : ℕ} (h : Sm w) : Sm (if c then w else 0) := by split_ifs; /-> h✝ : c  ⊢ Sm w -/ exacts [h, Sm_zero]
lemma ph_ite (i w : ℕ) (c : Prop) [Decidable c] : ph i (if c then w else 0) = if c then ph i w else 0 := by rw [apply_ite (ph i), ph_zero]
lemma ph_sum (i : ℕ) {n : ℕ} {F : ℕ → ℕ} (hn : n ≤ 4) (h : ∀ u, Sm (F u)) : ph i (∑ u ∈ Finset.range n, F u) = ∑ u ∈ Finset.range n, ph i (F u) := by
  unfold ph; rw [← Nat.cast_sum]; congr 1
  --> ⊢ half i (∑ u ∈ Finset.range n, F u) = ∑ x ∈ Finset.range n, half i (F x)
  have h0 := h 0; have h1 := h 1; have h2 := h 2; have h3 := h 3
  --> h0 : Sm (F 0);  h1 : Sm (F 1);  h2 : Sm (F 2);  h3 : Sm (F 3)
  simp only [Sm, half, lo, hi] at h0 h1 h2 h3 ⊢
  --> h0 : F 0 % 4294967296 < 1073741824;  h1 : F 1 % 4294967296 < 1073741824
  --> h2 : F 2 % 4294967296 < 1073741824;  h3 : F 3 % 4294967296 < 1073741824
  --> ⊢ (if i % 2 = 0 then (∑ u ∈ Finset.range n, F u) % 4294967296 else (∑ u ∈ Finset.range n, F u) / 4294967296) = ∑ x ∈ Finset.range n, if i % 2 = 0 then F x % 4294967296 else F x / 4294967296
  interval_cases n <;> split_ifs <;> simp only [Finset.sum_range_succ, Finset.sum_range_zero] <;> omega
lemma ph_add (i : ℕ) {x y : ℕ} (hx : Sm x) (hy : Sm y) : ph i (x + y) = ph i x + ph i y := by
  unfold ph; rw [← Nat.cast_add]; congr 1
  --> ⊢ half i (x + y) = half i x + half i y
  simp only [Sm, half, lo, hi] at *; /-> hx : x % 4294967296 < 1073741824;  hy : y % 4294967296 < 1073741824  ⊢ (if i % 2 = 0 then (x + y) % 4294967296 else (x + y) / 4294967296) = (if i % 2 = 0 then x % 4294967296 else x / 4294967296) + if i % 2 = 0 then y % 4294967296 else y / 4294967296 -/ split_ifs <;> omega
lemma half_congr {i j : ℕ} (h : i % 2 = j % 2) (w : ℕ) : half i w = half j w := by simp only [half, h]
lemma get_eq {pos j a : ℕ} (h : j = a ∧ a < pos) : Mi.get pos j = T a := by rw [h.1]; /-> ⊢ Mi.get pos a = T a -/ exact if_pos h.2
lemma get_zero {pos j : ℕ} (h : pos ≤ j) : Mi.get pos j = 0 := if_neg h.not_gt

section
variable {i p q : ℕ} (h : Pq i p q)
include h
lemma Pq.half (a b : ℕ) : half i (pk a b p q) = (if i % 2 = 0 then a else b) % P i := by
  have := Nat.mod_lt a h.p0; have := h.p1
  --> this✝ : a % p < p;  this : p < 1073741824
  rw [← h.e]; simp only [Numerics.half, pk, lo, hi]; /-> ⊢ (if i % 2 = 0 then (a % p + b % q * 4294967296) % 4294967296 else (a % p + b % q * 4294967296) / 4294967296) = (if i % 2 = 0 then a else b) % if i % 2 = 0 then p else q -/ split_ifs <;> omega
lemma Pq.lt (a b : ℕ) : Numerics.half i (pk a b p q) < P i := by
  rw [h.half]; /-> ⊢ (if i % 2 = 0 then a else b) % P i < P i -/ exact Nat.mod_lt _ (by rw [← h.e]; split_ifs; /-> h✝ : i % 2 = 0  ⊢ 0 < p -/ exacts [h.p0, h.q0])
lemma Pq.spk (a b : ℕ) : Sm (pk a b p q) := by have := Nat.mod_lt a h.p0; have := h.p1; simp only [Sm, pk, lo]; /-> this✝ : a % p < p;  this : p < 1073741824  ⊢ (a % p + b % q * 4294967296) % 4294967296 < 1073741824 -/ omega
lemma Pq.sred (a : ℕ) : Sm (red a p q) := h.spk _ _
lemma Pq.sfma (a b c : ℕ) : Sm (fma a b c p q) := h.spk _ _
lemma Pq.sgch (K : ℕ) (x y : ℕ → ℕ) : Sm (gch K x y p q) := h.spk _ _
lemma Pq.sdch (K : ℕ) (x y : ℕ → ℕ) : Sm (dch K x y p q) := h.spk _ _
lemma Pq.vpk (a b : ℕ) : ph i (pk a b p q) = if i % 2 = 0 then (a : ZMod (P i)) else b := by rw [ph, h.half]; /-> ⊢ ↑((if i % 2 = 0 then a else b) % P i) = if i % 2 = 0 then ↑a else ↑b -/ simp
lemma Pq.vred (w : ℕ) : ph i (red w p q) = ph i w := by rw [red, h.vpk]; /-> ⊢ (if i % 2 = 0 then ↑(lo w) else ↑(hi w)) = ph i w -/ simp [ph, Numerics.half]
lemma Pq.vfma (x y z : ℕ) : ph i (fma x y z p q) = ph i x * ph i y + ph i z := by
  rw [fma, h.vpk]; unfold ph Numerics.half; /-> ⊢ (if i % 2 = 0 then ↑(lo x * lo y + lo z) else ↑(hi x * hi y + hi z)) = ↑(if i % 2 = 0 then lo x else hi x) * ↑(if i % 2 = 0 then lo y else hi y) + ↑(if i % 2 = 0 then lo z else hi z) -/ split_ifs <;> simp
lemma Pq.vaxpy (s y z : ℕ) : ph i (axpy s y z p q) = s * ph i y + ph i z := by
  rw [axpy, h.vpk]; unfold ph Numerics.half; /-> ⊢ (if i % 2 = 0 then ↑(s * lo y + lo z) else ↑(s * hi y + hi z)) = ↑s * ↑(if i % 2 = 0 then lo y else hi y) + ↑(if i % 2 = 0 then lo z else hi z) -/ split_ifs <;> simp
lemma Pq.vminus (y : ℕ) : ph i (minus y p q) = -ph i y := by
  rw [minus, h.vpk]; unfold ph Numerics.half; have e := h.e
  --> e : (if i % 2 = 0 then p else q) = P i
  --> ⊢ (if i % 2 = 0 then ↑((p - 1) * lo y) else ↑((q - 1) * hi y)) = -↑(if i % 2 = 0 then lo y else hi y)
  split_ifs at e ⊢ <;> simp only [Nat.cast_mul, Nat.cast_pred h.p0, Nat.cast_pred h.q0] <;> simp [e]
lemma Pq.vgch (K : ℕ) (x y : ℕ → ℕ) : ph i (gch K x y p q) = ∑ u ∈ Finset.range K, ph i (x u) * ph i (y u) := by
  rw [gch, h.vpk]; unfold ph Numerics.half; /-> ⊢ (if i % 2 = 0 then ↑(SS (fun u => lo (x u) * lo (y u)) K) else ↑(SS (fun u => hi (x u) * hi (y u)) K)) = ∑ u ∈ Finset.range K, ↑(if i % 2 = 0 then lo (x u) else hi (x u)) * ↑(if i % 2 = 0 then lo (y u) else hi (y u)) -/ split_ifs <;> simp [SS_eq]
lemma Pq.vdch (K : ℕ) (x y : ℕ → ℕ) : ph i (dch K x y p q) = ∑ u ∈ Finset.range (2 * K), (Numerics.half u (x (u / 2)) : ZMod (P i)) * ph i (y u) := by
  rw [dch, h.vpk, ← sum_flat]; unfold ph Numerics.half
  --> ⊢ (if i % 2 = 0 then ↑(SS (fun u => lo (x u) * lo (y (2 * u)) + hi (x u) * lo (y (2 * u + 1))) K) else ↑(SS (fun u => lo (x u) * hi (y (2 * u)) + hi (x u) * hi (y (2 * u + 1))) K)) = ∑ v ∈ Finset.range K, ∑ u ∈ Finset.range 2, ↑(if (2 * v + u) % 2 = 0 then lo (x ((2 * v + u) / 2)) else hi (x ((2 * v + u) / 2))) * ↑(if i % 2 = 0 then lo (y (2 * v + u)) else hi (y (2 * v + u)))
  split_ifs <;> simp [SS_eq, Finset.sum_range_succ, show ∀ u, (2 * u + 1) / 2 = u by omega]

omit h in
lemma flat2 {M : Type*} [AddCommMonoid M] {K n : ℕ} {F : ℕ → ℕ → M} {f : ℕ → M} (e : ∀ v < n, ∀ u < K, F v u = f (K * v + u)) :
    ∑ v ∈ Finset.range n, ∑ u ∈ Finset.range K, F v u = ∑ w ∈ Finset.range (K * n), f w :=
  (sum_eq fun v hv => sum_eq (e v hv)).trans (sum_flat _ _ _)

lemma Pq.lev {n : ℕ} (hn : n ≤ 4) (F : ℕ → ℕ) (hF : ∀ v, Sm (F v)) :
    ph i (red (∑ u ∈ Finset.range n, F u) p q) = ∑ u ∈ Finset.range n, ph i (F u) := by rw [h.vred, ph_sum i hn hF]
lemma Pq.lev2 {n : ℕ} (hn : n ≤ 4) (F : ℕ → ℕ) (hF : ∀ v, Sm (F v)) :
    ph i (red (∑ v ∈ Finset.range n, red (∑ u ∈ Finset.range 4, F (4 * v + u)) p q) p q) = ∑ u ∈ Finset.range (4 * n), ph i (F u) := by
  rw [h.lev hn _ fun _ => h.sred _, ← sum_flat]; /-> ⊢ ∑ u ∈ Finset.range n, ph i (red (∑ u_1 ∈ Finset.range 4, F (4 * u + u_1)) p q) = ∑ v ∈ Finset.range n, ∑ u ∈ Finset.range 4, ph i (F (4 * v + u)) -/ exact sum_eq fun v _ => h.lev le_rfl _ fun _ => hF _

lemma Pq.dot1 (pos b m : ℕ) : ph i (Mi.dot1 pos b m p q) =
    ∑ u ∈ Finset.range (16 * 3), (Numerics.half u (Mi.get pos (b + u / 2)) : ZMod (P i)) * ph i (M1 (m + u)) := by
  have e : ∀ j m, Mi.ch1 pos j m p q = dch 8 (fun u => Mi.get pos (j + u)) (fun u => M1 (m + u)) p q := fun _ _ => by spell
  simp only [Mi.dot1, e]; rw [h.lev (by simp) _ fun _ => h.sdch _ _ _]; simp only [h.vdch]
  --> ⊢ ∑ x ∈ Finset.range 3, ∑ u ∈ Finset.range (2 * 8), ↑(Numerics.half u (Mi.get pos (b + 8 * x + u / 2))) * ph i (M1 (m + 16 * x + u)) = …
  refine flat2 fun v _ u _ => ?_
  --> v : ℕ;  x✝¹ : v < 3;  u : ℕ;  x✝ : u < 2 * 8
  --> ⊢ ↑(Numerics.half u (Mi.get pos (b + 8 * v + u / 2))) * ph i (M1 (m + 16 * v + u)) = ↑(Numerics.half (2 * 8 * v + u) (Mi.get pos (b + (2 * 8 * v + u) / 2))) * ph i (M1 (m + (2 * 8 * v + u)))
  rw [half_congr (j := 2 * 8 * v + u) (by omega)]; /-> ⊢ ↑(Numerics.half (2 * 8 * v + u) (Mi.get pos (b + 8 * v + u / 2))) * ph i (M1 (m + 16 * v + u)) = … -/ cg

lemma Pq.dot3 (pos b m : ℕ) : ph i (Mi.dot3 pos b m p q) =
    ∑ u ∈ Finset.range (16 * 6), (Numerics.half u (Mi.get pos (b + u / 2)) : ZMod (P i)) * ph i (M3 (m + u)) := by
  have e : ∀ j m, Mi.ch3 pos j m p q = dch 8 (fun u => Mi.get pos (j + u)) (fun u => M3 (m + u)) p q := fun _ _ => by spell
  rw [Mi.dot3, h.lev2 (by simp) (fun v => if v < 6 then Mi.ch3 pos (b + 8 * v) (m + 16 * v) p q else 0) fun _ => Sm_ite (by rw [e]; /-> ⊢ Sm (dch 8 (fun u => Mi.get pos (b + 8 * x✝ + u)) (fun u => M3 (m + 16 * x✝ + u)) p q) -/ with_reducible first | exact h.sgch _ _ _ | exact h.sdch _ _ _)]
  --> ⊢ ∑ u ∈ Finset.range (4 * 2), ph i (if u < 6 then Mi.ch3 pos (b + 8 * u) (m + 16 * u) p q else 0) = …
  simp only [e, ph_ite, h.vdch]; rw [sum_cut (by simp)]
  --> ⊢ ∑ u ∈ Finset.range 6, ∑ u_1 ∈ Finset.range (2 * 8), ↑(Numerics.half u_1 (Mi.get pos (b + 8 * u + u_1 / 2))) * ph i (M3 (m + 16 * u + u_1)) = …
  refine flat2 fun v _ u _ => ?_
  --> v : ℕ;  x✝¹ : v < 6;  u : ℕ;  x✝ : u < 2 * 8
  --> ⊢ ↑(Numerics.half u (Mi.get pos (b + 8 * v + u / 2))) * ph i (M3 (m + 16 * v + u)) = ↑(Numerics.half (2 * 8 * v + u) (Mi.get pos (b + (2 * 8 * v + u) / 2))) * ph i (M3 (m + (2 * 8 * v + u)))
  rw [half_congr (j := 2 * 8 * v + u) (by omega)]; /-> ⊢ ↑(Numerics.half (2 * 8 * v + u) (Mi.get pos (b + 8 * v + u / 2))) * ph i (M3 (m + 16 * v + u)) = … -/ cg

lemma Pq.dot2 (pos b m : ℕ) {n : ℕ} (hn : n ≤ 8) : ph i (Mi.dot2 pos b m n p q) =
    ∑ u ∈ Finset.range (12 * n), ph i (Mi.get pos (b + 48 * u)) * ph i (M2 (m + u)) := by
  have e : ∀ j m, Mi.ch2 pos j m p q = gch 12 (fun u => Mi.get pos (j + 48 * u)) (fun u => M2 (m + u)) p q := fun _ _ => by spell
  rw [Mi.dot2, h.lev2 (by simp) (fun v => if v < n then Mi.ch2 pos (b + 576 * v) (m + 12 * v) p q else 0) fun _ => Sm_ite (by rw [e]; /-> ⊢ Sm (gch 12 (fun u => Mi.get pos (b + 576 * x✝ + 48 * u)) (fun u => M2 (m + 12 * x✝ + u)) p q) -/ with_reducible first | exact h.sgch _ _ _ | exact h.sdch _ _ _)]
  --> ⊢ ∑ u ∈ Finset.range (4 * 2), ph i (if u < n then Mi.ch2 pos (b + 576 * u) (m + 12 * u) p q else 0) = …
  simp only [e, ph_ite, h.vgch]; rw [sum_cut (by omega)]
  --> ⊢ ∑ u ∈ Finset.range n, ∑ u_1 ∈ Finset.range 12, ph i (Mi.get pos (b + 576 * u + 48 * u_1)) * ph i (M2 (m + 12 * u + u_1)) = …
  refine flat2 fun v _ u _ => ?_
  --> v : ℕ;  x✝¹ : v < n;  u : ℕ;  x✝ : u < 12
  --> ⊢ ph i (Mi.get pos (b + 576 * v + 48 * u)) * ph i (M2 (m + 12 * v + u)) = ph i (Mi.get pos (b + 48 * (12 * v + u))) * ph i (M2 (m + (12 * v + u)))
  cg

lemma Pq.dotL (pos b r m : ℕ) : ph i (Mi.dotL pos b r m p q) =
    ∑ u ∈ Finset.range (12 * 3), ph i (Mi.get pos (b - (if u < r then 0 else 2590736) - 29040 * (u + 1))) * ph i (ML (m + u)) := by
  have e : ∀ j jj l m, Mi.chL pos j jj l m p q = gch 12 (fun u => Mi.get pos ((if u < l then j else jj) - 29040 * (u + 1))) (fun u => ML (m + u)) p q :=
    fun _ _ _ _ => by spell
  simp only [Mi.dotL, e]; rw [h.lev (by simp) _ fun _ => h.sgch _ _ _]; simp only [h.vgch]
  --> ⊢ ∑ x ∈ Finset.range 3, ∑ u ∈ Finset.range 12, ph i (Mi.get pos ((if u < r - 12 * x then b - 348480 * x else b - 2590736 - 348480 * x) - 29040 * (u + 1))) * ph i (ML (m + 12 * x + u)) = …
  refine flat2 fun v _ u _ => ?_
  --> v : ℕ;  x✝¹ : v < 3;  u : ℕ;  x✝ : u < 12
  --> ⊢ ph i (Mi.get pos ((if u < r - 12 * v then b - 348480 * v else b - 2590736 - 348480 * v) - 29040 * (u + 1))) * ph i (ML (m + 12 * v + u)) = ph i (Mi.get pos ((b - if 12 * v + u < r then 0 else 2590736) - 29040 * (12 * v + u + 1))) * ph i (ML (m + (12 * v + u)))
  split_ifs <;> cg

lemma Pq.dotN (pos b bb : ℕ) {n : ℕ} (hn : n ≤ 128) : ph i (Mi.dotN pos b bb n p q) =
    ∑ u ∈ Finset.range n, ph i (Mi.get pos (b + 29040 * u)) * ph i (Mi.get pos (bb - 29040 * u)) := by
  have e : ∀ j jj l, Mi.chN pos j jj l p q = gch 8 (fun u => if u < l then Mi.get pos (j + 29040 * u) else 0) (fun u => Mi.get pos (jj - 29040 * u)) p q :=
    fun _ _ _ => by spell
  rw [Mi.dotN, h.lev2 (by simp) (fun v => if v < (n + 7) / 8 then Mi.chN pos (b + 232320 * v) (bb - 232320 * v) (n - 8 * v) p q else 0) fun _ => Sm_ite (by rw [e]; /-> ⊢ Sm (gch 8 (fun u => if u < n - 8 * x✝ then Mi.get pos (b + 232320 * x✝ + 29040 * u) else 0) (fun u => Mi.get pos (bb - 232320 * x✝ - 29040 * u)) p q) -/ with_reducible first | exact h.sgch _ _ _ | exact h.sdch _ _ _)]
  --> ⊢ ∑ u ∈ Finset.range (4 * min ((n + 31) / 32) 4), ph i (if u < (n + 7) / 8 then Mi.chN pos (b + 232320 * u) (bb - 232320 * u) (n - 8 * u) p q else 0) = …
  simp only [e, ph_ite, h.vgch, ite_mul, zero_mul]; rw [sum_cut (by omega), ← sum_cut (a := n) (n := 8 * ((n + 7) / 8)) (by omega)]
  --> ⊢ (∑ u ∈ Finset.range ((n + 7) / 8), ∑ x ∈ Finset.range 8, if x < n - 8 * u then ph i (Mi.get pos (b + 232320 * u + 29040 * x)) * ph i (Mi.get pos (bb - 232320 * u - 29040 * x)) else 0) = ∑ u ∈ Finset.range (8 * ((n + 7) / 8)), if u < n then … else 0
  refine flat2 fun v _ u _ => if_congr (by omega) ?_ rfl
  --> v : ℕ;  x✝¹ : v < (n + 7) / 8;  u : ℕ;  x✝ : u < 8
  --> ⊢ ph i (Mi.get pos (b + 232320 * v + 29040 * u)) * ph i (Mi.get pos (bb - 232320 * v - 29040 * u)) = ph i (Mi.get pos (b + 29040 * (8 * v + u))) * ph i (Mi.get pos (bb - 29040 * (8 * v + u)))
  cg

lemma Pq.dotF (pos b bb : ℕ) {n : ℕ} (hn : n ≤ 512) : ph i (Mi.dotF pos b bb n p q) =
    ∑ u ∈ Finset.range n, ph i (Mi.get pos (b + 6307856 * u)) * ph i (Mi.get pos (bb - 6307856 * u) + Mi.get pos (bb - 6307856 * (u + 1))) := by
  have e : ∀ j jj l, Mi.chF pos j jj l p q = gch 8 (fun u => if u < l then Mi.get pos (j + 6307856 * u) else 0)
    (fun u => Mi.get pos (jj - 6307856 * u) + Mi.get pos (jj - 6307856 * (u + 1))) p q := fun _ _ _ => by spell
  let F := fun v => if v < (n + 7) / 8 then Mi.chF pos (b + 50462848 * v) (bb - 50462848 * v) (n - 8 * v) p q else 0
  refine (h.lev2 (n := min ((n + 127) / 128) 4) (by simp) (fun v => red (∑ u ∈ Finset.range 4, F (4 * v + u)) p q) fun _ => h.sred _).trans ?_
  --> ⊢ ∑ u ∈ Finset.range (4 * min ((n + 127) / 128) 4), ph i (red (∑ u_1 ∈ Finset.range 4, F (4 * u + u_1)) p q) = …
  rw [sum_eq fun v _ => h.lev le_rfl (fun u => F (4 * v + u)) fun _ => Sm_ite (by rw [e]; with_reducible first | exact h.sgch _ _ _ | exact h.sdch _ _ _), sum_flat 4 _ fun v => ph i (F v)]
  --> ⊢ ∑ w ∈ Finset.range (4 * (4 * min ((n + 127) / 128) 4)), ph i (F w) = …
  simp only [F, e, ph_ite, h.vgch, ite_mul, zero_mul]; rw [sum_cut (by omega), ← sum_cut (a := n) (n := 8 * ((n + 7) / 8)) (by omega)]
  --> ⊢ (∑ u ∈ Finset.range ((n + 7) / 8), ∑ x ∈ Finset.range 8, if x < n - 8 * u then ph i (Mi.get pos (b + 50462848 * u + 6307856 * x)) * ph i (Mi.get pos (bb - 50462848 * u - 6307856 * x) + Mi.get pos (bb - 50462848 * u - 6307856 * (x + 1))) else 0) = ∑ u ∈ Finset.range (8 * ((n + 7) / 8)), if u < n then … else 0
  refine flat2 fun v _ u _ => if_congr (by omega) ?_ rfl
  --> v : ℕ;  x✝¹ : v < (n + 7) / 8;  u : ℕ;  x✝ : u < 8
  --> ⊢ ph i (Mi.get pos (b + 50462848 * v + 6307856 * u)) * ph i (Mi.get pos (bb - 50462848 * v - 6307856 * u) + Mi.get pos (bb - 50462848 * v - 6307856 * (u + 1))) = ph i (Mi.get pos (b + 6307856 * (8 * v + u))) * ph i (Mi.get pos (bb - 6307856 * (8 * v + u)) + Mi.get pos (bb - 6307856 * (8 * v + u + 1)))
  cg

lemma Pq.fwd (pos b m t n : ℕ) {ω : ZMod (P i)} (hω : ∀ e, ph i (TW (m + e % 256)) = ω ^ e) : ph i (Mi.fwd pos b m t n p q) =
    ∑ u ∈ Finset.range (16 * (4 * 2)), ph i (Mi.get pos (b + 29040 * u)) * ω ^ (t * (128 * n + u)) := by
  refine Eq.trans (congrArg _ (by spell)) <| (h.lev2 (n := 2) (by simp) (fun v => fma (gch 16 (fun u => Mi.get pos (b + 464640 * v + 29040 * u)) (fun u => TW (m + t * u % 256)) p q)
    (TW (m + t * (128 * n + 16 * v) % 256)) 0 p q) fun _ => h.sfma _ _ _).trans ?_
  --> ⊢ ∑ u ∈ Finset.range (4 * 2), ph i (fma (gch 16 (fun u_1 => Mi.get pos (b + 464640 * u + 29040 * u_1)) (fun u => TW (m + t * u % 256)) p q) (TW (m + t * (128 * n + 16 * u) % 256)) 0 p q) = …
  simp only [h.vfma, h.vgch, ph_zero, add_zero, hω, Finset.sum_mul]
  --> ⊢ ∑ x ∈ Finset.range (4 * 2), ∑ i_1 ∈ Finset.range 16, ph i (Mi.get pos (b + 464640 * x + 29040 * i_1)) * ω ^ (t * i_1) * ω ^ (t * (128 * n + 16 * x)) = …
  refine flat2 fun v _ u _ => ?_
  --> v : ℕ;  x✝¹ : v < 4 * 2;  u : ℕ;  x✝ : u < 16
  --> ⊢ ph i (Mi.get pos (b + 464640 * v + 29040 * u)) * ω ^ (t * u) * ω ^ (t * (128 * n + 16 * v)) = ph i (Mi.get pos (b + 29040 * (16 * v + u))) * ω ^ (t * (128 * n + (16 * v + u)))
  rw [show b + 464640 * v + 29040 * u = b + 29040 * (16 * v + u) by omega]; /-> ⊢ … * ω ^ (t * u) * ω ^ (t * (128 * n + 16 * v)) = ph i (Mi.get pos (b + 29040 * (16 * v + u))) * ω ^ (t * (128 * n + (16 * v + u))) -/ ring

lemma Pq.bwd (pos b m t : ℕ) {ω : ZMod (P i)} (hω : ∀ e, ph i (TW (m + e % 256)) = ω ^ e) : ph i (Mi.bwd pos b m t p q) =
    ∑ u ∈ Finset.range (16 * (4 * 4)), ph i (Mi.get pos (b + u)) * ω ^ (t * u) := by
  refine Eq.trans (congrArg _ (by spell)) <| (h.lev2 (n := 4) (by simp) (fun v => fma (gch 16 (fun u => Mi.get pos (b + 16 * v + u)) (fun u => TW (m + t * u % 256)) p q)
    (TW (m + t * (16 * v) % 256)) 0 p q) fun _ => h.sfma _ _ _).trans ?_
  --> ⊢ ∑ u ∈ Finset.range (4 * 4), ph i (fma (gch 16 (fun u_1 => Mi.get pos (b + 16 * u + u_1)) (fun u => TW (m + t * u % 256)) p q) (TW (m + t * (16 * u) % 256)) 0 p q) = …
  simp only [h.vfma, h.vgch, ph_zero, add_zero, hω, Finset.sum_mul]
  --> ⊢ ∑ x ∈ Finset.range (4 * 4), ∑ i_1 ∈ Finset.range 16, ph i (Mi.get pos (b + 16 * x + i_1)) * ω ^ (t * i_1) * ω ^ (t * (16 * x)) = …
  refine flat2 fun v _ u _ => ?_
  --> v : ℕ;  x✝¹ : v < 4 * 4;  u : ℕ;  x✝ : u < 16
  --> ⊢ ph i (Mi.get pos (b + 16 * v + u)) * ω ^ (t * u) * ω ^ (t * (16 * v)) = ph i (Mi.get pos (b + (16 * v + u))) * ω ^ (t * (16 * v + u))
  rw [add_assoc]; /-> ⊢ … * ω ^ (t * u) * ω ^ (t * (16 * v)) = ph i (Mi.get pos (b + (16 * v + u))) * ω ^ (t * (16 * v + u)) -/ ring
end

lemma pw_cast (x e p : ℕ) : (pw x e p : ZMod p) = x ^ e := by
  induction e using Nat.strong_induction_on generalizing x with | _ e ih
  rw [pw]; by_cases h : e = 0
  · simp [h]
  rw [if_neg h, ZMod.natCast_mod, Nat.cast_mul, ih _ (by omega)]
  conv_rhs => rw [← Nat.div_add_mod e 2]
  rcases e.mod_two_eq_zero_or_one with g | g <;> simp [g] <;> ring

lemma pm_cast (b n l p : ℕ) : (pm b n l p : ZMod p) = cof P b n l := by
  induction n with
  --> ⊢ ↑(pm b 0 l p) = ↑(cof P b 0 l)
  | zero => rw [pm]; /-> ⊢ ↑(if 0 = 0 then 1 else (pm b (0 - 1) l p * if 0 - 1 = l then 1 else P (b + (0 - 1))) % p) = ↑(cof P b 0 l) -/ simp [cof]
  --> ih : ↑(pm b n l p) = ↑(cof P b n l)  ⊢ ↑(pm b (n + 1) l p) = ↑(cof P b (n + 1) l)
  | succ n ih => rw [pm]; /-> ⊢ ↑(if n + 1 = 0 then 1 else (pm b (n + 1 - 1) l p * if n + 1 - 1 = l then 1 else P (b + (n + 1 - 1))) % p) = ↑(cof P b (n + 1) l) -/ simp [ih, cof, Finset.prod_range_succ]

def val (f : ℕ → ℕ) : ℕ → ℕ → ℕ | 0, _ => 0 | n + 1, j => f j + 1152921504606846976 * val f n (j + 1)
lemma hm_cast (n j p : ℕ) : (hm n j p : ZMod p) = val lit n j := by induction n generalizing j <;> rw [hm] <;> simp [val, *]
lemma rm_cast (n j k p : ℕ) : (rm n j k p : ZMod p) = val (fun l => rho k l % 1152921504606846976) n j := by
  induction n generalizing j <;> rw [rm] <;> simp [val, *]

def cob (e j : ℕ) : ℤ := val lit 4 (4 * (37 * e + j)) - 2 ^ 200
def av (i k : ℕ) : ZMod (P i) := ph i (T (row k + col (i / 2)))
def yv (k s l : ℕ) : ℕ := half l (T (row k + 12496 * s + l / 2))
def lt' {R : Type*} [CommRing R] (e : ℕ) (a : ℕ → R) (k : ℕ) : R := ls (cob e) a k - a k * cob e 0

lemma col_lt {c : ℕ} (h : c < 4048) : col c < 24992 := by unfold col; /-> ⊢ (if c < 2024 then 12496 + 10472 + c else 10472 + c - 2024) < 24992 -/ split_ifs <;> omega

lemma T_order {pos : ℕ} (k o : ℕ) (h : pos = row k + o ∧ o < 29040) : T pos = Mi.order pos k o := by
  unfold row at h
  --> h : pos = 6307856 * (k / 128) + 1554432 + 29040 * (k % 128) + o ∧ o < 29040
  have a : pos / 6307856 = k / 128 := by omega
  have b : pos % 6307856 = 1554432 + (29040 * (k % 128) + o) := by omega
  rw [T_eq, Mi.block, a, b, if_neg (by omega), if_neg (by omega), if_pos (by omega)]; /-> ⊢ Mi.order pos (128 * (k / 128) + (1554432 + (29040 * (k % 128) + o) - 1554432) / 29040) ((1554432 + (29040 * (k % 128) + o) - 1554432) % 29040) = Mi.order pos k o -/ cg

lemma T_side {pos : ℕ} (k s o : ℕ) (h : pos = row k + 12496 * s + o ∧ s < 2 ∧ o < 12496) : T pos = Mi.side pos k s o := by
  rw [T_order k (12496 * s + o) (by omega), Mi.order, if_pos (by omega)]; /-> ⊢ Mi.side pos k ((12496 * s + o) / 12496) ((12496 * s + o) % 12496) = Mi.side pos k s o -/ cg

lemma T_zero : T 0 = 0 := by rw [T_eq]; /-> ⊢ Mi.block 0 (0 / 6307856) (0 % 6307856) = 0 -/ simp [Mi.block, Mi.stF]

section
variable (F : Facts)
include F

lemma moduli : Moduli P 8192 := ⟨fun i hi => by
  --> ⊢ Nat.Prime (P i)
  obtain ⟨a, b, c⟩ := F.1 i hi
  --> a : 1000000 < P i;  b : P i < 1073741824;  c : ∀ d < 32768, P i % (d + 2) ≠ 0
  refine Nat.prime_def_le_sqrt.2 ⟨by omega, fun m h1 h2 h3 => c (m - 2) ?_ ?_⟩
  --> m : ℕ;  h1 : 2 ≤ m;  h2 : m ≤ (P i).sqrt;  h3 : m ∣ P i  ⊢ m - 2 < 32768
  · have : (P i).sqrt < 32768 := Nat.sqrt_lt.2 b
    omega
  --> m : ℕ;  h1 : 2 ≤ m;  h2 : m ≤ (P i).sqrt;  h3 : m ∣ P i  ⊢ P i % (m - 2 + 2) = 0
  · rw [Nat.sub_add_cancel h1]; exact Nat.mod_eq_zero_of_dvd h3, fun i hi => (F.1 i hi).2.1, F.2.1⟩

lemma pq {i c : ℕ} (h : i < 8192 ∧ c = i / 2) : Pq i (P (2 * c)) (P (2 * c + 1)) :=
  ⟨((moduli F).pr _ (by omega)).pos, (moduli F).lt _ (by omega), ((moduli F).pr _ (by omega)).pos, by split_ifs <;> cg⟩

lemma ph_pc {i c : ℕ} (f : ℕ → ℕ) (j : ℕ) {d : ℕ} (h : i < 8192 ∧ c = i / 2 ∧ d = j / 2 ∧ i % 2 = j % 2) :
    ph i (pc (f (2 * d)) (f (2 * d + 1)) c) = f j := by
  rw [pc, (pq F (by omega)).vpk]; /-> ⊢ (if i % 2 = 0 then ↑(f (2 * d)) else ↑(f (2 * d + 1))) = ↑(f j) -/ split_ifs <;> cg

lemma inv_cast {i : ℕ} (hi : i < 8192) (x : ℕ) : (Numerics.inv x i : ZMod (P i)) = (x : ZMod (P i))⁻¹ := by
  have := Fact.mk ((moduli F).pr i hi)
  --> this : Fact (Nat.Prime (P i))
  have b := (F.1 i hi).1
  --> b : 1000000 < P i
  rw [Numerics.inv, pw_cast, ZMod.natCast_mod]
  --> ⊢ ↑x ^ (P i - 2) = (↑x)⁻¹
  by_cases h : (x : ZMod (P i)) = 0
  --> h : ↑x = 0
  · rw [h, zero_pow (by omega), inv_zero]
  --> h : ¬↑x = 0
  exact eq_inv_of_mul_eq_one_left (by rw [← pow_succ, ← ZMod.pow_card_sub_one_eq_one h]; congr 1; /-> ⊢ P i - 2 + 1 = P i - 1 -/ omega)

lemma act_le {n : ℕ} (h : n < 422) : 1 ≤ act n ∧ act n ≤ 88 := (F.2.2.2.2.1 n h).imp_right And.left
lemma act_mono {n m : ℕ} (h : n < 422) (g : m ≤ n) : act n ≤ act m := g.eq_or_lt.elim (fun e => e ▸ le_rfl) ((F.2.2.2.2.1 n h).2.2 m)

lemma root_eq {i : ℕ} (hi : i < 8096) : (root i : ZMod (P i)) ^ 128 = -1 := by
  have := congrArg (Nat.cast (R := ZMod (P i))) (F.2.2.2.1 i hi)
  --> this : ↑((pw (root i) 128 (P i) + 1) % P i) = ↑0
  simpa [pw_cast, eq_neg_iff_add_eq_zero] using this

lemma TW_eq {i : ℕ} (hi : i < 8096) (e : ℕ) : ph i (TW (256 * (i / 2) + e % 256)) = (root i : ZMod (P i)) ^ e := by
  simp only [TW, show (256 * (i / 2) + e % 256) % 256 = e % 256 by omega]
  --> ⊢ ph i (pc (pw (root (2 * ((256 * (i / 2) + e % 256) / 256))) (e % 256) (P (2 * ((256 * (i / 2) + e % 256) / 256)))) (pw (root (2 * ((256 * (i / 2) + e % 256) / 256) + 1)) (e % 256) (P (2 * ((256 * (i / 2) + e % 256) / 256) + 1))) ((256 * (i / 2) + e % 256) / 256)) = ↑(root i) ^ e
  rw [ph_pc F (fun j => pw (root j) (e % 256) (P j)) i (by omega), pw_cast, ← pow_eq_pow_mod]
  --> ⊢ ↑(root i) ^ 256 = 1
  rw [pow_mul _ 128 2, root_eq F hi]; simp

lemma E_eq {n i t pos : ℕ} (hn : n < 422) (hi : i < 4048 + 46 * act n) (ht : t < 256) (hp : pos = 5271552 + 256 * (i / 2) + t + 6307856 * n) :
    Sm (T pos) ∧ ph i (T pos) = ∑ j ∈ Finset.range 128, av i (128 * n + j) * (root i : ZMod (P i)) ^ (t * (128 * n + j)) := by
  have := act_le F hn
  --> this : 1 ≤ act n ∧ act n ≤ 88
  have h := pq F (i := i) ⟨by omega, rfl⟩
  --> h : Pq i (P (2 * (i / 2))) (P (2 * (i / 2) + 1))
  have a : pos / 6307856 = n := by omega
  have b : pos % 6307856 = 5271552 + (256 * (i / 2) + t) := by omega
  have e : T pos = Mi.stE pos n (i / 2) t := by
    rw [T_eq, Mi.block, a, b, if_neg (by omega), if_neg (by omega), if_neg (by omega)]; /-> ⊢ Mi.stE pos n ((5271552 + (256 * (i / 2) + t) - 5271552) / 256) ((5271552 + (256 * (i / 2) + t) - 5271552) % 256) = Mi.stE pos n (i / 2) t -/ cg
  rw [e, Mi.stE, if_pos (by omega), h.fwd _ _ _ _ _ (TW_eq F (by omega))]
  --> ⊢ Sm (Mi.fwd pos (6307856 * n + 1554432 + col (i / 2)) (256 * (i / 2)) t n (P (2 * (i / 2))) (P (2 * (i / 2) + 1))) ∧ ∑ u ∈ Finset.range (16 * (4 * 2)), ph i (Mi.get pos (6307856 * n + 1554432 + col (i / 2) + 29040 * u)) * ↑(root i) ^ (t * (128 * n + u)) = …
  refine ⟨by rw [Mi.fwd]; exact h.sred _, sum_eq fun j hj => ?_⟩
  --> j : ℕ;  hj : j < 16 * (4 * 2)
  --> ⊢ ph i (Mi.get pos (6307856 * n + 1554432 + col (i / 2) + 29040 * j)) * ↑(root i) ^ (t * (128 * n + j)) = …
  have := col_lt (c := i / 2) (by omega)
  --> this : col (i / 2) < 24992
  rw [av, get_eq]; unfold row; /-> ⊢ 6307856 * n + 1554432 + col (i / 2) + 29040 * j = 6307856 * ((128 * n + j) / 128) + 1554432 + 29040 * ((128 * n + j) % 128) + col (i / 2) ∧ 6307856 * ((128 * n + j) / 128) + 1554432 + 29040 * ((128 * n + j) % 128) + col (i / 2) < pos -/ omega

lemma F_eq {n i t pos : ℕ} (hn : n < 422) (hi : i < 4048 + 46 * act n) (ht : t < 256) (hp : pos = 6307856 * n + 256 * (i / 2) + t) :
    ph i (T pos) = farSum (fun m => if m < n then ∑ j ∈ Finset.range 128, av i (128 * m + j) * (root i : ZMod (P i)) ^ (t * (128 * m + j)) else 0) n := by
  have := act_le F hn
  --> this : 1 ≤ act n ∧ act n ≤ 88
  have h := pq F (i := i) ⟨by omega, rfl⟩
  --> h : Pq i (P (2 * (i / 2))) (P (2 * (i / 2) + 1))
  have a : pos / 6307856 = n := by omega
  have b : pos % 6307856 = 256 * (i / 2) + t := by omega
  have e : T pos = Mi.stF pos n (i / 2) t := by rw [T_eq, Mi.block, a, b, if_pos (by omega)]; /-> ⊢ Mi.stF pos n ((256 * (i / 2) + t) / 256) ((256 * (i / 2) + t) % 256) = Mi.stF pos n (i / 2) t -/ cg
  clear a b
  rcases n.eq_zero_or_pos with rfl | n0
  --> hn : 0 < 422;  hi : i < 4048 + 46 * act 0;  hp : pos = 6307856 * 0 + 256 * (i / 2) + t
  --> this : 1 ≤ act 0 ∧ act 0 ≤ 88;  e : T pos = Mi.stF pos 0 (i / 2) t
  --> ⊢ ph i (T pos) = farSum (fun m => if m < 0 then … else 0) 0
  · simp [e, Mi.stF, farSum, ph_zero]
  --> n0 : n > 0
  have g : ∀ m, Sm (Mi.get pos (5271552 + 256 * (i / 2) + t + 6307856 * m)) ∧ ph i (Mi.get pos (5271552 + 256 * (i / 2) + t + 6307856 * m)) =
      if m < n then ∑ j ∈ Finset.range 128, av i (128 * m + j) * (root i : ZMod (P i)) ^ (t * (128 * m + j)) else 0 := fun m => by
    --> m : ℕ
    --> ⊢ Sm (Mi.get pos (5271552 + 256 * (i / 2) + t + 6307856 * m)) ∧ ph i (Mi.get pos (5271552 + 256 * (i / 2) + t + 6307856 * m)) = …
    split_ifs with hm
    --> hm : m < n
    --> ⊢ Sm (Mi.get pos (5271552 + 256 * (i / 2) + t + 6307856 * m)) ∧ ph i (Mi.get pos (5271552 + 256 * (i / 2) + t + 6307856 * m)) = ∑ j ∈ Finset.range 128, av i (128 * m + j) * ↑(root i) ^ (t * (128 * m + j))
    · rw [get_eq ⟨rfl, by omega⟩]; have := act_mono F hn hm.le; /-> this : act n ≤ act m  ⊢ Sm (T …) ∧ ph i (T …) = … -/ exact E_eq F (by omega) (by omega) ht rfl
    --> hm : ¬m < n
    --> ⊢ Sm (Mi.get pos (5271552 + 256 * (i / 2) + t + 6307856 * m)) ∧ ph i (Mi.get pos (5271552 + 256 * (i / 2) + t + 6307856 * m)) = 0
    · rw [get_zero (by omega)]; /-> ⊢ Sm 0 ∧ ph i 0 = 0 -/ exact ⟨Sm_zero, ph_zero i⟩
  rw [e, Mi.stF, if_pos (by omega)]
  --> ⊢ ph i (Mi.far pos n (5271552 + 256 * (i / 2) + t) (P (2 * (i / 2))) (P (2 * (i / 2) + 1))) = …
  simp only [← (g _).2, Mi.far, h.vaxpy, h.vfma, ph_zero, add_zero, farSum, Nat.cast_ofNat]
  rw [h.dotF _ _ _ (by omega)]
  refine congrArg (2 * · + _) (sum_eq fun u hu => ?_)
  --> u : ℕ;  hu : u < n / 2  ⊢ (long)
  rw [← ph_add i (g _).1 (g _).1]; cg

lemma C_eq {k i pos : ℕ} (hk : k < 53933) (hi : i < 4048 + 46 * act (k / 128)) (hp : pos = row k + (24992 + i / 2)) :
    ph i (T pos) = sqr (av i) k := by
  have hn : k / 128 < 422 := by omega
  have := act_le F hn
  --> this : 1 ≤ act (k / 128) ∧ act (k / 128) ≤ 88
  have h := pq F (i := i) ⟨by omega, rfl⟩
  --> h : Pq i (P (2 * (i / 2))) (P (2 * (i / 2) + 1))
  have := Fact.mk ((moduli F).pr i (by omega))
  --> this : Fact (Nat.Prime (P i))
  have ne : ∀ x : ℕ, 0 < x → x < 1000 → (x : ZMod (P i)) ≠ 0 := fun x a b => by
    --> x : ℕ;  a : 0 < x;  b : x < 1000  ⊢ ↑x ≠ 0
    rw [Ne, ZMod.natCast_eq_zero_iff]; have := (F.1 i (by omega)).1; /-> this : 1000000 < P i  ⊢ ¬P i ∣ x -/ exact Nat.not_dvd_of_pos_of_lt a (by omega)
  rw [T_order k _ ⟨hp, by omega⟩, Mi.order, if_neg (by omega), Nat.add_sub_cancel_left, Mi.stC, if_pos (by omega), Mi.square, h.vaxpy,
    h.dotN _ _ _ (by omega), sqr, ← block_square (root_eq F (i := i) (by omega)) (ne 2 (by simp) (by simp))
    (mul_inv_cancel₀ (ne 256 (by simp) (by simp))) (av i) k]
  have := col_lt (c := i / 2) (by omega)
  --> this : col (i / 2) < 24992  ⊢ (long)
  unfold row at hp
  --> hp : pos = 6307856 * (k / 128) + 1554432 + 29040 * (k % 128) + (24992 + i / 2)  ⊢ (long)
  refine congrArg₂ (_ * · + ·) (sum_eq fun j hj => ?_) ?_
  --> j : ℕ;  hj : j < k % 128 + 1
  --> ⊢ ph i (Mi.get pos (1554432 + col (i / 2) + 29040 * j)) * ph i (Mi.get pos (row k + col (i / 2) - 29040 * j)) = av i j * av i (k - j)
  · have a : row j = 1554432 + 29040 * j := by rw [row, show j / 128 = 0 by omega, show j % 128 = j by omega]
    have b : row (k - j) = 6307856 * (k / 128) + 1554432 + 29040 * (k % 128 - j) := by
      rw [row, show (k - j) / 128 = k / 128 by omega, show (k - j) % 128 = k % 128 - j by omega]
    rw [av, av, a, b, row]
    --> ⊢ … * ph i (Mi.get pos (6307856 * (k / 128) + 1554432 + 29040 * (k % 128) + col (i / 2) - 29040 * j)) = ph i (T (1554432 + 29040 * j + col (i / 2))) * ph i (T (6307856 * (k / 128) + 1554432 + 29040 * (k % 128 - j) + col (i / 2)))
    generalize k % 128 = r at hp hj ⊢
    --> r : ℕ;  hp : pos = 6307856 * (k / 128) + 1554432 + 29040 * r + (24992 + i / 2);  hj : j < r + 1
    --> ⊢ … * ph i (Mi.get pos (6307856 * (k / 128) + 1554432 + 29040 * r + col (i / 2) - 29040 * j)) = … * ph i (T (6307856 * (k / 128) + 1554432 + 29040 * (r - j) + col (i / 2)))
    clear * - hp hj this
    rw [get_eq, get_eq] <;> omega
  --> ⊢ ph i (Mi.get pos (6307856 * (k / 128) + 1036288 + 128 * (i / 2) + k % 128)) = (∑ t ∈ Finset.range 256, farSum (fun m => if m < k / 128 then ∑ j ∈ Finset.range 128, av i (128 * m + j) * ↑(root i) ^ (t * (128 * m + j)) else 0) (k / 128) * ↑(root i) ^ (255 * k * t)) * 256⁻¹
  rw [get_eq ⟨rfl, by omega⟩]
  --> ⊢ ph i (T (6307856 * (k / 128) + 1036288 + 128 * (i / 2) + k % 128)) = (∑ t ∈ Finset.range 256, farSum (fun m => if m < k / 128 then ∑ j ∈ Finset.range 128, av i (128 * m + j) * ↑(root i) ^ (t * (128 * m + j)) else 0) (k / 128) * ↑(root i) ^ (255 * k * t)) * 256⁻¹
  clear hp
  generalize hg : 6307856 * (k / 128) + 1036288 + 128 * (i / 2) + k % 128 = g
  --> g : ℕ;  hg : 6307856 * (k / 128) + 1036288 + 128 * (i / 2) + k % 128 = g  ⊢ ph i (T g) = …
  have a : g / 6307856 = k / 128 := by omega
  have b : g % 6307856 = 1036288 + (128 * (i / 2) + k % 128) := by omega
  have e : T g = Mi.stG g k (i / 2) := by rw [T_eq, Mi.block, a, b, if_neg (by omega), if_pos (by omega)]; /-> ⊢ Mi.stG g (128 * (k / 128) + (1036288 + (128 * (i / 2) + k % 128) - 1036288) % 128) ((1036288 + (128 * (i / 2) + k % 128) - 1036288) / 128) = Mi.stG g k (i / 2) -/ cg
  clear a b
  simp only [e, Mi.stG]
  --> ⊢ ph i (if i / 2 < 2024 + 23 * act (k / 128) then fma (Mi.bwd g (6307856 * (k / 128) + 256 * (i / 2)) (256 * (i / 2)) (255 * k) (P (2 * (i / 2))) (P (2 * (i / 2) + 1))) (K3 (i / 2)) 0 (P (2 * (i / 2))) (P (2 * (i / 2) + 1)) else 0) = …
  rw [if_pos (by omega), h.vfma, ph_zero, add_zero, h.bwd _ _ _ _ (TW_eq F (by omega)), K3, ph_pc F (Numerics.inv 256) i (by omega),
    inv_cast F (by omega)]
  --> ⊢ (∑ u ∈ Finset.range (16 * (4 * 4)), ph i (Mi.get g (6307856 * (k / 128) + 256 * (i / 2) + u)) * ↑(root i) ^ (255 * k * u)) * (↑256)⁻¹ = …
  refine congrArg (· * _) (sum_eq fun t ht => ?_)
  --> t : ℕ;  ht : t < 16 * (4 * 4)
  --> ⊢ ph i (Mi.get g (6307856 * (k / 128) + 256 * (i / 2) + t)) * ↑(root i) ^ (255 * k * t) = …
  rw [get_eq ⟨rfl, by omega⟩, F_eq F hn hi ht rfl]

lemma co_cast {i : ℕ} (hi : i < 8192) (e j : ℕ) : (co i e j : ZMod (P i)) = cob e j := by
  simp [co, cob, hm_cast, pw_cast, Nat.cast_pred ((moduli F).pr i hi).pos, sub_eq_add_neg]; norm_num

lemma lin_eq {k i pos b e : ℕ} (hi : i < 8096) (hp : row k ≤ pos) (hb : b < 29040) (he : e < 5) {a : ℕ → ZMod (P i)}
    (ha : ∀ j < k, ph i (T (row j + b)) = a j) :
    ph i (Mi.lin pos k b (i / 2) e (P (2 * (i / 2))) (P (2 * (i / 2) + 1))) = k * lt' (e + 1) a k + lt' e a k := by
  have h := pq F (i := i) ⟨by omega, rfl⟩
  --> h : Pq i (P (2 * (i / 2))) (P (2 * (i / 2) + 1))
  suffices ∀ e < 6, ph i (Mi.dotL pos (row k + b) (k % 128) (216 * (i / 2) + 36 * e) (P (2 * (i / 2))) (P (2 * (i / 2) + 1))) = lt' e a k by
    --> this : ∀ e < 6, ph i (Mi.dotL pos (row k + b) (k % 128) (216 * (i / 2) + 36 * e) (P (2 * (i / 2))) (P (2 * (i / 2) + 1))) = lt' e a k
    rw [Mi.lin, h.vaxpy, this _ (by omega), this _ (by omega)]
  intro e he
  --> he✝ : e✝ < 5;  he : e < 6
  rw [lt', ls, Finset.sum_range_succ' _ 36, if_pos k.zero_le, Nat.sub_zero, add_sub_cancel_right, h.dotL]
  --> ⊢ ∑ u ∈ Finset.range (12 * 3), ph i (Mi.get pos ((row k + b - if u < k % 128 then 0 else 2590736) - 29040 * (u + 1))) * ph i (ML (216 * (i / 2) + 36 * e + u)) = ∑ k_1 ∈ Finset.range 36, (if k_1 + 1 ≤ k then a (k - (k_1 + 1)) else 0) * ↑(cob e (k_1 + 1))
  refine sum_eq fun j hj => congrArg₂ (· * ·) ?_ ?_
  --> j : ℕ;  hj : j < 12 * 3
  --> ⊢ ph i (Mi.get pos ((row k + b - if j < k % 128 then 0 else 2590736) - 29040 * (j + 1))) = if j + 1 ≤ k then a (k - (j + 1)) else 0
  · unfold row at hp
    --> hp : 6307856 * (k / 128) + 1554432 + 29040 * (k % 128) ≤ pos
    by_cases g : j + 1 ≤ k
    --> g : j + 1 ≤ k
    · rw [if_pos g, ← ha _ (by omega), get_eq]; unfold row; /-> ⊢ (6307856 * (k / 128) + 1554432 + 29040 * (k % 128) + b - if j < k % 128 then 0 else 2590736) - 29040 * (j + 1) = 6307856 * ((k - (j + 1)) / 128) + 1554432 + 29040 * ((k - (j + 1)) % 128) + b ∧ 6307856 * ((k - (j + 1)) / 128) + 1554432 + 29040 * ((k - (j + 1)) % 128) + b < pos -/ split_ifs <;> omega
    --> g : ¬j + 1 ≤ k
    · rw [if_neg g, get_eq (a := 0), T_zero, ph_zero]; unfold row; /-> ⊢ (6307856 * (k / 128) + 1554432 + 29040 * (k % 128) + b - if j < k % 128 then 0 else 2590736) - 29040 * (j + 1) = 0 ∧ 0 < pos -/ split_ifs <;> omega
  --> j : ℕ;  hj : j < 12 * 3  ⊢ ph i (ML (216 * (i / 2) + 36 * e + j)) = ↑(cob e (j + 1))
  · simp only [ML, show (216 * (i / 2) + 36 * e + j) / 36 % 6 = e by omega, show (216 * (i / 2) + 36 * e + j) % 36 = j by omega]
    --> ⊢ ph i (pc (co (2 * ((216 * (i / 2) + 36 * e + j) / 216)) e (j + 1)) (co (2 * ((216 * (i / 2) + 36 * e + j) / 216) + 1) e (j + 1)) ((216 * (i / 2) + 36 * e + j) / 216)) = ↑(cob e (j + 1))
    rw [ph_pc F (fun i => co i e (j + 1)) i (by omega), co_cast F (by omega)]

omit F in
lemma live_eq (pos k s : ℕ) : Mi.live pos k s = Mi.live 0 k s := rfl

lemma live_le {k : ℕ} (hk : k < 53933) (s : ℕ) : Mi.live 0 k s ≤ 88 := by
  have := act_le F (n := k / 128) (by omega); unfold Mi.live; /-> this : 1 ≤ act (k / 128) ∧ act (k / 128) ≤ 88  ⊢ (if s = 0 then 88 else act (k / 128)) ≤ 88 -/ split_ifs <;> omega

lemma Y_eq {k s l : ℕ} (hk : k < 53933) (hs : s < 2) (hl : l < 46 * Mi.live 0 k s) {i : ℕ} (hi : i = 4048 * s + l) :
    yv k s l = half i (Mi.scaled (row k + 12496 * s + l / 2) k s (i / 2) (P (2 * (i / 2))) (P (2 * (i / 2) + 1))) := by
  have := live_le F hk s
  --> this : Mi.live 0 k s ≤ 88
  rw [yv, T_side k s (l / 2) (by omega), Mi.side, if_pos (by omega), half_congr (j := i) (by omega)]
  --> ⊢ half i (Mi.stY (row k + 12496 * s + l / 2) k s (l / 2)) = …
  simp only [Mi.stY]; /-> ⊢ half i (if l / 2 < 23 * Mi.live (row k + 12496 * s + l / 2) k s then Mi.scaled (row k + 12496 * s + l / 2) k s (2024 * s + l / 2) (P (2 * (2024 * s + l / 2))) (P (2 * (2024 * s + l / 2) + 1)) else 0) = … -/ rw [live_eq, if_pos (by omega), show 2024 * s + l / 2 = i / 2 by omega]

lemma yv_lt {k s l : ℕ} (hk : k < 53933) (hs : s < 2) (hl : l < 46 * Mi.live 0 k s) {i : ℕ} (hi : i = 4048 * s + l) : yv k s l < P i := by
  have := live_le F hk s
  --> this : Mi.live 0 k s ≤ 88
  rw [Y_eq F hk hs hl hi, Mi.scaled]; /-> ⊢ half i (if s = 0 then fma (Mi.lin (row k + 12496 * s + l / 2) k (24992 + i / 2) (i / 2) 4 (P (2 * (i / 2))) (P (2 * (i / 2) + 1))) (K1 (i / 2)) 0 (P (2 * (i / 2))) (P (2 * (i / 2) + 1)) else fma (Mi.get (row k + 12496 * s + l / 2) (row k + col (i / 2))) (K2 (act (k / 128)) (i / 2)) 0 (P (2 * (i / 2))) (P (2 * (i / 2) + 1))) < P i -/ split_ifs <;> exact (pq F (by omega)).lt _ _

lemma U_eq {k s g j pos : ℕ} (hk : k < 53933) (hs : s < 2) (hg : g < 88) (hj : j < 94) (hp : pos = row k + 12496 * s + 2024 + j / 2 + 48 * g) :
    ph (8096 + j) (T pos) = if g < Mi.live 0 k s then (crt P (46 * (g + 88 * s)) 46 (fun l => yv k s (46 * g + l)) : ZMod (P (8096 + j))) else 0 := by
  have e : T pos = Mi.stU pos k s g (j / 2) := by
    rw [T_side k s (2024 + (48 * g + j / 2)) (by omega), Mi.side, if_neg (by omega), if_pos (by omega)]; /-> ⊢ Mi.stU pos k s ((2024 + (48 * g + j / 2) - 2024) / 48) ((2024 + (48 * g + j / 2) - 2024) % 48) = Mi.stU pos k s g (j / 2) -/ cg
  simp only [e, Mi.stU, ph_ite]
  --> ⊢ (if g < Mi.live pos k s then ph (8096 + j) (Mi.dot1 pos (row k + 12496 * s + 23 * g) (48 * (48 * (g + 88 * s) + j / 2)) (P (2 * (4048 + j / 2))) (P (2 * (4048 + j / 2) + 1))) else 0) = …
  refine if_congr Iff.rfl ?_ rfl
  --> ⊢ ph (8096 + j) (Mi.dot1 pos (row k + 12496 * s + 23 * g) (48 * (48 * (g + 88 * s) + j / 2)) (P (2 * (4048 + j / 2))) (P (2 * (4048 + j / 2) + 1))) = ↑(crt P (46 * (g + 88 * s)) 46 fun l => yv k s (46 * g + l))
  rw [(pq F (by omega)).dot1, crt, Nat.cast_sum, ← sum_cut (a := 46) (n := 16 * 3) (by simp)]
  --> ⊢ ∑ u ∈ Finset.range (16 * 3), ↑(half u (Mi.get pos (row k + 12496 * s + 23 * g + u / 2))) * ph (8096 + j) (M1 (48 * (48 * (g + 88 * s) + j / 2) + u)) = ∑ u ∈ Finset.range (16 * 3), if u < 46 then ↑(yv k s (46 * g + u) * cof P (46 * (g + 88 * s)) 46 u) else 0
  refine sum_eq fun l hl => ?_
  --> l : ℕ;  hl : l < 16 * 3
  --> ⊢ ↑(half l (Mi.get pos (row k + 12496 * s + 23 * g + l / 2))) * ph (8096 + j) (M1 (48 * (48 * (g + 88 * s) + j / 2) + l)) = if l < 46 then ↑(yv k s (46 * g + l) * cof P (46 * (g + 88 * s)) 46 l) else 0
  generalize hx : 48 * (48 * (g + 88 * s) + j / 2) + l = x
  --> x : ℕ;  hx : 48 * (48 * (g + 88 * s) + j / 2) + l = x  ⊢ … * ph (8096 + j) (M1 x) = …
  simp only [M1, show x / 2304 = g + 88 * s by omega, show x % 48 = l by omega]
  --> ⊢ … * ph (8096 + j) (pc (c1 (g + 88 * s) (2 * (x / 48 % 48)) l) (c1 (g + 88 * s) (2 * (x / 48 % 48) + 1) l) (4048 + x / 48 % 48)) = …
  rw [ph_pc F (fun m => c1 (g + 88 * s) m l) j (by omega), c1]
  --> ⊢ … * ↑(if l < 46 then pm (46 * (g + 88 * s)) 46 l (P (8096 + j)) else 0) = …
  split_ifs with c
  --> c : l < 46  ⊢ … * ↑(pm (46 * (g + 88 * s)) 46 l (P (8096 + j))) = …
  · rw [pm_cast, Nat.cast_mul, yv, half_congr (j := 46 * g + l) (by omega), get_eq]; /-> ⊢ row k + 12496 * s + 23 * g + l / 2 = row k + 12496 * s + (46 * g + l) / 2 ∧ row k + 12496 * s + (46 * g + l) / 2 < pos -/ omega
  --> c : ¬l < 46  ⊢ ↑(half l (Mi.get pos (row k + 12496 * s + 23 * g + l / 2))) * ↑0 = 0
  · simp

lemma V_eq {k s g j pos : ℕ} (hk : k < 53933) (hs : s < 2) (hg : g < Mi.live 0 k (1 - s)) (hj : j < 94)
    (hp : pos = row k + 12496 * s + 6248 + 48 * g + j / 2) : half j (T pos) < P (8096 + j) ∧ (half j (T pos) : ZMod (P (8096 + j))) =
    ∑ u ∈ Finset.range (Mi.live 0 k s), (crt P (46 * (u + 88 * s)) 46 (fun l => yv k s (46 * u + l)) : ZMod (P (8096 + j))) *
      (crt P (46 * (g + 88 * (1 - s))) 46 (cz (u + 88 * s) (g + 88 * (1 - s))) * (cof P 8096 94 j : ZMod (P (8096 + j)))⁻¹) := by
  have l1 := live_le F hk s; have l2 := live_le F hk (1 - s)
  --> l1 : Mi.live 0 k s ≤ 88;  l2 : Mi.live 0 k (1 - s) ≤ 88
  have e : T pos = Mi.stV pos k s g (j / 2) := by
    rw [T_side k s (6248 + (48 * g + j / 2)) (by omega), Mi.side, if_neg (by omega), if_neg (by omega), if_pos (by omega)]; /-> ⊢ Mi.stV pos k s ((6248 + (48 * g + j / 2) - 6248) / 48) ((6248 + (48 * g + j / 2) - 6248) % 48) = Mi.stV pos k s g (j / 2) -/ cg
  have h := pq F (i := 8096 + j) (c := 4048 + j / 2) (by omega)
  --> h : Pq (8096 + j) (P (2 * (4048 + j / 2))) (P (2 * (4048 + j / 2) + 1))
  simp only [e, Mi.stV]
  rw [live_eq pos, live_eq pos, if_pos hg, if_pos (by omega), half_congr (j := 8096 + j) (by omega), ← ph]
  --> ⊢ half (8096 + j) (Mi.dot2 pos (row k + 12496 * s + 2024 + j / 2) (96 * (48 * (g + 88 * (1 - s)) + j / 2)) ((Mi.live 0 k s + 11) / 12) (P (2 * (4048 + j / 2))) (P (2 * (4048 + j / 2) + 1))) < P (8096 + j) ∧ ph (8096 + j) (Mi.dot2 pos (row k + 12496 * s + 2024 + j / 2) (96 * (48 * (g + 88 * (1 - s)) + j / 2)) ((Mi.live 0 k s + 11) / 12) (P (2 * (4048 + j / 2))) (P (2 * (4048 + j / 2) + 1))) = …
  refine ⟨by rw [Mi.dot2, red]; with_reducible exact h.lt _ _, ?_⟩
  --> ⊢ ph (8096 + j) (Mi.dot2 pos (row k + 12496 * s + 2024 + j / 2) (96 * (48 * (g + 88 * (1 - s)) + j / 2)) ((Mi.live 0 k s + 11) / 12) (P (2 * (4048 + j / 2))) (P (2 * (4048 + j / 2) + 1))) = ∑ u ∈ Finset.range (Mi.live 0 k s), ↑(crt P (46 * (u + 88 * s)) 46 fun l => yv k s (46 * u + l)) * (↑(crt P (46 * (g + 88 * (1 - s))) 46 (cz (u + 88 * s) (g + 88 * (1 - s)))) * (↑(cof P 8096 94 j))⁻¹)
  rw [h.dot2 _ _ _ (by omega), ← sum_cut (a := Mi.live 0 k s) (n := 12 * ((Mi.live 0 k s + 11) / 12)) (by omega)]
  --> ⊢ ∑ u ∈ Finset.range (12 * ((Mi.live 0 k s + 11) / 12)), ph (8096 + j) (Mi.get pos (row k + 12496 * s + 2024 + j / 2 + 48 * u)) * ph (8096 + j) (M2 (96 * (48 * (g + 88 * (1 - s)) + j / 2) + u)) = ∑ u ∈ Finset.range (12 * ((Mi.live 0 k s + 11) / 12)), if u < Mi.live 0 k s then … else 0
  refine sum_eq fun u hu => ?_
  --> u : ℕ;  hu : u < 12 * ((Mi.live 0 k s + 11) / 12)
  --> ⊢ ph (8096 + j) (Mi.get pos (row k + 12496 * s + 2024 + j / 2 + 48 * u)) * ph (8096 + j) (M2 (96 * (48 * (g + 88 * (1 - s)) + j / 2) + u)) = if u < Mi.live 0 k s then ↑(crt P (46 * (u + 88 * s)) 46 fun l => yv k s (46 * u + l)) * (↑(crt P (46 * (g + 88 * (1 - s))) 46 (cz (u + 88 * s) (g + 88 * (1 - s)))) * (↑(cof P 8096 94 j))⁻¹) else 0
  generalize hH : g + 88 * (1 - s) = H
  --> H : ℕ;  hH : g + 88 * (1 - s) = H
  --> ⊢ … * ph (8096 + j) (M2 (96 * (48 * H + j / 2) + u)) = if u < Mi.live 0 k s then … * (↑(crt P (46 * H) 46 (cz (u + 88 * s) H)) * (↑(cof P 8096 94 j))⁻¹) else 0
  generalize hx : 96 * (48 * H + j / 2) + u = x
  --> x : ℕ;  hx : 96 * (48 * H + j / 2) + u = x  ⊢ … * ph (8096 + j) (M2 x) = …
  simp only [M2, show x / 96 = 48 * H + j / 2 by omega, show x % 96 = u by omega, show (48 * H + j / 2) / 48 = H by omega]
  --> ⊢ … * ph (8096 + j) (pc (c2 H (2 * ((48 * H + j / 2) % 48)) u) (c2 H (2 * ((48 * H + j / 2) % 48) + 1) u) (4048 + (48 * H + j / 2) % 48)) = …
  rw [ph_pc F (fun m => c2 H m u) j (by omega), c2]
  --> ⊢ … * ↑(if u < 88 then (∑ l ∈ Finset.range 46, cz (u + 88 * (1 - H / 88)) H l * c1 H j l % P (8096 + j)) % P (8096 + j) * inv (pm 8096 94 j (P (8096 + j))) (8096 + j) else 0) = …
  by_cases c : u < 88
  swap; /-> c : ¬u < 88 -/ · rw [if_neg c, if_neg (by omega)]; /-> ⊢ ph (8096 + j) (Mi.get pos (row k + 12496 * s + 2024 + j / 2 + 48 * u)) * ↑0 = 0 -/ simp
  --> c : u < 88
  rw [if_pos c, get_eq ⟨rfl, by omega⟩, U_eq F hk hs c hj rfl, ite_mul, zero_mul, show 1 - H / 88 = s by omega, Nat.cast_mul,
    inv_cast F (by omega), pm_cast, ZMod.natCast_mod]
  --> ⊢ (if u < Mi.live 0 k s then … * (↑(∑ l ∈ Finset.range 46, cz (u + 88 * s) H l * c1 H j l % P (8096 + j)) * (↑(cof P 8096 94 j))⁻¹) else 0) = if u < Mi.live 0 k s then ↑(crt P (46 * (u + 88 * s)) 46 fun l => yv k s (46 * u + l)) * … else 0
  with_reducible refine if_congr Iff.rfl (congrArg₂ (· * ·) rfl (congrArg₂ (· * ·) ?_ rfl)) rfl
  --> ⊢ ↑(∑ l ∈ Finset.range 46, cz (u + 88 * s) H l * c1 H j l % P (8096 + j)) = ↑(crt P (46 * H) 46 (cz (u + 88 * s) H))
  rw [crt, Nat.cast_sum, Nat.cast_sum]
  --> ⊢ ∑ x ∈ Finset.range 46, ↑(cz (u + 88 * s) H x * c1 H j x % P (8096 + j)) = ∑ x ∈ Finset.range 46, ↑(cz (u + 88 * s) H x * cof P (46 * H) 46 x)
  exact sum_eq fun l hl => by rw [ZMod.natCast_mod, c1, if_pos hl, Nat.cast_mul, pm_cast, Nat.cast_mul]

lemma ext_eq {k s l i pos : ℕ} (hk : k < 53933) (hs : s < 2) (hl : l < 46 * Mi.live 0 k (1 - s)) (hi : i = 4048 * (1 - s) + l)
    (hp : row k + 12496 * s + 10472 ≤ pos) :
    ph i (Mi.dot3 pos (row k + 12496 * s + 6248 + 48 * (l / 2 / 23)) (96 * (i / 2)) (P (2 * (i / 2))) (P (2 * (i / 2) + 1))) =
      ∑ j ∈ Finset.range (46 * Mi.live 0 k s), (yv k s j : ZMod (P i)) * (P (46 * (88 * s) + j) : ZMod (P i))⁻¹ := by
  have l1 := live_le F hk s; have l2 := live_le F hk (1 - s)
  --> l1 : Mi.live 0 k s ≤ 88;  l2 : Mi.live 0 k (1 - s) ≤ 88
  have M := moduli F
  --> M : Moduli P 8192
  generalize hg : l / 2 / 23 = g
  --> g : ℕ;  hg : l / 2 / 23 = g
  --> ⊢ ph i (Mi.dot3 pos (row k + 12496 * s + 6248 + 48 * g) (96 * (i / 2)) (P (2 * (i / 2))) (P (2 * (i / 2) + 1))) = …
  generalize hb : row k + 12496 * s + 6248 + 48 * g = b
  --> b : ℕ;  hb : row k + 12496 * s + 6248 + 48 * g = b
  --> ⊢ ph i (Mi.dot3 pos b (96 * (i / 2)) (P (2 * (i / 2))) (P (2 * (i / 2) + 1))) = …
  have hv := fun j (hj : j < 94) => V_eq F (g := g) (pos := b + j / 2) hk hs (by omega) hj (by omega)
  --> hv : ∀ j < 94, half j (T (b + j / 2)) < P (8096 + j) ∧ ↑(half j (T (b + j / 2))) = ∑ u ∈ Finset.range (Mi.live 0 k s), ↑(crt P (46 * (u + 88 * s)) 46 fun l => yv k s (46 * u + l)) * (↑(crt P (46 * (g + 88 * (1 - s))) 46 (cz (u + 88 * s) (g + 88 * (1 - s)))) * (↑(cof P 8096 94 j))⁻¹)
  rw [← M.extend (A := 8096) (s := 88 * s) (H := g + 88 * (1 - s)) (z := fun u => cz u (g + 88 * (1 - s))) (y := yv k s) (by simp) F.2.2.1
    (by omega) (by omega) (by omega) (by omega) (fun j hj => yv_lt F hk hs hj (by omega))
    (fun u l hl => ⟨Nat.mod_lt _ (M.pr _ (by omega)).pos, by rw [cz, ZMod.natCast_mod, inv_cast F (by omega), Nat.cast_mul, pm_cast, pm_cast]⟩)
    hv (l := l % 46) (by omega) (by omega), (pq F (i := i) (by omega)).dot3]
  --> ⊢ ∑ u ∈ Finset.range (16 * 6), ↑(half u (Mi.get pos (b + u / 2))) * ph i (M3 (96 * (i / 2) + u)) = ↑(crt P 8096 94 fun j => half j (T (b + j / 2))) - ↑((∑ j ∈ Finset.range 94, half j (T (b + j / 2)) + 536870912) / 1073741824) * ↑(cof P 8096 94 94)
  have m3 : ∀ u < 96, ph i (M3 (96 * (i / 2) + u)) = c3 i u := fun u hu => by
    --> u : ℕ;  hu : u < 96  ⊢ ph i (M3 (96 * (i / 2) + u)) = ↑(c3 i u)
    simp only [M3, show (96 * (i / 2) + u) % 96 = u by omega]; /-> ⊢ ph i (pc (c3 (2 * ((96 * (i / 2) + u) / 96)) u) (c3 (2 * ((96 * (i / 2) + u) / 96) + 1) u) ((96 * (i / 2) + u) / 96)) = ↑(c3 i u) -/ exact ph_pc F (fun i => c3 i u) i (by omega)
  have bd : ∑ j ∈ Finset.range 94, half j (T (b + j / 2)) ≤ (Finset.range 94).card • 1073741824 := Finset.sum_le_card_nsmul _ _ _ fun j hj => by
    --> j : ℕ;  hj : j ∈ Finset.range 94  ⊢ half j (T (b + j / 2)) ≤ 1073741824
    rw [Finset.mem_range] at hj; /-> hj : j < 94 -/ exact ((hv j hj).1.trans (M.lt _ (by omega))).le
  rw [Finset.card_range, smul_eq_mul] at bd
  --> bd : ∑ j ∈ Finset.range 94, half j (T (b + j / 2)) ≤ 94 * 1073741824
  have al : T (b + 47) = (∑ j ∈ Finset.range 94, half j (T (b + j / 2)) + 536870912) / 1073741824 := by
    have e : T (b + 47) = Mi.stV (b + 47) k s g 47 := by
      rw [T_side k s (6248 + (48 * g + 47)) (by omega), Mi.side, if_neg (by omega), if_neg (by omega), if_pos (by omega)]; /-> ⊢ Mi.stV (b + 47) k s ((6248 + (48 * g + 47) - 6248) / 48) ((6248 + (48 * g + 47) - 6248) % 48) = Mi.stV (b + 47) k s g 47 -/ cg
    simp only [e, Mi.stV, live_eq (b + 47), Mi.carry, hb]
    --> ⊢ (if g < Mi.live 0 k (1 - s) then if 47 < 47 then Mi.dot2 (b + 47) (row k + 12496 * s + 2024 + 47) (96 * (48 * (g + 88 * (1 - s)) + 47)) ((Mi.live 0 k s + 11) / 12) (P (2 * (4048 + 47))) (P (2 * (4048 + 47) + 1)) else (∑ x ∈ Finset.range 7, ∑ x_1 ∈ Finset.range 7, (lo (Mi.get (b + 47) (b + (7 * x + x_1))) + Numerics.hi (Mi.get (b + 47) (b + (7 * x + x_1)))) + 536870912) / 1073741824 else 0) = …
    rw [if_pos (by omega), if_neg (by omega), ← sum_flat 2 47, ← sum_cut (a := 47) (n := 7 * 7) (by simp)]
    --> ⊢ … = ((∑ u ∈ Finset.range (7 * 7), if u < 47 then ∑ u_1 ∈ Finset.range 2, half (2 * u + u_1) (T (b + (2 * u + u_1) / 2)) else 0) + 536870912) / 1073741824
    refine congrArg (fun x => (x + 536870912) / 1073741824) (flat2 fun v _ u _ => ?_)
    --> v : ℕ;  x✝¹ : v < 7;  u : ℕ;  x✝ : u < 7
    --> ⊢ lo (Mi.get (b + 47) (b + (7 * v + u))) + Numerics.hi (Mi.get (b + 47) (b + (7 * v + u))) = if 7 * v + u < 47 then ∑ u_1 ∈ Finset.range 2, half (2 * (7 * v + u) + u_1) (T (b + (2 * (7 * v + u) + u_1) / 2)) else 0
    generalize 7 * v + u = w
    --> w : ℕ
    --> ⊢ lo (Mi.get (b + 47) (b + w)) + Numerics.hi (Mi.get (b + 47) (b + w)) = if w < 47 then ∑ u ∈ Finset.range 2, half (2 * w + u) (T (b + (2 * w + u) / 2)) else 0
    split_ifs
    --> h✝ : w < 47
    --> ⊢ lo (Mi.get (b + 47) (b + w)) + Numerics.hi (Mi.get (b + 47) (b + w)) = ∑ u ∈ Finset.range 2, half (2 * w + u) (T (b + (2 * w + u) / 2))
    · rw [get_eq ⟨rfl, by omega⟩]; /-> ⊢ lo (T (b + w)) + Numerics.hi (T (b + w)) = ∑ u ∈ Finset.range 2, half (2 * w + u) (T (b + (2 * w + u) / 2)) -/ simp [Finset.sum_range_succ, half, show (2 * w + 1) / 2 = w by omega]
    --> h✝ : ¬w < 47  ⊢ lo (Mi.get (b + 47) (b + w)) + Numerics.hi (Mi.get (b + 47) (b + w)) = 0
    · rw [get_zero (by omega)]; /-> ⊢ lo 0 + Numerics.hi 0 = 0 -/ rfl
  rw [Finset.sum_range_succ _ 95, Finset.sum_range_succ _ 94, m3 94 (by simp), m3 95 (by simp), sub_eq_add_neg, add_assoc, crt, Nat.cast_sum]
  --> ⊢ ∑ x ∈ Finset.range 94, ↑(half x (Mi.get pos (b + x / 2))) * ph i (M3 (96 * (i / 2) + x)) + (↑(half 94 (Mi.get pos (b + 94 / 2))) * ↑(c3 i 94) + ↑(half 95 (Mi.get pos (b + 95 / 2))) * ↑(c3 i 95)) = ∑ x ∈ Finset.range 94, ↑(half x (T (b + x / 2)) * cof P 8096 94 x) + -(… * ↑(cof P 8096 94 94))
  refine congrArg₂ (· + ·) (sum_eq fun u hu => ?_) ?_
  --> u : ℕ;  hu : u < 94
  --> ⊢ ↑(half u (Mi.get pos (b + u / 2))) * ph i (M3 (96 * (i / 2) + u)) = ↑(half u (T (b + u / 2)) * cof P 8096 94 u)
  · rw [get_eq ⟨rfl, by omega⟩, m3 u (by omega), c3, if_pos hu, mul_one, pm_cast, Nat.cast_mul]
  --> ⊢ ↑(half 94 (Mi.get pos (b + 94 / 2))) * ↑(c3 i 94) + ↑(half 95 (Mi.get pos (b + 95 / 2))) * ↑(c3 i 95) = -(↑((∑ j ∈ Finset.range 94, half j (T (b + j / 2)) + 536870912) / 1073741824) * ↑(cof P 8096 94 94))
  generalize ∑ j ∈ Finset.range 94, half j (T (b + j / 2)) = S at *
  --> S : ℕ;  bd : S ≤ 94 * 1073741824;  al : T (b + 47) = (S + 536870912) / 1073741824
  --> ⊢ … = -(↑((S + 536870912) / 1073741824) * ↑(cof P 8096 94 94))
  rw [get_eq (a := b + 47) (by omega), al, half, if_pos (by simp), lo, Nat.mod_eq_of_lt (by omega)]
  --> ⊢ ↑((S + 536870912) / 1073741824) * ↑(c3 i 94) + ↑(half 95 ((S + 536870912) / 1073741824)) * ↑(c3 i 95) = …
  simp [c3, pm_cast, Nat.cast_pred (M.pr i (by omega)).pos]

lemma A_eq {k s l i : ℕ} (hk : k < 53933) (hs : s < 2) (hl : l < 46 * Mi.live 0 k (1 - s)) (hi : i = 4048 * (1 - s) + l) :
    av i k = ph i (Mi.finish (row k + 12496 * s + (10472 + l / 2)) k s (l / 2) (i / 2) (P (2 * (i / 2))) (P (2 * (i / 2) + 1))) := by
  have := live_le F hk (1 - s)
  --> this : Mi.live 0 k (1 - s) ≤ 88
  rw [av, show row k + col (i / 2) = row k + 12496 * s + (10472 + l / 2) by unfold col; /-> ⊢ (row k + if i / 2 < 2024 then 12496 + 10472 + i / 2 else 10472 + i / 2 - 2024) = row k + 12496 * s + (10472 + l / 2) -/ split_ifs <;> omega,
    T_side k s _ ⟨rfl, by omega⟩, Mi.side, if_neg (by omega), if_neg (by omega), if_neg (by omega), Nat.add_sub_cancel_left]
  --> ⊢ ph i (Mi.stA … k s (l / 2)) = ph i (Mi.finish (row k + 12496 * s + (10472 + l / 2)) k s (l / 2) (i / 2) (P (2 * (i / 2))) (P (2 * (i / 2) + 1)))
  simp only [Mi.stA]; /-> ⊢ ph i (if l / 2 < 23 * Mi.live … k (1 - s) then Mi.finish … k s (l / 2) (2024 * (1 - s) + l / 2) (P (2 * (2024 * (1 - s) + l / 2))) (P (2 * (2024 * (1 - s) + l / 2) + 1)) else 0) = ph i (Mi.finish (row k + 12496 * s + (10472 + l / 2)) k s (l / 2) (i / 2) (P (2 * (i / 2))) (P (2 * (i / 2) + 1))) -/ rw [live_eq, if_pos (by omega), show 2024 * (1 - s) + l / 2 = i / 2 by omega]
end

/-- The denominator. -/
irreducible_def den : ℕ := cof P 0 4048 4048
/-- The numerator of coefficient `k`. -/
irreducible_def AA (k : ℕ) : ℤ := crt P 4048 (46 * act (k / 128)) (yv k 1) - wrap k * cof P 4048 (46 * act (k / 128)) (46 * act (k / 128))
/-- What its rounding leaves. -/
irreducible_def rest (k : ℕ) : ℕ := crt P 0 4048 (yv k 0) + val (fun l => rho k l % 1152921504606846976) 4 0 * den

lemma av_eq (F : Facts) {k i : ℕ} (hk : k < 53933) (hi : i < 4048 + 46 * act (k / 128)) : av i k = AA k := by
  have := act_le F (n := k / 128) (by omega)
  --> this : 1 ≤ act (k / 128) ∧ act (k / 128) ≤ 88
  have h := pq F (i := i) ⟨by omega, rfl⟩
  --> h : Pq i (P (2 * (i / 2))) (P (2 * (i / 2) + 1))
  have := Fact.mk ((moduli F).pr i (by omega))
  --> this : Fact (Nat.Prime (P i))
  have K := ph_pc F (i := i) (c := i / 2) (d := i / 2) (fun i => k2 i (act (k / 128))) i (by omega)
  --> K : ph i (pc (k2 (2 * (i / 2)) (act (k / 128))) (k2 (2 * (i / 2) + 1) (act (k / 128))) (i / 2)) = ↑(k2 i (act (k / 128)))
  rw [← K2, k2] at K
  --> K : ph i (K2 (act (k / 128)) (i / 2)) = ↑(if i < 4048 then pm 4048 (46 * act (k / 128)) (46 * act (k / 128)) (P i) else inv (pm 4048 (46 * act (k / 128)) (i - 4048) (P i)) i)
  rw [AA_def]; push_cast
  --> ⊢ av i k = ↑(crt P 4048 (46 * act (k / 128)) (yv k 1)) - ↑(wrap k) * ↑(cof P 4048 (46 * act (k / 128)) (46 * act (k / 128)))
  split_ifs at K with c
  --> c : i < 4048
  --> K : ph i (K2 (act (k / 128)) (i / 2)) = ↑(pm 4048 (46 * act (k / 128)) (46 * act (k / 128)) (P i))
  · rw [A_eq F (s := 1) (l := i) hk (by simp) c (by omega)]
    --> ⊢ ph i (Mi.finish (row k + 12496 * 1 + (10472 + i / 2)) k 1 (i / 2) (i / 2) (P (2 * (i / 2))) (P (2 * (i / 2) + 1))) = …
    simp only [Mi.finish, if_neg one_ne_zero, h.vfma, h.vaxpy, h.vminus, h.vpk, ite_self, K, ph_zero, pm_cast]
    --> ⊢ (↑1 * ph i (Mi.dot3 … (row k + 12496 * 1 + 6248 + 48 * (i / 2 / 23)) (96 * (i / 2)) (P (2 * (i / 2))) (P (2 * (i / 2) + 1))) + -↑(wrap k)) * … + 0 = ↑(crt P 4048 (46 * act (k / 128)) (yv k 1)) - ↑(wrap k) * ↑(cof P 4048 (46 * act (k / 128)) (46 * act (k / 128)))
    rw [ext_eq F (s := 1) (l := i) hk (by simp) c (by omega) (by omega), crt_frac _ ((moduli F).cof_ne (by omega) (by omega) (by omega))]
    --> ⊢ (↑1 * ∑ j ∈ Finset.range (46 * Mi.live 0 k 1), ↑(yv k 1 j) * (↑(P (46 * (88 * 1) + j)))⁻¹ + -↑(wrap k)) * … + 0 = (∑ l ∈ Finset.range (46 * act (k / 128)), ↑(yv k 1 l) * (↑(P (4048 + l)))⁻¹) * … - ↑(wrap k) * ↑(cof P 4048 (46 * act (k / 128)) (46 * act (k / 128)))
    simp [Mi.live]; /-> ⊢ (∑ x ∈ Finset.range (46 * act (k / 128)), ↑(yv k 1 x) * (↑(P (4048 + x)))⁻¹ + -↑(wrap k)) * … = … -/ ring
  --> c : ¬i < 4048
  --> K : ph i (K2 (act (k / 128)) (i / 2)) = ↑(inv (pm 4048 (46 * act (k / 128)) (i - 4048) (P i)) i)
  have hl : i - 4048 < 46 * act (k / 128) := by omega
  rw [crt_in _ hl (by omega), cof_zero hl hl.ne (by omega), Y_eq F (s := 1) (i := i) hk (by simp) hl (by omega), ← ph, Mi.scaled, if_neg one_ne_zero,
    h.vfma, K, inv_cast F (by omega), pm_cast, ph_zero, add_zero, inv_mul_cancel_right₀ ((moduli F).cof_ne (by omega) (by omega) (by omega)),
    get_eq ⟨rfl, by unfold col; split_ifs <;> omega⟩, mul_zero, sub_zero, av]

lemma rec_eq (F : Facts) (c4 : cob 4 0 = 0) (c5 : cob 5 0 = 0) {k i : ℕ} (k3 : 3 ≤ k) (hk : k < 53933) (hi : i < 4048 + 46 * act (k / 128)) :
    XX cob (fun k => den * av i k) (sqr (av i)) k = rest k := by
  have := act_le F (n := k / 128) (by omega)
  --> this : 1 ≤ act (k / 128) ∧ act (k / 128) ≤ 88
  have h := pq F (i := i) ⟨by omega, rfl⟩
  --> h : Pq i (P (2 * (i / 2))) (P (2 * (i / 2) + 1))
  have := Fact.mk ((moduli F).pr i (by omega))
  --> this : Fact (Nat.Prime (P i))
  have K := ph_pc F (i := i) (c := i / 2) (d := i / 2) k1 i (by omega)
  --> K : ph i (pc (k1 (2 * (i / 2))) (k1 (2 * (i / 2) + 1)) (i / 2)) = ↑(k1 i)
  rw [← K1, k1] at K
  --> K : ph i (K1 (i / 2)) = ↑(if i < 4048 then inv (pm 0 4048 i (P i)) i else pm 0 4048 4048 (P i))
  have lc := fun pos hp => lin_eq F (k := k) (i := i) (pos := pos) (b := 24992 + i / 2) (e := 4) (by omega) hp (by omega) (by simp) fun j hj =>
    C_eq F (by omega) (by have := act_mono F (n := k / 128) (m := j / 128) (by omega) (by omega); omega) rfl
  --> lc : ∀ (pos : ℕ), row k ≤ pos → ph i (Mi.lin pos k (24992 + i / 2) (i / 2) 4 (P (2 * (i / 2))) (P (2 * (i / 2) + 1))) = ↑k * lt' (4 + 1) (fun j => sqr (av i) j) k + lt' 4 (fun j => sqr (av i) j) k
  have sc : ∀ c, ls c (fun k => den * av i k) k = den * ls c (av i) k := fun c => by
    --> c : ℕ → ℤ  ⊢ ls c (fun k => ↑den * av i k) k = ↑den * ls c (av i) k
    rw [ls, ls, Finset.mul_sum]; /-> ⊢ ∑ j ∈ Finset.range 37, (if j ≤ k then ↑den * av i (k - j) else 0) * ↑(c j) = ∑ i_1 ∈ Finset.range 37, ↑den * ((if i_1 ≤ k then av i (k - i_1) else 0) * ↑(c i_1)) -/ exact sum_eq fun j _ => by split_ifs <;> ring
  rw [rest_def]; push_cast; simp only [XX, sc]
  --> ⊢ ↑den * ls (cob 0) (av i) k + ↑k * (↑den * ls (cob 1) (av i) k + ↑k * (↑den * ls (cob 2) (av i) k + ↑k * (↑den * ls (cob 3) (av i) k))) + (ls (cob 4) (sqr (av i)) k + ↑k * ls (cob 5) (sqr (av i)) k) = ↑(crt P 0 4048 (yv k 0)) + ↑(val (fun l => rho k l % 1152921504606846976) 4 0) * ↑den
  split_ifs at K with c
  --> c : i < 4048;  K : ph i (K1 (i / 2)) = ↑(inv (pm 0 4048 i (P i)) i)
  · rw [crt_in _ c (by omega), den_def, cof_zero c c.ne (by omega), Y_eq F (s := 0) (i := i) hk (by simp) c (by omega), ← ph, Mi.scaled, if_pos rfl,
      h.vfma, K, inv_cast F (by omega), pm_cast, ph_zero, add_zero, inv_mul_cancel_right₀ ((moduli F).cof_ne (by omega) (by omega) (by omega)),
      lc _ (by omega)]
    --> ⊢ 0 * ls (cob 0) (av i) k + ↑k * (0 * ls (cob 1) (av i) k + ↑k * (0 * ls (cob 2) (av i) k + ↑k * (0 * ls (cob 3) (av i) k))) + … = ↑k * lt' (4 + 1) (fun j => sqr (av i) j) k + lt' 4 (fun j => sqr (av i) j) k + … * 0
    simp only [lt', c4, c5, Nat.reduceAdd]; push_cast; /-> ⊢ … = ↑k * (ls (cob 5) (fun j => sqr (av i) j) k - sqr (av i) k * 0) + (ls (cob 4) (fun j => sqr (av i) j) k - sqr (av i) k * 0) + … -/ ring
  --> c : ¬i < 4048;  K : ph i (K1 (i / 2)) = ↑(pm 0 4048 4048 (P i))
  obtain ⟨l, il⟩ := Nat.exists_eq_add_of_le (not_lt.1 c)
  --> l : ℕ;  il : i = 4048 + l
  have hl : l < 46 * act (k / 128) := by omega
  have eL : LI k (l / 2) = pc (li (2 * (i / 2)) k) (li (2 * (i / 2) + 1) k) (i / 2) := by rw [LI, if_pos (by omega), show 2024 + l / 2 = i / 2 by omega]
  have n0 : ph i (LI k (l / 2)) ≠ 0 := by
    rw [ph, Ne, ZMod.natCast_eq_zero_iff]
    --> ⊢ ¬P i ∣ half i (LI k (l / 2))
    exact Nat.not_dvd_of_pos_of_lt (Nat.pos_of_ne_zero (il ▸ (F.2.2.2.2.2.1 k hk).resolve_left (by omega) l hl)) (by rw [eL]; /-> ⊢ half i (pc (li (2 * (i / 2)) k) (li (2 * (i / 2) + 1) k) (i / 2)) < P i -/ exact h.lt _ _)
  have e1 : (cob 0 0 + cob 1 0 * k + cob 2 0 * k ^ 2 + cob 3 0 * k ^ 3) * den * ph i (LI k (l / 2)) = 1 := by
    refine Eq.trans (congrArg (· * _) ?_) (inv_mul_cancel₀ n0)
    --> ⊢ (↑(cob 0 0) + ↑(cob 1 0) * ↑k + ↑(cob 2 0) * ↑k ^ 2 + ↑(cob 3 0) * ↑k ^ 3) * ↑den = (ph i (LI k (l / 2)))⁻¹
    rw [eL, ph_pc F (fun i => li i k) i (by omega), li, inv_cast F (by omega), inv_inv, Nat.cast_mul, ← ph, K, pm_cast, ← den_def]
    --> ⊢ … = ↑((∑ e ∈ Finset.range 4, co i e 0 * (k ^ e % P i)) % P i) * ↑den
    simp [Finset.sum_range_succ, co_cast F (i := i) (by omega)]
  have e := A_eq F (s := 0) (l := l) (i := i) hk (by simp) hl (by omega)
  --> e : av i k = ph i (Mi.finish (row k + 12496 * 0 + (10472 + l / 2)) k 0 (l / 2) (i / 2) (P (2 * (i / 2))) (P (2 * (i / 2) + 1)))
  have la := fun pos hp e he => lin_eq F (k := k) (i := i) (pos := pos) (b := col (i / 2)) (e := e) (a := av i) (by omega) hp
    (by have := col_lt (c := i / 2) (by omega); omega) he fun j hj => rfl
  --> la : ∀ (pos : ℕ), row k ≤ pos → ∀ e < 5, ph i (Mi.lin pos k (col (i / 2)) (i / 2) e (P (2 * (i / 2))) (P (2 * (i / 2) + 1))) = ↑k * lt' (e + 1) (av i) k + lt' e (av i) k
  simp only [Mi.finish, if_true, if_neg k3.not_gt, Mi.solve, h.vfma, h.vaxpy, h.vminus, K, ph_zero, pm_cast] at e
  have r : ph i (pk (rm 4 0 k (P (2 * (i / 2)))) (rm 4 0 k (P (2 * (i / 2) + 1))) (P (2 * (i / 2))) (P (2 * (i / 2) + 1))) = rm 4 0 k (P i) := by
    have e := h.e; rw [h.vpk]; /-> e : (if i % 2 = 0 then P (2 * (i / 2)) else P (2 * (i / 2) + 1)) = P i  ⊢ (if i % 2 = 0 then ↑(rm 4 0 k (P (2 * (i / 2)))) else ↑(rm 4 0 k (P (2 * (i / 2) + 1)))) = ↑(rm 4 0 k (P i)) -/ split_ifs at e ⊢ <;> rw [e]
  rw [ext_eq F (s := 0) hk (by simp) hl (by omega) (by omega), lc _ (by omega), la _ (by omega) _ (by simp), la _ (by omega) _ (by simp), r, rm_cast,
    show i / 2 - 2024 = l / 2 by omega, show 46 * Mi.live 0 k 0 = 4048 from rfl] at e
  --> e : av i k = ((↑1 * (↑1 * ∑ j ∈ Finset.range 4048, ↑(yv k 0 j) * (↑(P (46 * (88 * 0) + j)))⁻¹ + ↑(val (fun l => rho k l % 1152921504606846976) 4 0)) + -(↑k * (↑k * (↑k * lt' (2 + 1) (av i) k + lt' 2 (av i) k) + 0) + (↑k * lt' (0 + 1) (av i) k + lt' 0 (av i) k))) * ↑(cof P 0 4048 4048) + -(↑k * lt' (4 + 1) (fun j => sqr (av i) j) k + lt' 4 (fun j => sqr (av i) j) k)) * ph i (LI k (l / 2)) + 0
  rw [crt_frac _ ((moduli F).cof_ne (by omega) (by omega) (by omega))]
  --> ⊢ … = (∑ l ∈ Finset.range 4048, ↑(yv k 0 l) * (↑(P (0 + l)))⁻¹) * ↑(cof P 0 4048 4048) + …
  simp only [← den_def, lt', c4, c5, Nat.reduceAdd, mul_zero, Nat.cast_one, Int.cast_zero] at e ⊢
  --> ⊢ … = … * ↑den + …
  generalize ∑ j ∈ Finset.range 4048, (yv k 0 j : ZMod (P i)) * (P (0 + j) : ZMod (P i))⁻¹ = S at e ⊢
  --> S : ZMod (P i)
  --> e : av i k = ((1 * (1 * S + …) + -(↑k * (↑k * (↑k * (ls (cob 3) (av i) k - av i k * ↑(cob 3 0)) + (ls (cob 2) (av i) k - av i k * ↑(cob 2 0))) + 0) + (↑k * (ls (cob 1) (av i) k - av i k * ↑(cob 1 0)) + (ls (cob 0) (av i) k - av i k * ↑(cob 0 0))))) * ↑den + -(↑k * (ls (cob 5) (fun j => sqr (av i) j) k - 0) + (ls (cob 4) (fun j => sqr (av i) j) k - 0))) * ph i (LI k (l / 2)) + 0
  --> ⊢ … = S * ↑den + …
  have := congrArg (· * ((cob 0 0 + cob 1 0 * k + cob 2 0 * k ^ 2 + cob 3 0 * k ^ 3) * den : ZMod (P i))) e
  simp only [add_zero] at this
  rw [mul_assoc _ (ph i _), mul_comm (ph i _), e1] at this
  linear_combination this

end Star3
end

noncomputable section
open MeasureTheory Set Function Filter Metric Real
open scoped ENNReal Topology RealInnerProductSpace
namespace Star3

/-! ## From the congruences to the critical mass -/

open Numerics
set_option exponentiation.threshold 1000

lemma val_lt {f : ℕ → ℕ} (h : ∀ l, f l < 1152921504606846976) (n j : ℕ) : val f n j < 1152921504606846976 ^ n := by
  induction n generalizing j with
  --> ⊢ val f 0 j < 1152921504606846976 ^ 0
  | zero => simp [val]
  --> ih : ∀ (j : ℕ), val f n j < 1152921504606846976 ^ n
  --> ⊢ val f (n + 1) j < 1152921504606846976 ^ (n + 1)
  | succ n ih => have := ih (j + 1); have := h j; rw [val, pow_succ']; /-> this✝ : val f n (j + 1) < 1152921504606846976 ^ n;  this : f j < 1152921504606846976  ⊢ f j + 1152921504606846976 * val f n (j + 1) < 1152921504606846976 * 1152921504606846976 ^ n -/ omega

def big : ℕ → ℕ → ℕ | 0, _ => 0 | n + 1, j => val lit 8 j + 2 ^ 480 * big n (j + 8)

lemma big_eq (n j : ℕ) : val lit (8 * n) j = big n j := by
  induction n generalizing j with
  --> ⊢ val lit (8 * 0) j = big 0 j
  | zero => rfl
  --> ih : ∀ (j : ℕ), val lit (8 * n) j = big n j  ⊢ val lit (8 * (n + 1)) j = big (n + 1) j
  | succ n ih => rw [big, ← ih, Nat.mul_succ]; simp only [val, add_assoc, Nat.reduceAdd]; ring

/-- The four long numbers that `numerics.py` writes out. -/
irreducible_def out (f : ℕ) : ℕ := big 252 (1024 + 2016 * f)

lemma out_cast (f p : ℕ) : (hm 2016 (1024 + 2016 * f) p : ZMod p) = out f := by rw [hm_cast, out_def, ← big_eq]
lemma den_real : denominator = den := by simp only [denominator, den_def, cof_full le_rfl, Nat.cast_prod, zero_add]
lemma modulus_eq (h : ℕ) : modulus h = cof P 4048 (46 * h) (46 * h) := by simp only [modulus, cof_full le_rfl, Nat.cast_prod]

lemma XX_cast {R : Type*} [CommRing R] (co : ℕ → ℕ → ℤ) (D : ℕ) (A : ℕ → ℤ) (a : ℕ → R) (k : ℕ) (h : ∀ j ≤ k, a j = A j) :
    ((XX co (fun k => D * A k) (sqr A) k : ℤ) : R) = XX co (fun k => D * a k) (sqr a) k := by
  have s : ∀ j, sqr a (k - j) = (sqr A (k - j) : ℤ) := fun j => by
    --> j : ℕ  ⊢ sqr a (k - j) = ↑(sqr A (k - j))
    unfold sqr; push_cast; /-> ⊢ ∑ j_1 ∈ Finset.range (k - j + 1), a j_1 * a (k - j - j_1) = ∑ x ∈ Finset.range (k - j + 1), ↑(A x) * ↑(A (k - j - x)) -/ exact sum_eq fun u hu => by rw [h _ (by omega), h _ (by omega)]
  simp only [XX, ls, s, h _ (Nat.sub_le _ _)]; push_cast; rfl

lemma XX_scale (co : ℕ → ℕ → ℤ) (D : ℝ) (a : ℕ → ℝ) (k : ℕ) :
    XX co (fun k => D * (D * a k)) (sqr fun k => D * a k) k = D * (D * XX co a (sqr a) k) := by
  have s : (sqr fun k => D * a k) = fun k => D * (D * sqr a k) := by
    ext k; simp only [sqr, Finset.mul_sum]; /-> ⊢ ∑ x ∈ Finset.range (k + 1), D * a x * (D * a (k - x)) = ∑ i ∈ Finset.range (k + 1), D * (D * (a i * a (k - i))) -/ exact sum_eq fun _ _ => by ring
  have t : ∀ c (a : ℕ → ℝ), ls c (fun k => D * (D * a k)) k = D * (D * ls c a k) := fun c a => by
    --> s : (sqr fun k => D * a✝ k) = fun k => D * (D * sqr a✝ k);  c : ℕ → ℤ
    --> ⊢ ls c (fun k => D * (D * a k)) k = D * (D * ls c a k)
    simp only [ls, Finset.mul_sum]; /-> ⊢ ∑ x ∈ Finset.range 37, (if x ≤ k then D * (D * a (k - x)) else 0) * ↑(c x) = ∑ i ∈ Finset.range 37, D * (D * ((if i ≤ k then a (k - i) else 0) * ↑(c i))) -/ exact sum_eq fun _ _ => by split_ifs <;> ring
  simp only [XX, s, t]; /-> ⊢ D * (D * ls (co 0) a k) + ↑k * (D * (D * ls (co 1) a k) + ↑k * (D * (D * ls (co 2) a k) + ↑k * (D * (D * ls (co 3) a k)))) + (D * (D * ls (co 4) (sqr a) k) + ↑k * (D * (D * ls (co 5) (sqr a) k))) = D * (D * (ls (co 0) a k + ↑k * (ls (co 1) a k + ↑k * (ls (co 2) a k + ↑k * ls (co 3) a k)) + (ls (co 4) (sqr a) k + ↑k * ls (co 5) (sqr a) k))) -/ ring

lemma plus_eq {R : Type*} [CommRing R] {n : ℕ} {f g : ℕ → R} {c : R} (h : ∀ k < n, f k = g k) :
    ∑ k ∈ Finset.range n, f k + c = ∑ k ∈ Finset.range n, g k + c := by rw [sum_eq h]

lemma room {x n : ℕ} {a b c : ℝ} (h : x < 2 ^ n) (g : ((2 : ℕ) : ℝ) ^ n + a + b < c) : x + a + b < c := by
  have := (Nat.cast_lt (α := ℝ)).2 h; rw [Nat.cast_pow] at this; /-> this : ↑x < ↑2 ^ n -/ linarith

theorem critical (F : Facts) {n d : Polynomial ℝ} {g : ℝ} (ch : Chart cob n d g) (o : ∀ f < 4, out f < 2 ^ (60 * 2016))
    (o0 : out 0 ≤ 2 ^ 401) (o1 : out 1 ≤ 2 ^ 401) (o3 : 2 ^ 700 ≤ out 3) (hx : 2 * g ^ 2 * ((out 2 - 2 ^ 400) / out 3) ∈ Icc 4.05 4.09) :
    ∃ ω : ℝ, Crit ω ∧ |ω ^ 2 - 2 * g ^ 2 * ((out 2 - 2 ^ 400) / out 3)| ≤ (2 : ℝ) ^ 679 / out 3 := by
  have M := moduli F
  --> M : Moduli P 8192
  obtain ⟨⟨l0, l1⟩, f1, f2, f3, f4, f5, f6, f7, -⟩ := F.2.2.2.2.2.2
  --> l0 : 0.125 ≤ rate;  l1 : rate ≤ 1;  f1 : ∀ k < 53933, |coefficient k| ≤ 2 ^ 40 * rate ^ k
  --> f2 : ∀ k < 53933, 2 ^ 500 * (rate ^ k * denominator + 1) < modulus (act (k / 128))
  --> f3 : rate ^ 53933 * denominator ≤ 2 ^ 100;  f4 : ∑ k ∈ Finset.range 53933, |coefficient k| ≤ 100
  --> f5 : 1 ≤ centre ∧ centre ≤ 49
  --> f6 : ∀ i < 4048 + 46, surface i = 0 ∧ pm 0 4048 4048 (P i) = hm 2016 (1024 + 2016 * 3) (P i)
  --> f7 : 2 ^ (60 * 2016) + 2 ^ 400 + 2 ^ 60 * denominator < denominator * modulus 1
  rw [den_real] at f2 f3 f7
  --> f2 : ∀ k < 53933, 2 ^ 500 * (rate ^ k * ↑den + 1) < modulus (act (k / 128))
  --> f3 : rate ^ 53933 * ↑den ≤ 2 ^ 100;  f7 : 2 ^ (60 * 2016) + 2 ^ 400 + 2 ^ 60 * ↑den < ↑den * modulus 1
  replace f7 := fun f hf => room (o f hf) f7
  --> f7 : ∀ f < 4, ↑(out f) + 2 ^ 400 + 2 ^ 60 * ↑den < ↑den * modulus 1
  clear o
  have D0 : (0 : ℝ) < den := Nat.cast_pos.2 (den_def ▸ M.cof_pos (by simp))
  have lp : 0 < rate := lt_of_lt_of_le (by norm_num) l0
  obtain ⟨a, ea, a0⟩ : ∃ a : ℕ → ℝ, (∀ k < 53933, a k = coefficient k) ∧ ∀ k, 53933 ≤ k → a k = 0 :=
    ⟨fun k => if k < 53933 then coefficient k else 0, fun _ h => if_pos h, fun _ h => if_neg h.not_gt⟩
  have eA : ∀ k < 53933, den * a k = AA k := fun k hk => by
    --> k : ℕ;  hk : k < 53933  ⊢ ↑den * a k = ↑(AA k)
    have := act_le F (n := k / 128) (by omega)
    --> this : 1 ≤ act (k / 128) ∧ act (k / 128) ≤ 88
    rw [ea k hk, coefficient, den_real, mul_div_cancel₀ _ D0.ne', modulus_eq, AA_def]; push_cast
    --> ⊢ (∑ j ∈ Finset.range (46 * act (k / 128)), ↑(half j (T (row k + 12496 + j / 2))) / ↑(P (4048 + j)) - ↑(wrap k)) * ↑(cof P 4048 (46 * act (k / 128)) (46 * act (k / 128))) = ↑(crt P 4048 (46 * act (k / 128)) (yv k 1)) - ↑(wrap k) * ↑(cof P 4048 (46 * act (k / 128)) (46 * act (k / 128)))
    rw [crt_frac _ (Nat.cast_pos.2 (M.cof_pos (by omega))).ne', sub_mul]
    --> ⊢ (∑ j ∈ Finset.range (46 * act (k / 128)), …) * … - … = (∑ l ∈ Finset.range (46 * act (k / 128)), ↑(yv k 1 l) * (↑(P (4048 + l)))⁻¹) * ↑(cof P 4048 (46 * act (k / 128)) (46 * act (k / 128))) - ↑(wrap k) * ↑(cof P 4048 (46 * act (k / 128)) (46 * act (k / 128)))
    simp only [yv, mul_one, div_eq_mul_inv]
  have ha : ∀ k, |a k| ≤ 2 ^ 40 * rate ^ k := fun k => by
    --> k : ℕ  ⊢ |a k| ≤ 2 ^ 40 * rate ^ k
    rcases lt_or_ge k 53933 with h | h
    --> h : k < 53933
    · rw [ea k h]; /-> ⊢ |coefficient k| ≤ 2 ^ 40 * rate ^ k -/ exact f1 k h
    --> h : 53933 ≤ k
    · rw [a0 k h, abs_zero]; /-> ⊢ 0 ≤ 2 ^ 40 * rate ^ k -/ positivity
  have small : ∀ (x : ℤ) (f : ℕ), f < 4 → (∀ i < 4048 + 46, (x : ZMod (P i)) = out f) → |(x : ℝ)| ≤ 2 ^ 60 * den + 2 ^ 400 → (x : ℝ) = out f := by
    intro x f hf h b
    --> x : ℤ;  f : ℕ;  hf : f < 4;  h : ∀ i < 4048 + 46, ↑x = ↑(out f);  b : |↑x| ≤ 2 ^ 60 * ↑den + 2 ^ 400
    have := M.zero (b := 4048) (n := 46 * 1) (by simp) (x := x - out f) (fun i hi => by simp [h i hi]) (by
      --> ⊢ |↑(x - ↑(out f))| < ↑(cof P 0 4048 4048) * ↑(cof P 4048 (46 * 1) (46 * 1))
      rw [← den_def, ← modulus_eq]; push_cast; grw [abs_sub, b, Nat.abs_cast]; /-> ⊢ 2 ^ 60 * ↑den + 2 ^ 400 + ↑(out f) < ↑den * modulus 1 -/ linarith only [f7 f hf])
    --> this : x - ↑(out f) = 0
    rw [sub_eq_zero.1 this, Int.cast_natCast]
  have eD : (den : ℝ) = out 3 := small den 3 (by simp) (fun i hi => by rw [← out_cast, ← (f6 i hi).2, pm_cast, den_def, Int.cast_natCast])
    (by rw [Int.cast_natCast, abs_of_pos D0]; /-> ⊢ ↑den ≤ 2 ^ 60 * ↑den + 2 ^ 400 -/ linarith only [D0])
  have eS : ∀ f < 3, ∑ k ∈ Finset.range 53933, ((if f = 0 then 1 else if f = 1 then k else k * (k - 1) : ℕ) : ℝ) * a k = (out f - 2 ^ 400) / den := by
    intro f hf
    --> f : ℕ;  hf : f < 3
    obtain ⟨w, hw⟩ : ∃ w : ℕ → ℕ, ∀ k, (if f = 0 then 1 else if f = 1 then k else k * (k - 1)) = w k := ⟨_, fun _ => rfl⟩
    have e : ((∑ k ∈ Finset.range 53933, w k * AA k + 2 ^ 400 : ℤ) : ℝ) = (∑ k ∈ Finset.range 53933, w k * a k) * den + 2 ^ 400 := by
      rw [Int.cast_add, Int.cast_sum, Finset.sum_mul, Int.cast_pow, Int.cast_two]
      --> ⊢ ∑ x ∈ Finset.range 53933, ↑(↑(w x) * AA x) + 2 ^ 400 = ∑ i ∈ Finset.range 53933, ↑(w i) * a i * ↑den + 2 ^ 400
      refine plus_eq (fun k hk => by rw [Int.cast_mul, ← eA k hk, Int.cast_natCast]; /-> k : ℕ;  hk : k < 53933  ⊢ ↑(w k) * (↑den * a k) = ↑(w k) * a k * ↑den -/ ring)
    simp only [hw]
    --> ⊢ ∑ x ∈ Finset.range 53933, ↑(w x) * a x = (↑(out f) - 2 ^ 400) / ↑den
    rw [eq_div_iff D0.ne', eq_sub_iff_add_eq, ← e]
    --> ⊢ ↑(∑ k ∈ Finset.range 53933, ↑(w k) * AA k + 2 ^ 400) = ↑(out f)
    refine small _ f (by omega) (fun i hi => ?_) ?_
    --> i : ℕ;  hi : i < 4048 + 46
    · have := Finset.sum_eq_zero_iff.1 (f6 i hi).1 f (Finset.mem_range.2 hf)
      --> this : (if (∑ k ∈ Finset.range 53933, (if f = 0 then 1 else if f = 1 then k else k * (k - 1)) % P i * (fun k => half i (T (row k + col (i / 2)))) k % P i + pw 2 400 (P i)) % P i = hm 2016 (1024 + 2016 * f) (P i) then 0 else 1) = 0
      rw [← out_cast, ← of_not_not fun h => one_ne_zero ((if_neg h).symm.trans this)]
      --> ⊢ … = ↑((∑ k ∈ Finset.range 53933, (if f = 0 then 1 else if f = 1 then k else k * (k - 1)) % P i * (fun k => half i (T (row k + col (i / 2)))) k % P i + pw 2 400 (P i)) % P i)
      simp only [hw, ZMod.natCast_mod, Nat.cast_add, Nat.cast_sum, Nat.cast_mul, pw_cast, Int.cast_add, Int.cast_sum, Int.cast_mul,
        Int.cast_pow, Int.cast_natCast, Int.cast_ofNat, Nat.cast_ofNat]
      --> ⊢ ∑ x ∈ Finset.range 53933, ↑(w x) * ↑(AA x) + 2 ^ 400 = ∑ x ∈ Finset.range 53933, ↑(w x) * ↑(half i (T (row x + col (i / 2)))) + 2 ^ 400
      refine plus_eq (fun k hk => by
        --> k : ℕ;  hk : k < 53933  ⊢ ↑(w k) * ↑(AA k) = ↑(w k) * ↑(half i (T (row k + col (i / 2))))
        rw [← av_eq F hk (by have := act_le F (n := k / 128) (by omega); omega), av, ph])
    --> ⊢ |↑(∑ k ∈ Finset.range 53933, ↑(w k) * AA k + 2 ^ 400)| ≤ 2 ^ 60 * ↑den + 2 ^ 400
    rw [e]
    --> ⊢ |(∑ k ∈ Finset.range 53933, ↑(w k) * a k) * ↑den + 2 ^ 400| ≤ 2 ^ 60 * ↑den + 2 ^ 400
    have : |∑ k ∈ Finset.range 53933, w k * a k| ≤ 2 ^ 34 * ∑ k ∈ Finset.range 53933, |coefficient k| := by
      rw [Finset.mul_sum]
      --> ⊢ |∑ k ∈ Finset.range 53933, ↑(w k) * a k| ≤ ∑ i ∈ Finset.range 53933, 2 ^ 34 * |coefficient i|
      refine (Finset.abs_sum_le_sum_abs _ _).trans (Finset.sum_le_sum fun k hk => ?_)
      --> k : ℕ;  hk : k ∈ Finset.range 53933  ⊢ |↑(w k) * a k| ≤ 2 ^ 34 * |coefficient k|
      rw [Finset.mem_range] at hk
      --> hk : k < 53933
      have : w k ≤ 2 ^ 17 * 2 ^ 17 := by rw [← hw]; split_ifs; omega; omega; /-> h✝¹ : ¬f = 0;  h✝ : ¬f = 1  ⊢ k * (k - 1) ≤ 2 ^ 17 * 2 ^ 17 -/ exact Nat.mul_le_mul (by omega) (by omega)
      rw [abs_mul, ea k hk, Nat.abs_cast]; /-> ⊢ ↑(w k) * |coefficient k| ≤ 2 ^ 34 * |coefficient k| -/ exact mul_le_mul_of_nonneg_right (by exact_mod_cast this) (abs_nonneg _)
    grw [abs_add_le, abs_mul, this, f4, abs_of_pos D0, abs_pow, abs_two]; /-> ⊢ 2 ^ 34 * 100 * ↑den + 2 ^ 400 ≤ 2 ^ 60 * ↑den + 2 ^ 400 -/ linarith only [D0]
  have s0 := eS 0 (by simp); have s1 := eS 1 (by simp); have s2 := eS 2 (by simp)
  --> s0 : ∑ k ∈ Finset.range 53933, ↑(if 0 = 0 then 1 else if 0 = 1 then k else k * (k - 1)) * a k = (↑(out 0) - 2 ^ 400) / ↑den
  --> s1 : ∑ k ∈ Finset.range 53933, ↑(if 1 = 0 then 1 else if 1 = 1 then k else k * (k - 1)) * a k = (↑(out 1) - 2 ^ 400) / ↑den
  --> s2 : ∑ k ∈ Finset.range 53933, ↑(if 2 = 0 then 1 else if 2 = 1 then k else k * (k - 1)) * a k = (↑(out 2) - 2 ^ 400) / ↑den
  simp only [if_true, Nat.cast_one, one_mul, one_ne_zero, if_false, OfNat.ofNat_ne_zero, OfNat.ofNat_ne_one] at s0 s1 s2
  --> s0 : ∑ x ∈ Finset.range 53933, a x = (↑(out 0) - 2 ^ 400) / ↑den
  --> s1 : ∑ x ∈ Finset.range 53933, ↑x * a x = (↑(out 1) - 2 ^ 400) / ↑den
  --> s2 : ∑ x ∈ Finset.range 53933, ↑(x * (x - 1)) * a x = (↑(out 2) - 2 ^ 400) / ↑den
  have near : ∀ x : ℕ, x ≤ 2 ^ 401 → |((x : ℝ) - 2 ^ 400) / den| ≤ (2 : ℝ) ^ 580 / den := fun x h => by
    --> x : ℕ;  h : x ≤ 2 ^ 401  ⊢ |(↑x - 2 ^ 400) / ↑den| ≤ 2 ^ 580 / ↑den
    rw [abs_div, abs_of_pos D0]; refine div_le_div_of_nonneg_right ?_ D0.le
    --> ⊢ |↑x - 2 ^ 400| ≤ 2 ^ 580
    grw [abs_sub, Nat.abs_cast, h]; /-> ⊢ ↑(2 ^ 401) + |2 ^ 400| ≤ 2 ^ 580 -/ norm_num
  rw [← eD, ← s2] at hx ⊢
  --> hx : 2 * g ^ 2 * ∑ x ∈ Finset.range 53933, ↑(x * (x - 1)) * a x ∈ Icc 4.05 4.09
  --> ⊢ ∃ ω, Crit ω ∧ |ω ^ 2 - 2 * g ^ 2 * ∑ x ∈ Finset.range 53933, ↑(x * (x - 1)) * a x| ≤ 2 ^ 679 / ↑den
  rw [show (2 : ℝ) ^ 679 / den = 2 ^ 80 * (2 ^ 19 * (2 ^ 580 / den)) by ring]
  --> ⊢ ∃ ω, Crit ω ∧ … ≤ 2 ^ 80 * (2 ^ 19 * (2 ^ 580 / ↑den))
  refine series ch (by norm_num) l0 l1 ha a0 (fun k k3 hk => ?_) ?_ ((sum_eq fun k hk => by rw [ea k hk]).trans_le f4)
    (by rw [sum_eq (g := fun k => coefficient k * (-1) ^ k) fun k hk => by rw [ea k hk]]; /-> ⊢ ∑ u ∈ Finset.range 53933, coefficient u * (-1) ^ u ∈ Icc 1 49 -/ exact f5)
    (by rw [s0]; exact near _ o0) (by rw [s1]; exact near _ o1) hx ?_
  --> k : ℕ;  k3 : 3 ≤ k;  hk : k < 53933  ⊢ |XX cob a (sqr a) k| ≤ 2 ^ 580 / ↑den
  · have := act_le F (n := k / 128) (by omega)
    --> this : 1 ≤ act (k / 128) ∧ act (k / 128) ≤ 88
    have r : (rest k : ℝ) ≤ 2 ^ 241 * den := by
      have : rest k ≤ 2 ^ 241 * den := by
        rw [rest_def]
        --> ⊢ crt P 0 4048 (yv k 0) + val (fun l => rho k l % 1152921504606846976) 4 0 * den ≤ 2 ^ 241 * den
        grw [crt_le (P := P) (b := 0) (n := 4048) fun l hl => yv_lt F (s := 0) hk (by simp) hl (by simp), val_lt fun l => Nat.mod_lt _ (by simp)]
        --> ⊢ 4048 * cof P 0 4048 4048 + 1152921504606846976 ^ 4 * den ≤ 2 ^ 241 * den
        rw [← den_def, ← add_mul]; /-> ⊢ (4048 + 1152921504606846976 ^ 4) * den ≤ 2 ^ 241 * den -/ exact Nat.mul_le_mul_right _ (by norm_num)
      exact_mod_cast this
    have e := (XX_cast cob den AA _ k fun j hj => eA j (by omega)).trans (XX_scale _ _ _ _)
    --> e : ↑(XX cob (fun k => ↑den * AA k) (sqr AA) k) = ↑den * (↑den * XX cob a (sqr a) k)
    have z := M.zero (b := 4048) (n := 46 * act (k / 128)) (by omega) (x := XX cob (fun k => den * AA k) (sqr AA) k - rest k) (fun i hi => by
      --> i : ℕ;  hi : i < 4048 + 46 * act (k / 128)
      --> ⊢ ↑(XX cob (fun k => ↑den * AA k) (sqr AA) k - ↑(rest k)) = 0
      rw [Int.cast_sub, XX_cast cob den AA (av i) k fun j hj => av_eq F (by omega) (by have := act_mono F (n := k / 128) (m := j / 128) (by omega) (by omega); /-> j : ℕ;  hj : j ≤ k;  this : act (k / 128) ≤ act (j / 128)  ⊢ i < 4048 + 46 * act (j / 128) -/ omega),
        rec_eq F ch.c4 ch.c5 k3 hk hi, Int.cast_natCast, sub_self]) (by
      --> ⊢ |↑(XX cob (fun k => ↑den * AA k) (sqr AA) k - ↑(rest k))| < ↑(cof P 0 4048 4048) * ↑(cof P 4048 (46 * act (k / 128)) (46 * act (k / 128)))
      rw [Int.cast_sub, e, ← den_def, ← modulus_eq, Int.cast_natCast]
      --> ⊢ |↑den * (↑den * XX cob a (sqr a) k) - ↑(rest k)| < ↑den * modulus (act (k / 128))
      refine lt_of_le_of_lt ?_ (mul_lt_mul_of_pos_left (f2 k hk) D0)
      --> ⊢ |↑den * (↑den * XX cob a (sqr a) k) - ↑(rest k)| ≤ ↑den * (2 ^ 500 * (rate ^ k * ↑den + 1))
      grw [abs_sub, abs_mul, abs_mul, XX_bound ch.hco l0 ha (by omega), Nat.abs_cast, Nat.abs_cast, r]
      --> ⊢ ↑den * (↑den * ((2 ^ 240) ^ 2 * rate ^ k)) + 2 ^ 241 * ↑den ≤ ↑den * (2 ^ 500 * (rate ^ k * ↑den + 1))
      linarith only [D0, mul_pos D0 (mul_pos D0 (pow_pos lp k))])
    --> z : XX cob (fun k => ↑den * AA k) (sqr AA) k - ↑(rest k) = 0
    rw [sub_eq_zero.1 z, Int.cast_natCast] at e
    --> e : ↑(rest k) = ↑den * (↑den * XX cob a (sqr a) k)
    rw [← Nat.abs_cast (rest k), e, abs_mul, abs_mul, abs_of_pos D0, mul_comm] at r
    --> r : ↑den * |XX cob a (sqr a) k| * ↑den ≤ 2 ^ 241 * ↑den
    rw [le_div_iff₀' D0]; /-> ⊢ ↑den * |XX cob a (sqr a) k| ≤ 2 ^ 580 -/ exact (le_of_mul_le_mul_right r D0).trans (by norm_num)
  --> ⊢ (2 ^ 240) ^ 2 * rate ^ 53933 ≤ 2 ^ 580 / ↑den
  · rw [le_div_iff₀ D0, mul_assoc]; /-> ⊢ (2 ^ 240) ^ 2 * (rate ^ 53933 * ↑den) ≤ 2 ^ 580 -/ exact (mul_le_mul_of_nonneg_left f3 (sq_nonneg _)).trans (by norm_num)
  --> ⊢ 2 ^ 120 * (2 ^ 580 / ↑den) ≤ 1
  · rw [← mul_div_assoc, div_le_one D0, eD]; /-> ⊢ 2 ^ 120 * 2 ^ 580 ≤ ↑(out 3) -/ exact_mod_cast o3

/-! ## The chart -/

section
open Polynomial

/-- Polynomials as lists of integers, for the kernel to compute with. -/
def tp : List ℤ → ℝ[X] | [] => 0 | a :: l => (a : ℝ[X]) + X * tp l
def ladd : List ℤ → List ℤ → List ℤ | [], m => m | l, [] => l | a :: l, b :: m => (a + b) :: ladd l m
def lmul : List ℤ → List ℤ → List ℤ | [], _ => [] | a :: l, m => ladd (m.map (a * ·)) (0 :: lmul l m)
def lder : List ℤ → List ℤ | [] => [] | _ :: l => ladd l (0 :: lder l)
local infixl:65 " +' " => ladd
local infixl:70 " *' " => lmul

lemma tp_add (l m : List ℤ) : tp (l +' m) = tp l + tp m := by
  induction l generalizing m <;> cases m <;> simp [ladd, tp, *]; /-> head✝¹ : ℤ;  tail_ih✝ : ∀ (m : List ℤ), tp (tail✝¹ +' m) = tp tail✝¹ + tp m;  head✝ : ℤ  ⊢ ↑head✝¹ + ↑head✝ + X * (tp tail✝¹ + tp tail✝) = ↑head✝¹ + X * tp tail✝¹ + (↑head✝ + X * tp tail✝) -/ ring
lemma tp_mul (l m : List ℤ) : tp (l *' m) = tp l * tp m := by
  have h : ∀ a : ℤ, tp (m.map (a * ·)) = a * tp m := fun a => by induction m <;> simp [tp, *]; /-> a head✝ : ℤ;  tail_ih✝ : tp (List.map (fun x => a * x) tail✝) = ↑a * tp tail✝  ⊢ ↑a * ↑head✝ + X * (↑a * tp tail✝) = ↑a * (↑head✝ + X * tp tail✝) -/ ring
  induction l <;> simp [lmul, tp, tp_add, *]; /-> head✝ : ℤ;  tail_ih✝ : tp (tail✝ *' m) = tp tail✝ * tp m  ⊢ ↑head✝ * tp m + X * (tp tail✝ * tp m) = (↑head✝ + X * tp tail✝) * tp m -/ ring
lemma tp_der (l : List ℤ) : tp (lder l) = derivative (tp l) := by induction l <;> simp [lder, tp, tp_add, *]
lemma tp_one (a : ℤ) : tp [a] = a := by simp [tp]
lemma tp_X : tp [0, 1] = X := by simp [tp]
abbrev Same (l m : List ℤ) : Prop := ∀ a ∈ l +' [-1] *' m, a = 0
lemma Same.eq {l m : List ℤ} (h : Same l m) : tp l = tp m := by
  have z : ∀ l : List ℤ, (∀ a ∈ l, a = 0) → tp l = 0 := fun l => by induction l <;> simp_all [tp]
  simpa [tp_add, tp_mul, tp_one, add_neg_eq_zero] using z _ h
lemma lp_eq (c : ℕ → ℤ) : lp c = tp ((List.range 37).map c) := by
  rw [lp]; generalize 37 = n
  --> n : ℕ  ⊢ ∑ j ∈ Finset.range n, ↑(c j) * X ^ j = tp (List.map c (List.range n))
  induction n generalizing c with
  --> ⊢ ∑ j ∈ Finset.range 0, ↑(c j) * X ^ j = tp (List.map c (List.range 0))
  | zero => rfl
  | succ n ih =>
    --> ih : ∀ (c : ℕ → ℤ), ∑ j ∈ Finset.range n, ↑(c j) * X ^ j = tp (List.map c (List.range n))
    --> ⊢ ∑ j ∈ Finset.range (n + 1), ↑(c j) * X ^ j = tp (List.map c (List.range (n + 1)))
    rw [Finset.sum_range_succ', List.range_succ_eq_map, List.map_cons, List.map_map, tp, ← ih, Finset.mul_sum, pow_zero, mul_one, add_comm]
    --> ⊢ ↑(c 0) + ∑ k ∈ Finset.range n, ↑(c (k + 1)) * X ^ (k + 1) = ↑(c 0) + ∑ i ∈ Finset.range n, X * (↑((c ∘ Nat.succ) i) * X ^ i)
    exact congrArg _ (sum_eq fun _ _ => by simp only [comp_apply, Nat.succ_eq_add_one]; /-> x✝ : x✝¹ < n  ⊢ ↑(c (x✝¹ + 1)) * X ^ (x✝¹ + 1) = X * (↑(c (x✝¹ + 1)) * X ^ x✝¹) -/ ring)

def lw (n d : List ℤ) : List ℤ := lder n *' d +' [-1] *' n *' lder d
lemma tp_w (n d : List ℤ) : wr (tp n) (tp d) = tp (lw n d) := by simp [wr, lw, tp_add, tp_mul, tp_der, tp_one, sub_eq_add_neg]

def Operator (n d w : List ℤ) (p : ℕ → List ℤ) : Prop :=
  let x : List ℤ := [0, 1]; let D := d *' d
  let e := fun l => x *' lder l
  let N := fun (k : ℤ) l => D *' (w *' lder l +' [-k] *' lder w *' l)
  let A := N 1 D; let B := D *' D *' w
  let u2 := p 2 +' e (p 3); let u1 := p 1 +' e u2; let v1 := x *' u2 +' e (x *' p 3)
  Same [] (p 0 +' e u1) ∧
  Same (x *' x *' x *' ([6] *' B *' w *' w *' w +' [9] *' n *' d *' w *' w *' A +' [2] *' n *' n *' N 3 A)) (D *' (x *' u1 +' e v1)) ∧
  Same (x *' x *' x *' ([9] *' n *' d *' w *' w *' B +' [2] *' n *' n *' (D *' w *' A +' N 3 B))) (D *' (x *' v1 +' e (x *' x *' p 3))) ∧
  Same ([2] *' n *' n *' w *' B) (p 3) ∧ Same (x *' x *' x *' [2] *' w *' w *' w *' w *' w) (p 4 +' e (p 5)) ∧
  Same (x *' x *' [3] *' n *' d *' w *' w *' w *' w) ([2] *' p 5)

lemma operator {n d : List ℤ} {co : ℕ → ℕ → ℤ} (h : Operator n d (lw n d) fun e => (List.range 37).map (co e)) (W : ℝ[X]) :
    X ^ 3 * Ep (tp n) (tp d) W = tp d ^ 2 * Xp co W := by
  have h0 := h.1.eq; have h1 := h.2.1.eq; have h2 := h.2.2.1.eq; have h3 := h.2.2.2.1.eq; have h4 := h.2.2.2.2.1.eq; have h5 := h.2.2.2.2.2.eq
  --> h0 : tp [] = tp ((fun e => List.map (co e) (List.range 37)) 0 +' (fun l => [0, 1] *' lder l) ((fun e => List.map (co e) (List.range 37)) 1 +' (fun l => [0, 1] *' lder l) ((fun e => List.map (co e) (List.range 37)) 2 +' (fun l => [0, 1] *' lder l) ((fun e => List.map (co e) (List.range 37)) 3))))
  --> h3 : tp ([2] *' n *' n *' lw n d *' (d *' d *' (d *' d) *' lw n d)) = tp ((fun e => List.map (co e) (List.range 37)) 3)
  --> h4 : tp ([0, 1] *' [0, 1] *' [0, 1] *' [2] *' lw n d *' lw n d *' lw n d *' lw n d *' lw n d) = tp ((fun e => List.map (co e) (List.range 37)) 4 +' (fun l => [0, 1] *' lder l) ((fun e => List.map (co e) (List.range 37)) 5))
  --> h5 : tp ([0, 1] *' [0, 1] *' [3] *' n *' d *' lw n d *' lw n d *' lw n d *' lw n d) = tp ([2] *' (fun e => List.map (co e) (List.range 37)) 5)
  simp only [Xp, eu, Ep, nx, tp_w, tp_add, tp_mul, tp_der, tp_one, tp_X, ← lp_eq, show tp [] = 0 from rfl, derivative_add, derivative_sub, derivative_mul,
    derivative_X, derivative_one, derivative_zero, derivative_intCast, derivative_natCast, zero_mul, mul_zero, zero_add, add_zero, one_mul, mul_one] at h0 h1 h2 h3 h4 h5 ⊢
  --> h0 : 0 = lp (co 0) + X * (derivative (lp (co 1)) + (derivative (lp (co 2)) + (derivative (lp (co 3)) + X * derivative (derivative (lp (co 3)))) + X * (derivative (derivative (lp (co 2))) + (derivative (derivative (lp (co 3))) + (derivative (derivative (lp (co 3))) + X * derivative (derivative (derivative (lp (co 3)))))))))
  --> h3 : ↑2 * tp n * tp n * tp (lw n d) * (tp d * tp d * (tp d * tp d) * tp (lw n d)) = lp (co 3)
  --> h4 : X * X * X * ↑2 * tp (lw n d) * tp (lw n d) * tp (lw n d) * tp (lw n d) * tp (lw n d) = lp (co 4) + X * derivative (lp (co 5))
  --> h5 : X * X * ↑3 * tp n * tp d * tp (lw n d) * tp (lw n d) * tp (lw n d) * tp (lw n d) = ↑2 * lp (co 5)
  --> ⊢ (long)
  push_cast at h0 h1 h2 h3 h4 h5 ⊢
  --> h3 : 2 * tp n * tp n * tp (lw n d) * (tp d * tp d * (tp d * tp d) * tp (lw n d)) = lp (co 3)
  --> h4 : X * X * X * 2 * tp (lw n d) * tp (lw n d) * tp (lw n d) * tp (lw n d) * tp (lw n d) = …
  --> h5 : X * X * 3 * tp n * tp d * tp (lw n d) * tp (lw n d) * tp (lw n d) * tp (lw n d) = 2 * lp (co 5)
  --> ⊢ (long)
  linear_combination tp d ^ 2 * W * h0 + derivative W * h1 + derivative (derivative W) * h2 +
    X ^ 3 * tp d ^ 2 * derivative (derivative (derivative W)) * h3 + tp d ^ 2 * W ^ 2 * h4 + X * tp d ^ 2 * W * derivative W * h5
end

open Polynomial in
theorem chart : Chart cob (tp [35058, 44012, 10352, 1476, 78]) (tp [120090, -34722, 6000, -328, -64]) (45488 / 46709) := by
  have b : ∀ z : ℝ, |z| ≤ 1 → ∀ k : ℕ, -1 ≤ z ^ k ∧ z ^ k ≤ 1 := fun z h k => abs_le.1 (by rw [abs_pow]; /-> z : ℝ;  h : |z| ≤ 1;  k : ℕ  ⊢ |z| ^ k ≤ 1 -/ exact pow_le_one₀ (abs_nonneg _) h)
  refine ⟨by decide +kernel, by decide +kernel, by decide +kernel, operator (by unfold Operator; decide +kernel), fun z h => ?_,
    by norm_num [tp], by norm_num [tp], by norm_num [wr, tp], by norm_num [abs_le], by norm_num [nx, wr, tp, abs_le]⟩
  --> z : ℝ;  h : |z| ≤ 1
  --> ⊢ 1 ≤ Polynomial.eval z … ∧ 1 ≤ Polynomial.eval z (wr (tp [35058, 44012, 10352, 1476, 78]) (tp [120090, -34722, 6000, -328, -64]))
  constructor <;> norm_num [wr, tp] <;> linarith [b z h 1, b z h 2, b z h 3, b z h 4, b z h 5, b z h 6]

/-! ## Machin's formula by binary splitting -/

def atQ : ℕ → ℕ → ℕ | 0, a => (4 * a + 1) * (4 * a + 3) | d + 1, a => atQ d a * atQ d (a + 2 ^ d)
def atN (x : ℕ) : ℕ → ℕ → ℕ
  | 0, a => (4 * a + 3) * (x * x - 1) + 2
  | d + 1, a => atN x d a * atQ d (a + 2 ^ d) * x ^ (4 * 2 ^ d) + atN x d (a + 2 ^ d) * atQ d a
def atan' (x d B : ℕ) : ℕ := B * (atN x d 0 * x) / (atQ d 0 * x ^ (4 * 2 ^ d))

lemma atan_bound {x d B : ℕ} (hx : 2 ≤ x) (hB : 2 * B ≤ x ^ (4 * 2 ^ d)) : |B * arctan (x : ℝ)⁻¹ - atan' x d B| ≤ 2 := by
  have x2 : (2 : ℝ) ≤ x := by exact_mod_cast hx
  have x0 : (0 : ℝ) < x := by linarith
  have xi : (x : ℝ)⁻¹ ≤ 2⁻¹ := inv_anti₀ two_pos x2
  have Q : ∀ d a, 0 < atQ d a := fun d => by induction d <;> simp [atQ, *]
  have S := hasSum_arctan (x := (x : ℝ)⁻¹) (by rw [norm_of_nonneg (by positivity)]; /-> ⊢ (↑x)⁻¹ < 1 -/ linarith)
  --> S : HasSum (fun n => (-1) ^ n * (↑x)⁻¹ ^ (2 * n + 1) / ↑(2 * n + 1)) (arctan (↑x)⁻¹)
  have t := norm_sub_le_of_geometric_bound_of_hasSum (r := (x : ℝ)⁻¹ ^ 2) (C := 1) (by grw [xi]; norm_num) (fun n => by
    --> n : ℕ  ⊢ ‖(-1) ^ n * (↑x)⁻¹ ^ (2 * n + 1) / ↑(2 * n + 1)‖ ≤ 1 * ((↑x)⁻¹ ^ 2) ^ n
    rw [norm_div, norm_mul, norm_pow, norm_neg, norm_one, one_pow, norm_of_nonneg (by positivity), ← pow_mul, Real.norm_natCast]
    --> ⊢ 1 * (↑x)⁻¹ ^ (2 * n + 1) / ↑(2 * n + 1) ≤ 1 * (↑x)⁻¹ ^ (2 * n)
    exact (div_le_self (by positivity) (by simp)).trans (by
      --> ⊢ 1 * (↑x)⁻¹ ^ (2 * n + 1) ≤ 1 * (↑x)⁻¹ ^ (2 * n)
      rw [one_mul, one_mul]; exact pow_le_pow_of_le_one (by positivity) (by linarith) (Nat.le_succ _))) S (2 * 2 ^ d)
  --> t : ‖∑ x_1 ∈ Finset.range (2 * 2 ^ d), (-1) ^ x_1 * (↑x)⁻¹ ^ (2 * x_1 + 1) / ↑(2 * x_1 + 1) - arctan (↑x)⁻¹‖ ≤ 1 * ((↑x)⁻¹ ^ 2) ^ (2 * 2 ^ d) / (1 - (↑x)⁻¹ ^ 2)
  rw [← sum_flat] at t
  --> t : ‖∑ v ∈ Finset.range (2 ^ d), ∑ u ∈ Finset.range 2, (-1) ^ (2 * v + u) * (↑x)⁻¹ ^ (2 * (2 * v + u) + 1) / ↑(2 * (2 * v + u) + 1) - arctan (↑x)⁻¹‖ ≤ …
  have e : ∀ d a, ∑ v ∈ Finset.range (2 ^ d), ∑ u ∈ Finset.range 2, (-1) ^ (2 * (a + v) + u) * (x : ℝ)⁻¹ ^ (2 * (2 * (a + v) + u) + 1) /
      (2 * (2 * (a + v) + u) + 1 : ℕ) = atN x d a * x / (atQ d a * x ^ (4 * (a + 2 ^ d))) := fun d => by
    --> hB : 2 * B ≤ x ^ (4 * 2 ^ d✝)
    --> t : ‖∑ v ∈ Finset.range (2 ^ d✝), … - arctan (↑x)⁻¹‖ ≤ 1 * ((↑x)⁻¹ ^ 2) ^ (2 * 2 ^ d✝) / (1 - (↑x)⁻¹ ^ 2)
    --> ⊢ ∀ (a : ℕ), ∑ v ∈ Finset.range (2 ^ d), ∑ u ∈ Finset.range 2, (-1) ^ (2 * (a + v) + u) * (↑x)⁻¹ ^ (2 * (2 * (a + v) + u) + 1) / ↑(2 * (2 * (a + v) + u) + 1) = ↑(atN x d a) * ↑x / (↑(atQ d a) * ↑x ^ (4 * (a + 2 ^ d)))
    induction d with
    --> hB : 2 * B ≤ x ^ (4 * 2 ^ d)
    --> t : ‖∑ v ∈ Finset.range (2 ^ d), … - arctan (↑x)⁻¹‖ ≤ 1 * ((↑x)⁻¹ ^ 2) ^ (2 * 2 ^ d) / (1 - (↑x)⁻¹ ^ 2)
    --> ⊢ ∀ (a : ℕ), ∑ v ∈ Finset.range (2 ^ 0), … = ↑(atN x 0 a) * ↑x / (↑(atQ 0 a) * ↑x ^ (4 * (a + 2 ^ 0)))
    | zero => intro a; simp [Finset.sum_range_succ, atN, atQ, Nat.cast_pred (show 0 < x * x by positivity), pow_succ (-1 : ℝ)]; field_simp; /-> a : ℕ  ⊢ (↑x ^ (2 * (2 * a + 1) + 1) * (2 * (2 * ↑a + 1) + 1) + -(↑x ^ (2 * (2 * a) + 1) * (2 ^ 2 * ↑a + 1))) * (↑a * 4 + 3) * (↑a * 4 + 1) * ↑x ^ (4 * (a + 1)) = ↑x ^ (2 * (2 * a) + 1) * (2 ^ 2 * ↑a + 1) * ↑x ^ (2 * (2 * a + 1) + 1) * (2 * (2 * ↑a + 1) + 1) * ↑x * ((↑a * 4 + 3) * (↑x ^ 2 - 1) + 2) -/ ring
    | succ d ih =>
      --> ih : ∀ (a : ℕ), ∑ v ∈ Finset.range (2 ^ d), ∑ u ∈ Finset.range 2, (-1) ^ (2 * (a + v) + u) * (↑x)⁻¹ ^ (2 * (2 * (a + v) + u) + 1) / ↑(2 * (2 * (a + v) + u) + 1) = ↑(atN x d a) * ↑x / (↑(atQ d a) * ↑x ^ (4 * (a + 2 ^ d)))
      --> ⊢ ∀ (a : ℕ), ∑ v ∈ Finset.range (2 ^ (d + 1)), … = ↑(atN x (d + 1) a) * ↑x / (↑(atQ (d + 1) a) * ↑x ^ (4 * (a + 2 ^ (d + 1))))
      intro a; rw [pow_succ, mul_two, Finset.sum_range_add]; simp only [← add_assoc, ih, atN, atQ]
      --> a : ℕ
      --> ⊢ ↑(atN x d a) * ↑x / (↑(atQ d a) * ↑x ^ (4 * (a + 2 ^ d))) + ↑(atN x d (a + 2 ^ d)) * ↑x / (↑(atQ d (a + 2 ^ d)) * ↑x ^ (4 * (a + 2 ^ d + 2 ^ d))) = ↑(atN x d a * atQ d (a + 2 ^ d) * x ^ (4 * 2 ^ d) + atN x d (a + 2 ^ d) * atQ d a) * ↑x / (↑(atQ d a * atQ d (a + 2 ^ d)) * ↑x ^ (4 * (a + 2 ^ d + 2 ^ d)))
      have := Q d a; have := Q d (a + 2 ^ d); push_cast; field_simp; /-> this✝ : 0 < atQ d a;  this : 0 < atQ d (a + 2 ^ d)  ⊢ ↑(atN x d a) * ↑(atQ d (a + 2 ^ d)) * ↑x ^ (4 * (a + 2 ^ d + 2 ^ d)) + ↑(atQ d a) * ↑x ^ (4 * (a + 2 ^ d)) * ↑(atN x d (a + 2 ^ d)) = ↑x ^ (4 * (a + 2 ^ d)) * (↑(atN x d a) * ↑(atQ d (a + 2 ^ d)) * ↑x ^ (4 * 2 ^ d) + ↑(atQ d a) * ↑(atN x d (a + 2 ^ d))) -/ ring
  specialize e d 0
  --> e : ∑ v ∈ Finset.range (2 ^ d), ∑ u ∈ Finset.range 2, (-1) ^ (2 * (0 + v) + u) * (↑x)⁻¹ ^ (2 * (2 * (0 + v) + u) + 1) / ↑(2 * (2 * (0 + v) + u) + 1) = ↑(atN x d 0) * ↑x / (↑(atQ d 0) * ↑x ^ (4 * (0 + 2 ^ d)))
  simp only [zero_add] at e
  --> e : ∑ x_1 ∈ Finset.range (2 ^ d), ∑ x_2 ∈ Finset.range 2, (-1) ^ (2 * x_1 + x_2) * (↑x)⁻¹ ^ (2 * (2 * x_1 + x_2) + 1) / ↑(2 * (2 * x_1 + x_2) + 1) = ↑(atN x d 0) * ↑x / (↑(atQ d 0) * ↑x ^ (4 * 2 ^ d))
  rw [e, norm_eq_abs, ← pow_mul, ← mul_assoc, inv_pow] at t
  --> t : |↑(atN x d 0) * ↑x / (↑(atQ d 0) * ↑x ^ (4 * 2 ^ d)) - arctan (↑x)⁻¹| ≤ 1 * (↑x ^ (2 * 2 * 2 ^ d))⁻¹ / (1 - (↑x)⁻¹ ^ 2)
  have f : |(atan' x d B : ℝ) - B * (atN x d 0 * x / (atQ d 0 * x ^ (4 * 2 ^ d)))| ≤ 1 := by
    rw [atan', ← Nat.floor_div_eq_div (K := ℝ)]; push_cast; rw [mul_div_assoc]; /-> ⊢ |↑⌊…⌋₊ - ↑B * (↑(atN x d 0) * ↑x / (↑(atQ d 0) * ↑x ^ (4 * 2 ^ d)))| ≤ 1 -/ exact Nat.abs_floor_sub_le (by positivity)
  have b : (B : ℝ) ≤ x ^ (4 * 2 ^ d) / 2 := by rw [le_div_iff₀' two_pos]; /-> ⊢ 2 * ↑B ≤ ↑x ^ (4 * 2 ^ d) -/ exact_mod_cast hB
  have u : B * |atN x d 0 * x / (atQ d 0 * x ^ (4 * 2 ^ d)) - arctan (x : ℝ)⁻¹| ≤ 1 := by
    grw [b, t, ← show 1 / 2 ≤ 1 - (x : ℝ)⁻¹ ^ 2 by grw [xi]; norm_num]; apply le_of_eq; norm_num; /-> ⊢ ↑x ^ (4 * 2 ^ d) / 2 * ((↑x ^ (4 * 2 ^ d))⁻¹ / (1 / 2)) = 1 -/ field_simp
  rw [← Nat.abs_cast B, ← abs_mul] at u
  --> u : |↑B * (↑(atN x d 0) * ↑x / (↑(atQ d 0) * ↑x ^ (4 * 2 ^ d)) - arctan (↑x)⁻¹)| ≤ 1
  rw [abs_le] at f u ⊢; /-> f : -1 ≤ … ∧ ↑(atan' x d B) - ↑B * (↑(atN x d 0) * ↑x / (↑(atQ d 0) * ↑x ^ (4 * 2 ^ d))) ≤ 1;  u : -1 ≤ … ∧ ↑B * (↑(atN x d 0) * ↑x / (↑(atQ d 0) * ↑x ^ (4 * 2 ^ d)) - arctan (↑x)⁻¹) ≤ 1  ⊢ -2 ≤ ↑B * arctan (↑x)⁻¹ - ↑(atan' x d B) ∧ ↑B * arctan (↑x)⁻¹ - ↑(atan' x d B) ≤ 2 -/ constructor <;> linarith

/-- The arithmetic that is left: `lo / S` and `hi / S` lie on either side of the critical coupling. -/
def Digits (q lo hi S B d e p x gn gd V D : ℕ) : Prop :=
  0 < lo ∧ 0 < hi ∧ 0 < S ∧ 0 < B ∧ 0 < gd ∧ 0 < D ∧ 2 * B ≤ 5 ^ (4 * 2 ^ d) ∧ 2 * B ≤ 239 ^ (4 * 2 ^ e) ∧
  p + 40 + 4 * atan' 239 e B = 16 * atan' 5 d B ∧ x + 2 ^ 679 * gd ^ 2 = 2 * gn ^ 2 * V ∧
  405 * (gd ^ 2 * D) ≤ 200 * gn ^ 2 * V ∧ 200 * gn ^ 2 * V ≤ 409 * (gd ^ 2 * D) ∧
  2 * q * lo ^ 3 * (B * (gd ^ 2 * D)) < 3 * p * x * S ^ 3 ∧
  3 * (p + 80) * (x + 2 ^ 680 * gd ^ 2) * S ^ 3 < 2 * q * hi ^ 3 * (B * (gd ^ 2 * D))

theorem conclude (F : Facts) {lo hi E B d e : ℕ} (o : (∀ f < 4, out f < 2 ^ (60 * 2016)) ∧ out 0 ≤ 2 ^ 401 ∧ out 1 ≤ 2 ^ 401 ∧ 2 ^ 700 ≤ out 3 ∧
    2 ^ 400 ≤ out 2 ∧ Digits spins lo hi (10 ^ E) B d e (16 * atan' 5 d B - 4 * atan' 239 e B - 40) (2 * 45488 ^ 2 * (out 2 - 2 ^ 400) - 2 ^ 679 * 46709 ^ 2)
      45488 46709 (out 2 - 2 ^ 400) (out 3)) :
    Claim (OfScientific.ofScientific lo true E) ∧ ¬Claim (OfScientific.ofScientific hi true E) := by
  have sci : ∀ m : ℕ, (OfScientific.ofScientific m true E : ℝ) = m / (10 ^ E : ℕ) := fun m => by
    --> m : ℕ  ⊢ OfScientific.ofScientific m true E = ↑m / ↑(10 ^ E)
    rw [← Rat.cast_ofScientific, ← Rat.ofScientific_eq_ofScientific, Rat.ofScientific_true_def, Rat.mkRat_eq_div]; simp; /-> ⊢ ↑(OfNat.ofNat m) / 10 ^ OfNat.ofNat E = ↑m / 10 ^ E -/ rfl
  suffices ∀ q S p x gn gd V D : ℕ, (spins : ℝ) = q → Digits q lo hi S B d e p x gn gd V D → (2 * (gn / gd : ℝ) ^ 2 * (V / D) ∈ Icc 4.05 4.09 →
      ∃ ω : ℝ, Crit ω ∧ |ω ^ 2 - 2 * (gn / gd) ^ 2 * (V / D)| ≤ (2 : ℝ) ^ 679 / D) → Claim (lo / S) ∧ ¬Claim (hi / S) by
    --> this : ∀ (q S p x gn gd V D : ℕ), ↑spins = ↑q → Digits q lo hi S B d e p x gn gd V D → (2 * (↑gn / ↑gd) ^ 2 * (↑V / ↑D) ∈ Icc 4.05 4.09 → ∃ ω, Crit ω ∧ |ω ^ 2 - 2 * (↑gn / ↑gd) ^ 2 * (↑V / ↑D)| ≤ 2 ^ 679 / ↑D) → Claim (↑lo / ↑S) ∧ ¬Claim (↑hi / ↑S)
    rw [sci, sci]
    --> ⊢ Claim (↑lo / ↑(10 ^ E)) ∧ ¬Claim (↑hi / ↑(10 ^ E))
    refine this spins _ _ _ _ _ _ _ rfl o.2.2.2.2.2 ?_
    --> ⊢ 2 * (↑45488 / ↑46709) ^ 2 * (↑(out 2 - 2 ^ 400) / ↑(out 3)) ∈ Icc 4.05 4.09 → ∃ ω, Crit ω ∧ |ω ^ 2 - 2 * (↑45488 / ↑46709) ^ 2 * (↑(out 2 - 2 ^ 400) / ↑(out 3))| ≤ 2 ^ 679 / ↑(out 3)
    simp only [Nat.cast_sub o.2.2.2.2.1, Nat.cast_pow, Nat.cast_ofNat]
    --> ⊢ 2 * (45488 / 46709) ^ 2 * ((↑(out 2) - 2 ^ 400) / ↑(out 3)) ∈ Icc 4.05 4.09 → ∃ ω, Crit ω ∧ |ω ^ 2 - 2 * (45488 / 46709) ^ 2 * ((↑(out 2) - 2 ^ 400) / ↑(out 3))| ≤ 2 ^ 679 / ↑(out 3)
    exact critical F chart o.1 o.2.1 o.2.2.1 o.2.2.2.1
  clear o sci
  rintro q S p x gn gd V D hq ⟨l0, h0, S0, B0, g0, D0, b1, b2, hp, hx, r1, r2, c1, c2⟩ h
  --> q S p x gn gd V D : ℕ;  hq : ↑spins = ↑q;  l0 : 0 < lo;  h0 : 0 < hi;  S0 : 0 < S;  B0 : 0 < B
  --> g0 : 0 < gd;  D0 : 0 < D;  b1 : 2 * B ≤ 5 ^ (4 * 2 ^ d);  b2 : 2 * B ≤ 239 ^ (4 * 2 ^ e)
  --> hp : p + 40 + 4 * atan' 239 e B = 16 * atan' 5 d B;  hx : x + 2 ^ 679 * gd ^ 2 = 2 * gn ^ 2 * V
  --> r1 : 405 * (gd ^ 2 * D) ≤ 200 * gn ^ 2 * V;  r2 : 200 * gn ^ 2 * V ≤ 409 * (gd ^ 2 * D)
  --> c1 : 2 * q * lo ^ 3 * (B * (gd ^ 2 * D)) < 3 * p * x * S ^ 3
  --> c2 : 3 * (p + 80) * (x + 2 ^ 680 * gd ^ 2) * S ^ 3 < 2 * q * hi ^ 3 * (B * (gd ^ 2 * D))
  --> h : 2 * (↑gn / ↑gd) ^ 2 * (↑V / ↑D) ∈ Icc 4.05 4.09 → ∃ ω, Crit ω ∧ |ω ^ 2 - 2 * (↑gn / ↑gd) ^ 2 * (↑V / ↑D)| ≤ 2 ^ 679 / ↑D
  have a1 := abs_le.1 (atan_bound (by simp) b1); have a2 := abs_le.1 (atan_bound (by simp) b2)
  --> a1 : -2 ≤ ↑B * arctan (↑5)⁻¹ - ↑(atan' 5 d B) ∧ ↑B * arctan (↑5)⁻¹ - ↑(atan' 5 d B) ≤ 2
  --> a2 : -2 ≤ ↑B * arctan (↑239)⁻¹ - ↑(atan' 239 e B) ∧ ↑B * arctan (↑239)⁻¹ - ↑(atan' 239 e B) ≤ 2
  replace hp := congrArg (Nat.cast (R := ℝ)) hp; replace hx := congrArg (Nat.cast (R := ℝ)) hx
  --> hp : ↑(p + 40 + 4 * atan' 239 e B) = ↑(16 * atan' 5 d B)
  --> hx : ↑(x + 2 ^ 679 * gd ^ 2) = ↑(2 * gn ^ 2 * V)
  rw [← Nat.cast_le (α := ℝ)] at r1 r2; rw [← Nat.cast_lt (α := ℝ)] at c1 c2
  --> r1 : ↑(405 * (gd ^ 2 * D)) ≤ ↑(200 * gn ^ 2 * V);  r2 : ↑(200 * gn ^ 2 * V) ≤ ↑(409 * (gd ^ 2 * D))
  --> c1 : ↑(2 * q * lo ^ 3 * (B * (gd ^ 2 * D))) < ↑(3 * p * x * S ^ 3)
  --> c2 : ↑(3 * (p + 80) * (x + 2 ^ 680 * gd ^ 2) * S ^ 3) < ↑(2 * q * hi ^ 3 * (B * (gd ^ 2 * D)))
  push_cast at hp hx r1 r2 c1 c2 a1 a2
  obtain ⟨ω, ⟨ω0, ω1, ω2⟩, h⟩ := h (by constructor <;> field_simp <;> linarith)
  have m := congrArg (B * · : ℝ → ℝ) four_mul_arctan_inv_5_sub_arctan_inv_239
  beta_reduce at m
  have p1 : p / B ≤ π := by field_simp; linarith
  have p2 : π ≤ (p + 80) / B := by field_simp; linarith
  rw [abs_sub_le_iff, sub_le_iff_le_add, sub_le_comm] at h
  have x1 : x / (gd ^ 2 * D) ≤ ω ^ 2 := le_trans (by field_simp; linarith) h.2
  have x2 : ω ^ 2 ≤ (x + 2 ^ 680 * gd ^ 2) / (gd ^ 2 * D) := h.1.trans (by field_simp; linarith)
  refine ⟨lower ω1 ω0 (by positivity) (by grw [← x1, ← p1, hq]; field_simp; linarith), fun c => ?_⟩
  have : 3 * π * ω ^ 2 < 2 * spins * (hi / S) ^ 3 := by grw [x2, p2, hq]; field_simp; linarith
  obtain ⟨w, w1, w2⟩ := (ContinuousAt.eventually_lt (f := fun w => 3 * π * w ^ 2) (by fun_prop) continuousAt_const this).exists_gt
  exact w1.not_ge (ω2 w (upper c (ω0.trans w1) (by positivity) w2.le))

end Star3
end

theorem main : Facts → Claim (2.125127562485989482011960…(36172 characters)) ∧ ¬Claim (2.125127562485989482011960…(36172 characters)) :=
  fun F => Star3.conclude F (B := 2 ^ 120173) (d := 14) (e := 12) (by
    rw [funext Star3.out_def]; unfold Star3.Digits; decide +kernel)
```
